# The Borromean window of the Yukawa potential: bounds proved in Lean

## Problem

I want a rigorous lower bound on the coupling g at which three identical bosons first bind, when each pair has the Yukawa potential −g exp(−r)/r. The kinetic energy is the sum of p²/2 over the particles, with ħ = 1. So I want a g, as large as possible, at which the Hamiltonian is proved to be nonnegative. Two such particles bind only above g = 1.6798. Between the two couplings the trimer is Borromean: it is bound although none of its pairs is. The known value, from my own variational calculation with explicitly correlated Gaussians, is 1.3599195.

## Result

The exact value is 1.359919475263451142305940031065350250846252512823622622374195643666645366773827… The proved lower and upper bounds agree to 111 decimal places. The bounds differ by 3.8e-112 of the upper one. The known value quoted above is only approximate.

## The claim in Lean 4

```lean
import Mathlib

open MeasureTheory

abbrev Space := EuclideanSpace ℝ (Fin 3)

/-- The number of particles. -/
abbrev particles : ℕ := 3

/-- The mass of particle 0. The others have mass 1. -/
noncomputable def firstMass : ℝ := 1

noncomputable def kinetic {N : ℕ} (mass : Fin N → ℝ) (ψ : (Fin N → Space) → ℝ)
    (x : Fin N → Space) : ℝ :=
  ∑ i, ∑ k, fderiv ℝ ψ x (Pi.single i (EuclideanSpace.single k 1)) ^ 2 / (2 * mass i)

/-- Every state of `N` moving particles with potential energy `V` has energy at least `E`. -/
def EnergyAtLeast (N : ℕ) (mass : Fin N → ℝ) (V : (Fin N → Space) → ℝ) (E : ℝ) : Prop :=
  ∀ ψ : (Fin N → Space) → ℝ, ContDiff ℝ (⊤ : ℕ∞) ψ → HasCompactSupport ψ →
    E * ∫ x, ψ x ^ 2 ≤ ∫ x, (kinetic mass ψ x + V x * ψ x ^ 2)

/-- The sum of a function of distance over all pairs of particles. -/
noncomputable def pairSum {N : ℕ} (v : ℝ → ℝ) (x : Fin N → Space) : ℝ :=
  ∑ i, ∑ j ∈ Finset.Iio i, v ‖x i - x j‖

/-- At the coupling `bound`, no state has negative energy. -/
def Claim (bound : ℝ) : Prop :=
  EnergyAtLeast particles (fun i => if i.val = 0 then firstMass else 1)
    (pairSum fun r => -bound * Real.exp (-r) / r) 0
```

## Numerical facts

These assertions were checked in ball arithmetic. The proof assumes them, as the proposition `Facts` about exact real numbers, with their definitions in the namespace `Numerics`. A body of `...` stands for an array in the certificate.

```python
bits = 512

# ---- The three cubes p = 0 (core), 1 (tube), 2 (far), with coordinates a, b, c. Cube q = 3 z + p is in sector z. ----
def axis(p: Nat, d: Nat) -> Nat:
    return (0 if p == 0 else 2) if d == 0 else (3 if p == 2 else 1) if d == 1 else 4
def nextCube(p: Nat, d: Nat) -> Nat:
    return (2 if p == 2 else 1 - p) if d == 0 else (0 if p == 0 else 3 - p) if d == 1 else p
def nextSector(z: Nat, p: Nat, d: Nat) -> Nat:
    return (3 - z) % 3 if d == 2 else (4 - z) % 3 if nextCube(p, d) == p else z
def tangent1(d: Nat) -> Nat:
    return 1 if d == 0 else 0
def tangent2(d: Nat) -> Nat:
    return 1 if d == 2 else 2
def widest(ax: Nat) -> Real:
    return 0.275 if ax == 0 else 0.5 if ax == 1 else 1.75 if ax == 4 else 1
# A sum over even terms and a sum over odd terms serve two mirror-image nodes.
def fold(d: Nat, m: Nat, even: Real, odd: Real) -> Real:
    return even + odd if m % 2 == 0 else even - odd if d % 2 == 0 else odd - even
# The wave function is a^ka b^kb U. Then r1 d/dr1 = l1a a d/da + l1b b d/db, and likewise for r2.
@table(3)
def ka(p: Nat) -> Real:
    return -9 if p == 0 else 5
@table(3)
def kb(p: Nat) -> Real:
    return real(7) if p == 2 else 0
@table(3)
def l1a(p: Nat) -> Real:
    return 1 / 3 if p == 2 else 0
@table(3)
def l1b(p: Nat) -> Real:
    return -1 / 3 if p == 2 else 1 / 2
@table(3)
def l2a(p: Nat) -> Real:
    return 1 / 5 if p == 0 else -1 / 3
@table(3)
def l2b(p: Nat) -> Real:
    return -1 / 2 if p == 0 else 0
def stretch(p: Nat) -> Real:
    return real(10) if p == 0 else real(6) if p == 1 else 9
def density(p: Nat, a: Real, b: Real) -> Real:
    return a ** (1 if p == 0 else 0) * b
def ratio(p: Nat, a: Real, b: Real) -> Real:
    return a ** (0 if p == 0 else 3) * b ** (0 if p == 2 else 2)
def shortest(R: Real, p: Nat, a: Real, b: Real) -> Real:
    return R * a ** (5 if p == 0 else 0) * b ** 2
# Here x = r1 / r2, h = 1 - c = (r3 - r2) / r1, e1 = exp(-r1) and e2 = exp(-r2).
def potential(p: Nat, r1: Real, r2: Real, e1: Real, e2: Real, x: Real, h: Real) -> Real:
    return r1 * ((1 + x * h) * (e1 + x * e2) + x * exp(-(r2 + h * r1))) if p == 0 else r1 * ((1 + x * h) * e1) if p == 1 else 0
def push0(w0: Real, w1: Real, w2: Real, x: Real, h: Real, s0: Real, s1: Real, s2: Real) -> Real:
    return (1 + x * h) * ((w1 + w2) * s0 + w2 * (x * (1 - h * h) / 2 - h) * s1) + w1 * (x * (1 + h * h) / 2 + h) * s2
def push1(w0: Real, w1: Real, w2: Real, x: Real, h: Real, s0: Real, s1: Real, s2: Real) -> Real:
    return (1 + x * h) * ((w0 + w2) * s1 + w2 * (x * (1 - h * h) / 2 - h) * s0) + w0 * (1 - x * (x * (1 - h * h) / 2 - h)) * s2
def push2(w0: Real, w1: Real, w2: Real, x: Real, h: Real, s0: Real, s1: Real, s2: Real) -> Real:
    return (1 + x * h) * (w0 + w1) * s2 + w1 * (x * (1 + h * h) / 2 + h) * s0 + w0 * (1 - x * (x * (1 - h * h) / 2 - h)) * s1
# The flux out of the face where coordinate d is 1. For d = 0 it lacks a factor x.
def outflow(p: Nat, d: Nat, w0: Real, w1: Real, w2: Real, a: Real, b: Real, c: Real, u: Real, ua: Real, ub: Real, uc: Real) -> Real:
    x = ratio(p, a, b)
    h = 1 - c
    ya = a * ua + ka(p) * u
    yb = b * ub + kb(p) * u
    s0 = l1a(p) * ya + l1b(p) * yb + h * uc
    s1 = x * (l2a(p) * ya + l2b(p) * yb) + uc
    m0 = push0(w0, w1, w2, x, h, s0, s1, -uc)
    m1 = push1(w0, w1, w2, x, h, s0, s1, -uc)
    m2 = push2(w0, w1, w2, x, h, s0, s1, -uc)
    return stretch(p) * (l1a(p) * m0 + l2a(p) * m1 if d == 0 else l1b(p) * m0 + l2b(p) * x * m1 if d == 1 else h * m0 + m1 - m2)
def energy(p: Nat, w0: Real, w1: Real, w2: Real, a: Real, b: Real, x: Real, h: Real, u: Real, ua: Real, ub: Real, uc: Real) -> Real:
    ya = a * ua + ka(p) * u
    yb = b * ub + kb(p) * u
    s0 = l1a(p) * ya + l1b(p) * yb + h * uc
    s1 = x * (l2a(p) * ya + l2b(p) * yb) + uc
    q = 1 + x * h
    y = h * (1 + q)
    return q * (s0 * ((w1 + w2) * s0 + w2 * (x - y) * s1) + (w0 + w2) * s1 * s1 + (w0 + w1) * uc * uc) - uc * (w1 * (x + y) * s0 + w0 * (2 - x * (x - y)) * s1)
# The kinetic operator applied to the wave function.
def laplace(p: Nat, w0: Real, w1: Real, w2: Real, a: Real, b: Real, x: Real, h: Real, u: Real, ua: Real, ub: Real, uc: Real,
            uaa: Real, uab: Real, uac: Real, ubb: Real, ubc: Real, ucc: Real) -> Real:
    ya = a * ua + ka(p) * u
    yb = b * ub + kb(p) * u
    yaa = a * (a * uaa + (ka(p) + 1) * ua) + ka(p) * ya
    ybb = b * (b * ubb + (kb(p) + 1) * ub) + kb(p) * yb
    yab = a * (b * uab + kb(p) * ua) + ka(p) * yb
    yac = a * uac + ka(p) * uc
    ybc = b * ubc + kb(p) * uc
    y2a = l2a(p) * yaa + l2b(p) * yab
    y2b = l2a(p) * yab + l2b(p) * ybb
    p2 = l2a(p) * ya + l2b(p) * yb
    p1c = l1a(p) * yac + l1b(p) * ybc
    p2c = x * (l2a(p) * yac + l2b(p) * ybc)
    s0 = l1a(p) * ya + l1b(p) * yb + h * uc
    n02 = p1c - uc + h * ucc
    n12 = p2c + ucc
    t0 = l1a(p) * (l1a(p) * yaa + 2 * l1b(p) * yab) + l1b(p) * l1b(p) * ybb + h * (p1c + n02) + s0
    t1 = x * (x * (l2a(p) * y2a + l2b(p) * y2b + p2) + 2 * uc) + p2c + n12
    s01 = x * (l1a(p) * y2a + l1b(p) * y2b) + h * p2c + n02
    q = 1 + x * h
    y = h * (1 + q)
    return (w1 * (x + y) * n02 + w0 * (2 - x * (x - y)) * n12 + (w0 + w1) * (2 * x * uc - q * ucc)
            - q * ((w1 + w2) * t0 + (w0 + w2) * t1 + w2 * (x - y) * s01))

w0A = 1 / 2
w1A = 1 / 2
wminA = 1 / 2
gaussA = 35 / 128
helpA = 2687 / 4096
secondA = 733 / 512
# ---- The supersolution. Each table has the coefficients of a polynomial in the perimetric coordinates. ----
def partsPA(l: Nat, i: Nat, j: Nat, k: Nat) -> Real: ...
@table(28, 28, 28)
def tpolyPA(i: Nat, j: Nat, k: Nat) -> Real:
    return sum(partsPA(l, i, j, k) for l in range(5))
def polyPA(i: Nat, j: Nat, k: Nat) -> Real:
    return tpolyPA(i, j, k) if i + j + k <= 27 else 0
def partsGA(l: Nat, i: Nat, j: Nat, k: Nat) -> Real: ...
@table(28, 28, 28)
def tpolyGA(i: Nat, j: Nat, k: Nat) -> Real:
    return sum(partsGA(l, i, j, k) for l in range(5))
def polyGA(i: Nat, j: Nat, k: Nat) -> Real:
    return tpolyGA(i, j, k) if i + j + k <= 27 else 0
def partsMA(l: Nat, i: Nat, j: Nat, k: Nat) -> Real: ...
@table(9, 9, 9)
def tpolyMA(i: Nat, j: Nat, k: Nat) -> Real:
    return sum(partsMA(l, i, j, k) for l in range(5))
def polyMA(i: Nat, j: Nat, k: Nat) -> Real:
    return tpolyMA(i, j, k) if i + j + k <= 8 else 0
@table(2, 2, 2)
def tpoly0A(i: Nat, j: Nat, k: Nat) -> Real:
    return (real(0) * i + real(1) * j + real(1) * k if i + j + k == 1 else 0) if i + j + k <= 1 else 0
def poly0A(i: Nat, j: Nat, k: Nat) -> Real:
    return tpoly0A(i, j, k) if i + j + k <= 1 else 0
@table(2, 2, 2)
def tpoly1A(i: Nat, j: Nat, k: Nat) -> Real:
    return (real(1) * i + real(0) * j + real(1) * k if i + j + k == 1 else 0) if i + j + k <= 1 else 0
def poly1A(i: Nat, j: Nat, k: Nat) -> Real:
    return tpoly1A(i, j, k) if i + j + k <= 1 else 0
@table(2, 2, 2)
def tpoly2A(i: Nat, j: Nat, k: Nat) -> Real:
    return (real(1) * i + real(1) * j + real(0) * k if i + j + k == 1 else 0) if i + j + k <= 1 else 0
def poly2A(i: Nat, j: Nat, k: Nat) -> Real:
    return tpoly2A(i, j, k) if i + j + k <= 1 else 0
@table(1, 1, 1)
def tpoly3A(i: Nat, j: Nat, k: Nat) -> Real:
    return (real(w0A) if i + j + k == 0 else 0) if i + j + k <= 0 else 0
def poly3A(i: Nat, j: Nat, k: Nat) -> Real:
    return tpoly3A(i, j, k) if i + j + k <= 0 else 0
@table(1, 1, 1)
def tpoly4A(i: Nat, j: Nat, k: Nat) -> Real:
    return (real(w1A) if i + j + k == 0 else 0) if i + j + k <= 0 else 0
def poly4A(i: Nat, j: Nat, k: Nat) -> Real:
    return tpoly4A(i, j, k) if i + j + k <= 0 else 0
@table(1, 1, 1)
def tpoly5A(i: Nat, j: Nat, k: Nat) -> Real:
    return (real(4) if i + j + k == 0 else 0) if i + j + k <= 0 else 0
def poly5A(i: Nat, j: Nat, k: Nat) -> Real:
    return tpoly5A(i, j, k) if i + j + k <= 0 else 0
@table(2, 2, 2)
def tpoly6A(i: Nat, j: Nat, k: Nat) -> Real:
    return (poly5A(i, j, k) + poly0A(i, j, k)) if i + j + k <= 1 else 0
def poly6A(i: Nat, j: Nat, k: Nat) -> Real:
    return tpoly6A(i, j, k) if i + j + k <= 1 else 0
@table(2, 2, 2)
def tpoly7A(i: Nat, j: Nat, k: Nat) -> Real:
    return (poly5A(i, j, k) + poly1A(i, j, k)) if i + j + k <= 1 else 0
def poly7A(i: Nat, j: Nat, k: Nat) -> Real:
    return tpoly7A(i, j, k) if i + j + k <= 1 else 0
@table(2, 2, 2)
def tpoly8A(i: Nat, j: Nat, k: Nat) -> Real:
    return (poly5A(i, j, k) + poly2A(i, j, k)) if i + j + k <= 1 else 0
def poly8A(i: Nat, j: Nat, k: Nat) -> Real:
    return tpoly8A(i, j, k) if i + j + k <= 1 else 0
@table(3, 3, 3)
def tpoly9A(i: Nat, j: Nat, k: Nat) -> Real:
    return (sum(poly6A(u, v, w) * poly7A(i - u, j - v, k - w) if u <= i and v <= j and w <= k else 0 for u in range(1 + 1) for v in range(1 + 1) for w in range(1 + 1 - u - v))) if i + j + k <= 2 else 0
# Left out here: 47 repetitive lines, which define poly9A, tpoly10A, poly10A, tpoly11A, poly11A, tpoly12A, poly12A, tpoly13A, poly13A, tpoly14A, poly14A, tpoly15A and more.

@table(1, 1, 1)
def tpoly19A(i: Nat, j: Nat, k: Nat) -> Real:
    return (real(gaussA) if i + j + k == 0 else 0) if i + j + k <= 0 else 0
# Left out here: 97 repetitive lines, which define poly19A, tpoly20A, poly20A, tpoly21A, poly21A, tpoly22A, poly22A, tpoly23A, poly23A, tpoly24A, poly24A, tpoly25A and more.

@table(1, 1, 1)
def tpoly39A(i: Nat, j: Nat, k: Nat) -> Real:
    return (real(-6890) if i + j + k == 0 else 0) if i + j + k <= 0 else 0
# Left out here: 292 repetitive lines, which define poly39A, tpoly40A, poly40A, tpoly41A, poly41A, tpoly42A, poly42A, tpoly43A, poly43A, tpoly44A, poly44A, tpoly45A and more.

@table(27, 27, 27)
def tpoly98A(i: Nat, j: Nat, k: Nat) -> Real:
    return (-1 / 2 * (i + 1) * polyPA(i + 1, j, k) + (1 / 2) * (j + 1) * polyPA(i, j + 1, k) + (1 / 2) * (k + 1) * polyPA(i, j, k + 1)) if i + j + k <= 26 else 0
def poly98A(i: Nat, j: Nat, k: Nat) -> Real:
    return tpoly98A(i, j, k) if i + j + k <= 26 else 0
@table(31, 31, 31)
def tpoly99A(i: Nat, j: Nat, k: Nat) -> Real:
    return (sum(poly97A(u, v, w) * poly98A(i - u, j - v, k - w) if u <= i and v <= j and w <= k else 0 for u in range(4 + 1) for v in range(4 + 1) for w in range(4 + 1 - u - v))) if i + j + k <= 30 else 0
def poly99A(i: Nat, j: Nat, k: Nat) -> Real:
    return tpoly99A(i, j, k) if i + j + k <= 30 else 0
@table(2, 2, 2)
def tpoly100A(i: Nat, j: Nat, k: Nat) -> Real:
    return (sum(poly11A(u, v, w) * poly13A(i - u, j - v, k - w) if u <= i and v <= j and w <= k else 0 for u in range(0 + 1) for v in range(0 + 1) for w in range(0 + 1 - u - v))) if i + j + k <= 1 else 0
def poly100A(i: Nat, j: Nat, k: Nat) -> Real:
    return tpoly100A(i, j, k) if i + j + k <= 1 else 0
@table(3, 3, 3)
def tpoly101A(i: Nat, j: Nat, k: Nat) -> Real:
    return (-1 / 2 * (i + 1) * poly10A(i + 1, j, k) + (1 / 2) * (j + 1) * poly10A(i, j + 1, k) + (1 / 2) * (k + 1) * poly10A(i, j, k + 1)) if i + j + k <= 2 else 0
# Left out here: 52 repetitive lines, which define poly101A, tpoly102A, poly102A, tpoly103A, poly103A, tpoly104A, poly104A, tpoly105A, poly105A, tpoly106A, poly106A, tpoly107A and more.

@table(27, 27, 27)
def tpoly112A(i: Nat, j: Nat, k: Nat) -> Real:
    return (1 / 2 * (i + 1) * polyPA(i + 1, j, k) + (-1 / 2) * (j + 1) * polyPA(i, j + 1, k) + (1 / 2) * (k + 1) * polyPA(i, j, k + 1)) if i + j + k <= 26 else 0
def poly112A(i: Nat, j: Nat, k: Nat) -> Real:
    return tpoly112A(i, j, k) if i + j + k <= 26 else 0
@table(31, 31, 31)
def tpoly113A(i: Nat, j: Nat, k: Nat) -> Real:
    return (sum(poly97A(u, v, w) * poly112A(i - u, j - v, k - w) if u <= i and v <= j and w <= k else 0 for u in range(4 + 1) for v in range(4 + 1) for w in range(4 + 1 - u - v))) if i + j + k <= 30 else 0
def poly113A(i: Nat, j: Nat, k: Nat) -> Real:
    return tpoly113A(i, j, k) if i + j + k <= 30 else 0
@table(3, 3, 3)
def tpoly114A(i: Nat, j: Nat, k: Nat) -> Real:
    return (1 / 2 * (i + 1) * poly10A(i + 1, j, k) + (-1 / 2) * (j + 1) * poly10A(i, j + 1, k) + (1 / 2) * (k + 1) * poly10A(i, j, k + 1)) if i + j + k <= 2 else 0
# Left out here: 37 repetitive lines, which define poly114A, tpoly115A, poly115A, tpoly116A, poly116A, tpoly117A, poly117A, tpoly118A, poly118A, tpoly119A, poly119A, tpoly120A and more.

@table(27, 27, 27)
def tpoly122A(i: Nat, j: Nat, k: Nat) -> Real:
    return (1 / 2 * (i + 1) * polyPA(i + 1, j, k) + (1 / 2) * (j + 1) * polyPA(i, j + 1, k) + (-1 / 2) * (k + 1) * polyPA(i, j, k + 1)) if i + j + k <= 26 else 0
# Left out here: 47 repetitive lines, which define poly122A, tpoly123A, poly123A, tpoly124A, poly124A, tpoly125A, poly125A, tpoly126A, poly126A, tpoly127A, poly127A, tpoly128A and more.

@table(1, 1, 1)
def tpoly132A(i: Nat, j: Nat, k: Nat) -> Real:
    return (real(1 / 2) if i + j + k == 0 else 0) if i + j + k <= 0 else 0
# Left out here: 542 repetitive lines, which define poly132A, tpoly133A, poly133A, tpoly134A, poly134A, tpoly135A, poly135A, tpoly136A, poly136A, tpoly137A, poly137A, tpoly138A and more.

@table(1, 1, 1)
def tpoly241A(i: Nat, j: Nat, k: Nat) -> Real:
    return (real(helpA) if i + j + k == 0 else 0) if i + j + k <= 0 else 0
# Left out here: 32 repetitive lines, which define poly241A, tpoly242A, poly242A, tpoly243A, poly243A, tpoly244A, poly244A, tpoly245A, poly245A, tpoly246A, poly246A, tpoly247A and more.

@table(36, 36, 36)
def tpoly248A(i: Nat, j: Nat, k: Nat) -> Real:
    return (sum(polyMA(u, v, w) * polyPA(i - u, j - v, k - w) if u <= i and v <= j and w <= k else 0 for u in range(8 + 1) for v in range(8 + 1) for w in range(8 + 1 - u - v))) if i + j + k <= 35 else 0
def poly248A(i: Nat, j: Nat, k: Nat) -> Real:
    return tpoly248A(i, j, k) if i + j + k <= 35 else 0
@table(36, 36, 36)
def tpoly249A(i: Nat, j: Nat, k: Nat) -> Real:
    return (sum(poly109A(u, v, w) * poly248A(i - u, j - v, k - w) if u <= i and v <= j and w <= k else 0 for u in range(0 + 1) for v in range(0 + 1) for w in range(0 + 1 - u - v))) if i + j + k <= 35 else 0
def poly249A(i: Nat, j: Nat, k: Nat) -> Real:
    return tpoly249A(i, j, k) if i + j + k <= 35 else 0
@table(41, 41, 41)
def tpoly250A(i: Nat, j: Nat, k: Nat) -> Real:
    return (poly247A(i, j, k) + poly249A(i, j, k)) if i + j + k <= 40 else 0
def poly250A(i: Nat, j: Nat, k: Nat) -> Real:
    return tpoly250A(i, j, k) if i + j + k <= 40 else 0
@table(52, 52, 52)
def tpoly251A(i: Nat, j: Nat, k: Nat) -> Real:
    return (sum(poly243A(u, v, w) * poly250A(i - u, j - v, k - w) if u <= i and v <= j and w <= k else 0 for u in range(11 + 1) for v in range(11 + 1) for w in range(11 + 1 - u - v))) if i + j + k <= 51 else 0
def poly251A(i: Nat, j: Nat, k: Nat) -> Real:
    return tpoly251A(i, j, k) if i + j + k <= 51 else 0
@table(1, 1, 1)
def tpoly252A(i: Nat, j: Nat, k: Nat) -> Real:
    return (real(secondA) if i + j + k == 0 else 0) if i + j + k <= 0 else 0
# Left out here: 62 repetitive lines, which define poly252A, tpoly253A, poly253A, tpoly254A, poly254A, tpoly255A, poly255A, tpoly256A, poly256A, tpoly257A, poly257A, tpoly258A and more.

assert 0 < wminA and wminA <= w0A and wminA <= w1A and 0 < gaussA and 0 <= secondA and 0 <= helpA and helpA <= 3.2 * gaussA * (w0A * w1A + w0A * w1A + w1A * w1A)
assert all(0 <= polyMA(i, j, k) for i in range(8 + 1) for j in range(8 + 1) for k in range(8 + 1))
assert all(0 <= poly263A(i, j, k) for i in range(56 + 1) for j in range(56 + 1) for k in range(56 + 1))
assert all(0 <= poly264A(i, j, k) for i in range(46 + 1) for j in range(46 + 1) for k in range(46 + 1))
assert all(0 <= poly261A(i, j, k) for i in range(54 + 1) for j in range(54 + 1) for k in range(54 + 1))

nzA = 1
reachA = real(274)
guessA = 1.359919475263451142305940031065350250846252512823622622374195643666645366
upperA = 1.359919475263451142305940…(116 characters)
lowerA = 1.359919475263451142305940…(116 characters)
innerA = 1.359919475263451142305940…(116 characters)
marginA = 0.04959625
# ---- The trial function. Its Chebyshev coefficients are unpacked from a stream of bits. The proof doesn't care how. ----
def sizeA(ax: Nat) -> Nat: ...
def rowsA(q: Nat, k: Nat) -> Nat: ...
def lenA(q: Nat, k: Nat, j: Nat) -> Nat: ...
def stepA(n: Nat) -> Nat: ...
def wordA(n: Nat) -> Nat: ...
def coarseA(ax: Nat, k: Nat) -> Nat: ...
def unitA() -> Real: ...
n2A = max(sizeA(1), sizeA(3))
fibresA = 3 * nzA * sizeA(4) * n2A
@table(fibresA + 1)
def startA(f: Nat) -> Nat:
    return 0 if f == 0 else startA(f - 1) + 2 * lenA((f - 1) // n2A // sizeA(4), (f - 1) // n2A % sizeA(4), (f - 1) % n2A)
def firstA(q: Nat, k: Nat, j: Nat) -> Nat:
    return startA((q * sizeA(4) + k) * n2A + j)
countA = startA(fibresA)
def findA(level: Nat, low: Nat, n: Nat) -> Nat:
    return low if level == 0 else findA(level - 1, low + 2 ** (level - 1) if startA(min(fibresA, low + 2 ** (level - 1))) <= n else low, n)
@table(countA)
def fibreA(n: Nat) -> Nat:
    return findA(24, 0, n)
@table(countA)
def widthA(n: Nat) -> Nat:
    return stepA(n) if n < 3 else ((widthA(n - 1) + widthA(n - 2) + widthA(n - 3)) // 3 + stepA(n)) % 256
@table(countA)
def placeA(n: Nat) -> Nat:
    return 0 if n == 0 else placeA(n - 1) + widthA(n - 1)
def readA(at: Nat, n: Nat) -> Nat:
    return (wordA(at // 32) + 4294967296 * wordA(at // 32 + 1)) // 2 ** (at % 32) % 2 ** n
@table(countA)
def rawA(n: Nat) -> Real:
    w = widthA(n)
    f = fibreA(n)
    p = f // n2A // sizeA(4) % 3
    coarse = min(min(coarseA(axis(p, 0), n - startA(f)), coarseA(axis(p, 1), f % n2A)), coarseA(4, f // n2A % sizeA(4)))
    return 0 if w == 0 else (1 - 2 * real(readA(placeA(n), 1))) * unitA() * 2 ** coarse * (real(2) ** (w - 1) + sum(
        real(2) ** (32 * l) * readA(placeA(n) + 1 + 32 * l, min(32, w - 1 - 32 * l)) for l in range((w + 30) // 32)))
@table(countA)
def flatA(n: Nat) -> Real:
    f = fibreA(n)
    i = n - startA(f)
    return sum((-1) ** (k + j + l) * rawA(startA(f + k * n2A + j) + i + l) for k in range(min(2, sizeA(4) - f // n2A % sizeA(4)))
               for j in range(min(2, n2A - f % n2A)) for l in range(min(2, startA(f + k * n2A + j + 1) - startA(f + k * n2A + j) - i)))
def coefA(q: Nat, i: Nat, j: Nat, k: Nat) -> Real:
    return flatA(firstA(q, k, j) + i) if i < 2 * lenA(q, k, j) else 0
assert all(2 * rowsA(q, k) <= sizeA(axis(q % 3, 1)) and all(
    2 * lenA(q, k, j) <= sizeA(axis(q % 3, 0)) and (j < 2 * rowsA(q, k) or lenA(q, k, j) == 0) for j in range(sizeA(axis(q % 3, 1))))
    for q in range(3 * nzA) for k in range(sizeA(4)))

# ---- Gauss rules. Row 0 of cheb is at 1, row 1 is a bound on an ellipse, and row m + 2 is at node m. ----
def halfA(ax: Nat) -> Nat: ...
def anglesA(ax: Nat, m: Nat, l: Nat) -> Real: ...
def weightsA(ax: Nat, m: Nat, l: Nat) -> Real: ...
def ellipseA(ax: Nat) -> Real: ...
def inexactA() -> Real: ...
def ruleErrorA() -> Real: ...
def ceilingA() -> Real: ...
def mostA(i: Nat) -> Nat: ...
@table(5, mostA(0))
def angleA(ax: Nat, m: Nat) -> Real:
    return sum(anglesA(ax, m, l) for l in range(10))
@table(5, 2 * mostA(0))
def weightA(ax: Nat, m: Nat) -> Real:
    return sum(weightsA(ax, m // 2, l) for l in range(10))
def waveA(ax: Nat, m: Nat, k: Nat) -> Real:
    return (-1) ** (m % 2 * k) * cos(k * angleA(ax, m // 2))
@table(5, 2 * mostA(0))
def nodeA(ax: Nat, m: Nat) -> Real:
    return (1 + (-1) ** (m % 2) * cos(angleA(ax, m // 2))) / 2
@table(5, 2 * mostA(0) + 2, mostA(1))
def baseA(ax: Nat, row: Nat, k: Nat) -> Real:
    return 1 if row == 0 else exp(k * ellipseA(ax)) if row == 1 else waveA(ax, row - 2, k)
@table(5, 2 * mostA(0) + 2, 3, mostA(1))
def chebA(ax: Nat, row: Nat, d: Nat, k: Nat) -> Real:
    return (baseA(ax, row, k) if d == 0 else 0 if k == 0 else 2 * chebA(ax, row, d - 1, k - 1) if k == 1 else 8 * chebA(ax, row, d - 1, k - 1) if k == 2
            else k * (4 * chebA(ax, row, d - 1, k - 1) + chebA(ax, row, d, k - 2) / (k - 2)))
assert 0 <= inexactA() and inexactA() <= 1 and all(
    0 < halfA(ax) and 0 < ellipseA(ax) and ellipseA(ax) <= widest(ax) and all(0 <= weightA(ax, m) for m in range(2 * halfA(ax)))
    and all(abs(sum(weightA(ax, m) * waveA(ax, m, k) for m in range(2 * halfA(ax))) - (1 / (1 - real(k) ** 2) if k % 2 == 0 else 0)) <= inexactA()
            for k in range(4 * halfA(ax)))
    and 2 * (inexactA() + 3 * exp(-ellipseA(ax)) ** (4 * halfA(ax))) / (1 - exp(-ellipseA(ax))) <= ruleErrorA() for ax in range(5))
# U and its derivatives are below the ceiling when any one coordinate is inside its ellipse.
assert all(2 < d0 + d1 + d2 or sum(sum(sum(
    abs(flatA(firstA(q, k, j) + i)) * chebA(axis(q % 3, 0), 1 if d == 0 else 0, d0, i) for i in range(2 * lenA(q, k, j)))
    * chebA(axis(q % 3, 1), 1 if d == 1 else 0, d1, j) for j in range(sizeA(axis(q % 3, 1))))
    * chebA(4, 1 if d == 2 else 0, d2, k) for k in range(sizeA(4))) <= ceilingA() / real(100) ** (2 - (d0 + d1 + d2))
    for q in range(3 * nzA) for d in range(3) for d0 in range(3) for d1 in range(3) for d2 in range(3))

# ---- The faces: U is exactly continuous, and its flux nearly so. ----
def massA(q: Nat, i: Nat) -> Real:
    return w0A if q // 3 == i else w1A
def nextA(q: Nat, d: Nat) -> Nat:
    return 3 * (nextSector(q // 3, q % 3, d) % nzA) + nextCube(q % 3, d)
def rimA(q: Nat, d: Nat, order: Nat, i: Nat, j: Nat) -> Real:
    return sum((coefA(q, l, i, j) if d == 0 else coefA(q, i, l, j) if d == 1 else coefA(q, i, j, l)) * chebA(axis(q % 3, d), 0, order, l)
               for l in range(sizeA(axis(q % 3, d))))
assert all(nextA(q, d) == q or all(rimA(q, d, 0, i, j) == rimA(nextA(q, d), d, 0, i, j)
           for i in range(sizeA(axis(q % 3, tangent1(d)))) for j in range(sizeA(axis(q % 3, tangent2(d))))) for q in range(3 * nzA) for d in range(3))
def faceA(q: Nat, d: Nat) -> Real:
    x1 = axis(q % 3, tangent1(d))
    x2 = axis(q % 3, tangent2(d))
    @table(2, 2, sizeA(x2), sizeA(x1))
    def f0(side: Nat, order: Nat, j: Nat, i: Nat) -> Real:
        return rimA(q if side == 0 else nextA(q, d), d, order, i, j)
    @table(2, 2, 2, 2 * halfA(x1), sizeA(x2))
    def f1(side: Nat, order: Nat, d1: Nat, m: Nat, j: Nat) -> Real:
        return sum(f0(side, order, j, i) * chebA(x1, m + 2, d1, i) for i in range(sizeA(x1))) if order + d1 < 2 else 0
    def f2(side: Nat, order: Nat, d1: Nat, d2: Nat, m: Nat, n: Nat) -> Real:
        return sum(f1(side, order, d1, m, j) * chebA(x2, n + 2, d2, j) for j in range(sizeA(x2)))
    def jump(m: Nat, n: Nat) -> Real:
        a = 1 if d == 0 else nodeA(x1, m)
        b = nodeA(x1, m) if d == 0 else 1 if d == 1 else nodeA(x2, n)
        c = 1 if d == 2 else nodeA(x2, n)
        def jet(side: Nat, d0: Nat, d1: Nat, d2: Nat) -> Real:
            return f2(side, d0, d1, d2, m, n) if d == 0 else f2(side, d1, d0, d2, m, n) if d == 1 else f2(side, d2, d0, d1, m, n)
        def out(side: Nat, r: Nat) -> Real:
            return outflow(r % 3, d, massA(r, 0), massA(r, 1), massA(r, 2), a, b, c, jet(side, 0, 0, 0), jet(side, 1, 0, 0), jet(side, 0, 1, 0), jet(side, 0, 0, 1))
        return density(q % 3, a, b) * (2 * out(0, q) if nextA(q, d) == q else out(0, q) + out(1, nextA(q, d))) ** 2
    return sum(weightA(x1, m) * sum(weightA(x2, n) * jump(m, n) for n in range(2 * halfA(x2))) for m in range(2 * halfA(x1)))

# ---- The cubes. A function can return only one number, so the data claim the kinetic and potential energy of each sheet of nodes,
# and a sheet returns its squared residual plus the errors of the two claims. ----
def claimsA(kind: Nat, q: Nat, m: Nat, l: Nat) -> Real: ...
def claimA(kind: Nat, q: Nat, m: Nat) -> Real:
    return sum(claimsA(kind, q, m, l) for l in range(10))
def slabA(q: Nat, pair: Nat) -> Real:
    p = q % 3
    x0 = axis(p, 0)
    x1 = axis(p, 1)
    w0 = massA(q, 0)
    w1 = massA(q, 1)
    w2 = massA(q, 2)
    @table(sizeA(4), sizeA(x1), 3, 2)
    def one(k: Nat, j: Nat, d0: Nat, e: Nat) -> Real:
        at = firstA(q, k, j)
        return sum(flatA(at + (2 * i + e)) * chebA(x0, 2 * pair + 2, d0, 2 * i + e) for i in range(lenA(q, k, j)))
    def sheet(m: Nat) -> Real:
        a = nodeA(x0, m)
        r2 = reachA * a ** 5
        e2 = exp(-r2)
        @table(sizeA(4), 3, sizeA(x1))
        def u1(k: Nat, d0: Nat, j: Nat) -> Real:
            return fold(d0, m, one(k, j, d0, 0), one(k, j, d0, 1))
        @table(sizeA(4), halfA(x1), 3, 3, 2)
        def two(k: Nat, n: Nat, d1: Nat, d0: Nat, e: Nat) -> Real:
            return sum(u1(k, d0, 2 * j + e) * chebA(x1, 2 * n + 2, d1, 2 * j + e) for j in range(rowsA(q, k))) if d0 + d1 < 3 else 0
        @table(2 * halfA(x1), 3, 3, sizeA(4))
        def u2(n: Nat, d0: Nat, d1: Nat, k: Nat) -> Real:
            return fold(d1, n, two(k, n // 2, d1, d0, 0), two(k, n // 2, d1, d0, 1))
        @table(2 * halfA(x1), halfA(4), 3, 3, 3, 2)
        def three(n: Nat, l: Nat, d2: Nat, d0: Nat, d1: Nat, e: Nat) -> Real:
            return sum(u2(n, d0, d1, 2 * k + e) * chebA(4, 2 * l + 2, d2, 2 * k + e) for k in range(sizeA(4) // 2)) if d0 + d1 + d2 < 3 else 0
        def u3(n: Nat, l: Nat, d0: Nat, d1: Nat, d2: Nat) -> Real:
            return fold(d2, l, three(n, l // 2, d2, d0, d1, 0), three(n, l // 2, d2, d0, d1, 1))
        @table(2 * halfA(x1))
        def x(n: Nat) -> Real:
            return ratio(p, a, nodeA(x1, n))
        @table(2 * halfA(x1))
        def r1(n: Nat) -> Real:
            return shortest(reachA, p, a, nodeA(x1, n))
        @table(2 * halfA(x1))
        def e1(n: Nat) -> Real:
            return exp(-r1(n))
        @table(2 * halfA(x1), 2 * halfA(4))
        def source(n: Nat, l: Nat) -> Real:
            return potential(p, r1(n), r2, e1(n), e2, x(n), 1 - nodeA(4, l)) * u3(n, l, 0, 0, 0)
        def point(kind: Nat, n: Nat, l: Nat) -> Real:
            return (energy(p, w0, w1, w2, a, nodeA(x1, n), x(n), 1 - nodeA(4, l), u3(n, l, 0, 0, 0), u3(n, l, 1, 0, 0), u3(n, l, 0, 1, 0), u3(n, l, 0, 0, 1))
                    if kind == 0 else source(n, l) * u3(n, l, 0, 0, 0) if kind == 1 else
                    (laplace(p, w0, w1, w2, a, nodeA(x1, n), x(n), 1 - nodeA(4, l), u3(n, l, 0, 0, 0), u3(n, l, 1, 0, 0), u3(n, l, 0, 1, 0), u3(n, l, 0, 0, 1),
                             u3(n, l, 2, 0, 0), u3(n, l, 1, 1, 0), u3(n, l, 1, 0, 1), u3(n, l, 0, 2, 0), u3(n, l, 0, 1, 1), u3(n, l, 0, 0, 2))
                     - guessA * source(n, l)) ** 2)
        def integral(kind: Nat) -> Real:
            return sum(weightA(x1, n) * (stretch(p) * density(p, a, nodeA(x1, n)) * sum(weightA(4, l) * point(kind, n, l) for l in range(2 * halfA(4))))
                       for n in range(2 * halfA(x1)))
        return weightA(x0, m) * (abs(integral(0) - claimA(0, q, m)) + abs(integral(1) - claimA(1, q, m)) + 3 / 2 * integral(2))
    return sheet(2 * pair) + sheet(2 * pair + 1)
@table(3 * nzA)
def errorA(q: Nat) -> Real:
    return (show(sum(slabA(q, pair) for pair in range(halfA(axis(q % 3, 0))))) + sum(show(16 * faceA(q, d)) for d in range(3))
            + show(5e11 * ceilingA() ** 2 * ruleErrorA()))
def claimedA(kind: Nat, q: Nat) -> Real:
    return sum(weightA(axis(q % 3, 0), m) * claimA(kind, q, m) for m in range(2 * halfA(axis(q % 3, 0))))
errA = sum(errorA(3 * (z % nzA) + p) for z in range(3) for p in range(3))
kinA = sum(claimedA(0, 3 * (z % nzA) + p) for z in range(3) for p in range(3))
potA = sum(claimedA(1, 3 * (z % nzA) + p) for z in range(3) for p in range(3))
assert (nzA == 3 or nzA == 1 and w0A == w1A) and w0A <= 2 and w1A <= 2 and 0 <= ceilingA() and 0 <= ruleErrorA()
assert sizeA(4) % 2 == 0 and 1 <= reachA and reachA <= 280 and 0 < guessA and guessA <= 2

# ---- Rayleigh's upper bound, Temple's lower bound, and the part of the potential that is out of reach. ----
assert 0 < upperA and kinA + errA < upperA * (potA - errA)
assert (0 < lowerA and 0 < innerA and 0 < marginA and upperA <= secondA and 1.01 * marginA <= 1 - innerA / secondA
        and (innerA / guessA) ** 2 * (5 / 2 / wminA) * errA + 100 * (1 - innerA / guessA) ** 2 * (kinA + errA)
        <= marginA * (kinA - errA - innerA * (potA + errA))
        and lowerA * (1 / innerA + 3 * reachA * exp(-reachA) * (2 / wminA)) <= 1)
```

The certificate's arrays, by value or by size: partsPA: 5 × 28 × 28 × 28; partsGA: 5 × 28 × 28 × 28; partsMA: 5 × 9 × 9 × 9; lenA: 3 × 78 × 308; rowsA: 3 × 78; stepA: 3044884; sizeA = [440, 308, 180, 220, 78]; coarseA: 5 × 440; unitA = 5.934729841099874e-67; wordA: 4677988; halfA = [300, 176, 102, 123, 47]; ellipseA = [0.27489973878860474, 0.46690552148818976, 0.8066028055191041, 0.6686636183738708, 1.7498983321189883]; ceilingA = 33480460.560711984; ruleErrorA = 3.443916951992536e-142; inexactA = 3.155772901707986e-144; mostA = [300, 440]; anglesA: 5 × 300 × 10; weightsA: 5 × 300 × 10; claimsA: 2 × 3 × 600 × 10.

The calls to `show` printed:

```text
[1.930214268205219965565521e-115 +/- 4.21e-140]
[2.750576128933740787659692e-119 +/- 1.56e-144]
[5.087518110308308194397697e-116 +/- 3.03e-141]
[9.769387742408234333067735e-117 +/- 2.88e-142]
[1.301838678474529529675009e-114 +/- 4.29e-139]
[1.930214268205219965565521e-115 +/- 4.21e-140]
[2.750576128933740787659692e-119 +/- 1.56e-144]
[1.587248849390564667714619e-118 +/- 4.54e-143]
[9.341832706705093582321642e-118 +/- 2.06e-143]
[3.522680665494169120128223e-116 +/- 2.01e-141]
[1.930214268205219965565521e-115 +/- 4.21e-140]
[2.076154026983384759182397e-116 +/- 4.77e-141]
[1.587248849390564667714619e-118 +/- 4.54e-143]
[2.206558477659372123263797e-117 +/- 5.04e-143]
[1.575317092685746927294661e-114 +/- 8.19e-140]
```

## Proof

Comments that start with `-->` or `/->` are Lean's own output: what is new in the first goal and its hypotheses before the next tactic, apart from very long entries. In them, … is a subterm that hasn't changed since that goal or hypothesis was last shown.

```lean
def GapFactsA : Prop :=
  (((0 : ℝ) < Numerics.«wminA») ∧ ((Numerics.«wminA» ≤ Numerics.«w0A») ∧ ((Numerics.«wminA» ≤ Numerics.«w1A») ∧ (((0 : ℝ) < Numerics.«gaussA») ∧ (((0 : ℝ) ≤ Numerics.«secondA») ∧ (((0 : ℝ) ≤ Numerics.«helpA») ∧ (Numerics.«helpA» ≤ (((3.2 : ℝ) * Numerics.«gaussA») * … (the rest restates the numerics in Lean)
def TrialFactsA : Prop :=
  (∀ «q» : ℕ, «q» < ((3 : ℕ) * Numerics.«nzA») → (∀ «k» : ℕ, «k» < (Numerics.«sizeA» (4 : ℕ)) → ((((2 : ℕ) * (Numerics.«rowsA» «q» «k»)) ≤ (Numerics.«sizeA» (Numerics.«axis» («q» % (3 : ℕ)) (1 : ℕ)))) ∧ (∀ «j» : ℕ, «j» < (Numerics.«sizeA» (Numerics.«axis» («q» % (3 : ℕ)) … (the rest restates the numerics in Lean)
/-! # Triangles, and the energy of a function of the three sides -/
noncomputable section
namespace Y
open MeasureTheory Set Filter Topology ENNReal

abbrev V := Fin 3 → ℝ
abbrev E := Space × Space
def Tri : Set V := {r | r 0 < r 1 + r 2 ∧ r 1 < r 0 + r 2 ∧ r 2 < r 0 + r 1}
def Pos : Set V := {r | ∀ i, 0 < r i}
def grad (f : V → ℝ) (r : V) : V := fun i => fderiv ℝ f r (Pi.single i 1)
def vol (r : V) : ℝ := r 0 * r 1 * r 2
/-- The kinetic form, times the volume element. Particle `i` has `w i = 1 / (2 mass)`, and is opposite side `i`. -/
def kin (w r p q : V) : ℝ :=
  w 0 * (vol r * (p 1 * q 1 + p 2 * q 2) + r 0 * (r 1 ^ 2 + r 2 ^ 2 - r 0 ^ 2) / 2 * (p 1 * q 2 + p 2 * q 1)) +
  w 1 * (vol r * (p 0 * q 0 + p 2 * q 2) + r 1 * (r 0 ^ 2 + r 2 ^ 2 - r 1 ^ 2) / 2 * (p 0 * q 2 + p 2 * q 0)) +
  w 2 * (vol r * (p 0 * q 0 + p 1 * q 1) + r 2 * (r 0 ^ 2 + r 1 ^ 2 - r 2 ^ 2) / 2 * (p 0 * q 1 + p 1 * q 0))
def pot (r : V) : ℝ := r 1 * r 2 * Real.exp (-r 0) + r 0 * r 2 * Real.exp (-r 1) + r 0 * r 1 * Real.exp (-r 2)
def least (r : V) : ℝ := min (r 0) (min (r 1) (r 2))
def hardy (r : V) : ℝ := vol r / least r ^ 2
def TT (w : V) (f g : V → ℝ) : ℝ := ∫ r in Tri, kin w r (grad f r) (grad g r)
def PP (W f g : V → ℝ) : ℝ := ∫ r in Tri, W r * (f r * g r)
structure Test (f : V → ℝ) : Prop where
  smooth : ContDiff ℝ (⊤ : ℕ∞) f
  compact : HasCompactSupport f
  pos : tsupport f ⊆ Pos
def dens (w r : V) (a : ℝ) (p : V) : ℝ := kin w r p p + hardy r * a ^ 2
structure Good (w : V) (f : V → ℝ) : Prop where
  lip : ∀ r ∈ Pos, ∃ K, ∃ s ∈ 𝓝 r, LipschitzOnWith K f s
  int : IntegrableOn (fun r => dens w r (f r) (grad f r)) Tri
def yuk (r : ℝ) : ℝ := Real.exp (-r) / r
def sides (x : E) : V := ![‖x.1 - x.2‖, ‖x.2‖, ‖x.1‖]
def sq3 (l : Space → ℝ) : ℝ := ∑ k, l (EuclideanSpace.single k 1) ^ 2
def kin6 (w : V) (l : E →L[ℝ] ℝ) : ℝ :=
  w 0 * sq3 (fun v => l (v, v)) + w 1 * sq3 (fun v => l (v, 0)) + w 2 * sq3 (fun v => l (0, v))
def yuk3 (r : V) : ℝ := yuk (r 0) + yuk (r 1) + yuk (r 2)
/-- The claim without the centre of mass. -/
def Claim6 (w : V) (g : ℝ) : Prop := ∀ ψ : E → ℝ, ContDiff ℝ (⊤ : ℕ∞) ψ → HasCompactSupport ψ →
  g * ∫ x, yuk3 (sides x) * ψ x ^ 2 ≤ ∫ x, kin6 w (fderiv ℝ ψ x)

instance : (volume : Measure E).IsAddHaarMeasure := Measure.prod.instIsAddHaarMeasure _ _
lemma all3 {P : Fin 3 → Prop} : (∀ i, P i) ↔ P 0 ∧ P 1 ∧ P 2 := by simp [Fin.forall_fin_succ]
lemma ext3 {a b : V} (h0 : a 0 = b 0) (h1 : a 1 = b 1) (h2 : a 2 = b 2) : a = b := funext (all3.2 ⟨h0, h1, h2⟩)
lemma isOpen_Tri : IsOpen Tri := by
  refine IsOpen.and ?_ (IsOpen.and ?_ ?_) <;> apply isOpen_lt <;> fun_prop
lemma isOpen_Pos : IsOpen Pos := by
  simp only [Pos, all3]
  --> ⊢ IsOpen {r | 0 < r 0 ∧ 0 < r 1 ∧ 0 < r 2}
  refine IsOpen.and ?_ (IsOpen.and ?_ ?_) <;> apply isOpen_lt <;> fun_prop
lemma mTri : MeasurableSet Tri := isOpen_Tri.measurableSet
lemma Tri.pos {r : V} (h : r ∈ Tri) : r ∈ Pos := by
  obtain ⟨a, b, c⟩ := h
  --> a : r 0 < r 1 + r 2;  b : r 1 < r 0 + r 2;  c : r 2 < r 0 + r 1
  refine all3.2 ⟨?_, ?_, ?_⟩ <;> linarith
lemma vol_pos {r : V} (h : r ∈ Pos) : 0 < vol r := mul_pos (mul_pos (h 0) (h 1)) (h 2)
lemma least_pos {r : V} (h : r ∈ Pos) : 0 < least r := lt_min (h 0) (lt_min (h 1) (h 2))
lemma least_le (r : V) : ∀ i, least r ≤ r i := all3.2 (by simp [least])
lemma least_mem (r : V) : ∃ i, least r = r i := by
  simp only [least, min_def]; /-> ⊢ ∃ i, (if r 0 ≤ if r 1 ≤ r 2 then r 1 else r 2 then r 0 else if r 1 ≤ r 2 then r 1 else r 2) = r i -/ split_ifs <;> exact ⟨_, rfl⟩
lemma hardy_pos {r : V} (h : r ∈ Pos) : 0 < hardy r := div_pos (vol_pos h) (pow_pos (least_pos h) 2)
lemma vol_yuk3 {r : V} (h : r ∈ Pos) : vol r * yuk3 r = pot r := by
  obtain ⟨a, b, c⟩ := all3.1 h
  --> a : 0 < r 0;  b : 0 < r 1;  c : 0 < r 2
  unfold vol yuk3 yuk pot; /-> ⊢ r 0 * r 1 * r 2 * (Real.exp (-r 0) / r 0 + Real.exp (-r 1) / r 1 + Real.exp (-r 2) / r 2) = r 1 * r 2 * Real.exp (-r 0) + r 0 * r 2 * Real.exp (-r 1) + r 0 * r 1 * Real.exp (-r 2) -/ field_simp
@[fun_prop] lemma continuous_vol : Continuous vol := by unfold vol; /-> ⊢ Continuous fun r => r 0 * r 1 * r 2 -/ fun_prop
@[fun_prop] lemma continuous_pot : Continuous pot := by unfold pot; /-> ⊢ Continuous fun r => r 1 * r 2 * Real.exp (-r 0) + r 0 * r 2 * Real.exp (-r 1) + r 0 * r 1 * Real.exp (-r 2) -/ fun_prop
@[fun_prop] lemma continuous_least : Continuous least := by unfold least; /-> ⊢ Continuous fun r => min (r 0) (min (r 1) (r 2)) -/ fun_prop
@[fun_prop] lemma continuous_sides : Continuous sides := by unfold sides; /-> ⊢ Continuous fun x => ![‖x.1 - x.2‖, ‖x.2‖, ‖x.1‖] -/ fun_prop
@[fun_prop] lemma measurable_hardy : Measurable hardy := by unfold hardy; /-> ⊢ Measurable fun r => vol r / least r ^ 2 -/ fun_prop
@[fun_prop] lemma measurable_yuk : Measurable yuk := by unfold yuk; /-> ⊢ Measurable fun r => Real.exp (-r) / r -/ fun_prop
@[fun_prop] lemma measurable_yuk3 : Measurable yuk3 := by unfold yuk3; /-> ⊢ Measurable fun r => yuk (r 0) + yuk (r 1) + yuk (r 2) -/ fun_prop
@[fun_prop] lemma measurable_grad (f : V → ℝ) : Measurable (grad f) :=
  measurable_pi_lambda _ fun _ => measurable_fderiv_apply_const ℝ f _
@[fun_prop] lemma continuous_kin6 (w : V) : Continuous (kin6 w) := by unfold kin6 sq3; /-> ⊢ Continuous fun l => w 0 * ∑ k, (fun v => l (v, v)) (EuclideanSpace.single k 1) ^ 2 + w 1 * ∑ k, (fun v => l (v, 0)) (EuclideanSpace.single k 1) ^ 2 + w 2 * ∑ k, (fun v => l (0, v)) (EuclideanSpace.single k 1) ^ 2 -/ fun_prop
lemma continuous_grad {f : V → ℝ} (h : ContDiff ℝ 1 f) : Continuous (grad f) := by
  have := h.continuous_fderiv one_ne_zero
  --> this : Continuous (fderiv ℝ f)
  unfold grad; /-> ⊢ Continuous fun r i => (fderiv ℝ f r) (Pi.single i 1) -/ fun_prop
lemma Test.c1 {f} (h : Test f) : ContDiff ℝ 1 f := h.smooth.of_le (by simp)
lemma fderiv_grad (f : V → ℝ) (r v : V) :
    fderiv ℝ f r v = grad f r 0 * v 0 + grad f r 1 * v 1 + grad f r 2 * v 2 := by
  have : v = v 0 • Pi.single 0 1 + v 1 • Pi.single 1 1 + v 2 • Pi.single 2 1 := by apply ext3 <;> simp
  conv_lhs => rw [this]
  --> ⊢ (fderiv ℝ f r) (v 0 • Pi.single 0 1 + v 1 • Pi.single 1 1 + v 2 • Pi.single 2 1) = …
  simp [grad, mul_comm]
lemma grad_zero {f : V → ℝ} {r : V} (h : r ∉ tsupport f) : grad f r = 0 := by
  ext; /-> x✝ : Fin 3  ⊢ grad f r x✝ = 0 x✝ -/ simp [grad, fderiv_of_notMem_tsupport ℝ h]
lemma integrable_of {X : Type*} [TopologicalSpace X] [T2Space X] [MeasurableSpace X] [OpensMeasurableSpace X] {μ : Measure X}
    [IsFiniteMeasureOnCompacts μ] {f F : X → ℝ} (hf : HasCompactSupport f) (hF : Continuous F)
    (h : ∀ x ∉ tsupport f, F x = 0) : Integrable F μ :=
  hF.integrable_of_hasCompactSupport (.intro hf h)
lemma integrable_kin6 (w : V) {ψ : E → ℝ} (h : ContDiff ℝ 1 ψ) (hc : HasCompactSupport ψ) :
    Integrable fun x => kin6 w (fderiv ℝ ψ x) :=
  integrable_of hc ((continuous_kin6 w).comp (h.continuous_fderiv one_ne_zero))
    fun x hx => by simp [fderiv_of_notMem_tsupport ℝ hx, kin6, sq3]
lemma integrable_kin (w : V) {f : V → ℝ} (h : ContDiff ℝ 1 f) (hc : HasCompactSupport f) :
    IntegrableOn (fun r => kin w r (grad f r) (grad f r)) Tri :=
  integrable_of hc (by have := continuous_grad h; unfold kin; fun_prop) fun x hx => by simp [grad_zero hx, kin]

def corner (a b c p q : ℝ) : ℝ :=
  a * ((a + b + c) * (b + c - a) * (p + q) ^ 2 + (a + c - b) * (a + b - c) * (p - q) ^ 2) / 4
lemma kin_eq (w r p : V) : kin w r p p = w 0 * corner (r 0) (r 1) (r 2) (p 1) (p 2) +
    w 1 * corner (r 1) (r 0) (r 2) (p 0) (p 2) + w 2 * corner (r 2) (r 0) (r 1) (p 0) (p 1) := by
  unfold kin corner vol; ring
lemma corner_nonneg {a b c : ℝ} (h1 : 0 ≤ b + c - a) (h2 : 0 ≤ a + c - b) (h3 : 0 ≤ a + b - c) (p q : ℝ) :
    0 ≤ corner a b c p q := by
  have : 0 ≤ a := by linarith
  have : 0 ≤ a + b + c := by linarith
  unfold corner; /-> ⊢ 0 ≤ a * ((a + b + c) * (b + c - a) * (p + q) ^ 2 + (a + c - b) * (a + b - c) * (p - q) ^ 2) / 4 -/ positivity
lemma kin_nonneg {w r : V} (hw : w ∈ Pos) (hr : r ∈ Tri) (p : V) : 0 ≤ kin w r p p := by
  obtain ⟨a, b, c⟩ := hr
  --> a : r 0 < r 1 + r 2;  b : r 1 < r 0 + r 2;  c : r 2 < r 0 + r 1
  rw [kin_eq]
  --> ⊢ 0 ≤ w 0 * corner (r 0) (r 1) (r 2) (p 1) (p 2) + w 1 * corner (r 1) (r 0) (r 2) (p 0) (p 2) + w 2 * corner (r 2) (r 0) (r 1) (p 0) (p 1)
  refine add_nonneg (add_nonneg ?_ ?_) ?_ <;> apply mul_nonneg (hw _).le <;> apply corner_nonneg <;> linarith
lemma kin_mono {w r : V} (hw : w ∈ Pos) (hr : r ∈ Tri) (p : V) {d : ℝ} (hd : 0 ≤ d) :
    kin w r p p ≤ kin w (r + fun _ => d) p p := by
  obtain ⟨a, b, c⟩ := hr
  --> a : r 0 < r 1 + r 2;  b : r 1 < r 0 + r 2;  c : r 2 < r 0 + r 1
  simp only [kin_eq, corner, Pi.add_apply]
  gcongr w 0 * (?_ * (?_ * ?_ * _ + ?_ * ?_ * _) / 4) + w 1 * (?_ * (?_ * ?_ * _ + ?_ * ?_ * _) / 4) + w 2 * (?_ * (?_ * ?_ * _ + ?_ * ?_ * _) / 4)
  --> ⊢ 0 ≤ w 0
  all_goals first
    | exact (hw _).le
    | linarith
    | (apply add_nonneg <;> refine mul_nonneg (mul_nonneg ?_ ?_) (sq_nonneg _) <;> linarith)

/-! ## Integrals over the unit cube -/
def Cube : Set V := univ.pi fun _ => Ioo 0 1
lemma mem_Cube {t : V} : t ∈ Cube ↔ (0 < t 0 ∧ t 0 < 1) ∧ (0 < t 1 ∧ t 1 < 1) ∧ 0 < t 2 ∧ t 2 < 1 := by
  simp only [Cube, mem_univ_pi, all3, mem_Ioo]
lemma mCube : MeasurableSet Cube := .univ_pi fun _ => measurableSet_Ioo
lemma cube_int {F : V → ℝ} (h : Continuous F) : Integrable F (volume.restrict Cube) :=
  (h.integrableOn_Icc (a := 0) (b := 1)).mono_set fun t ht => ⟨fun i => (ht i trivial).1.le, fun i => (ht i trivial).2.le⟩
lemma cube_slice (μ : Fin 3) {F : V → ℝ} (h : Continuous F) :
    ∫ t in Cube, F t = ∫ y : Fin 2 → ℝ, (∫ s in (0:ℝ)..1, F (μ.insertNth s y)) ∂(Measure.pi fun _ => volume.restrict (Ioo 0 1)) := by
  have hi := cube_int h
  --> hi : Integrable F (volume.restrict Cube)
  rw [Cube, volume_pi, Measure.restrict_pi_pi] at hi ⊢
  --> hi : Integrable F (Measure.pi fun i => volume.restrict (Ioo 0 1))
  --> ⊢ (∫ (t : V), F t ∂Measure.pi fun i => volume.restrict (Ioo 0 1)) = …
  have m := (measurePreserving_piFinSuccAbove (fun _ : Fin 3 => (volume : Measure ℝ).restrict (Ioo 0 1)) μ).symm
  --> m : MeasurePreserving (⇑(MeasurableEquiv.piFinSuccAbove (fun x => ℝ) μ).symm) ((volume.restrict (Ioo 0 1)).prod (Measure.pi fun j => volume.restrict (Ioo 0 1))) (Measure.pi fun x => volume.restrict (Ioo 0 1))
  rw [← m.integral_comp', integral_prod_symm]
  --> ⊢ (∫ (y : Fin 2 → ℝ), ∫ (x : ℝ) in Ioo 0 1, F ((MeasurableEquiv.piFinSuccAbove (fun x => ℝ) μ).symm (x, y)) ∂volume ∂Measure.pi fun j => volume.restrict (Ioo 0 1)) = …
  · simp [intervalIntegral.integral_of_le, integral_Ioc_eq_integral_Ioo, Fin.insertNthEquiv]
  --> ⊢ Integrable (fun x => F ((MeasurableEquiv.piFinSuccAbove (fun x => ℝ) μ).symm x)) ((volume.restrict (Ioo 0 1)).prod (Measure.pi fun j => volume.restrict (Ioo 0 1)))
  · exact m.integrable_comp_of_integrable hi
lemma cube_avg (μ : Fin 3) {F : V → ℝ} (h : Continuous F) :
    ∫ t in Cube, F t = ∫ t in Cube, ∫ s in (0:ℝ)..1, F (Function.update t μ s) := by
  rw [cube_slice μ h, cube_slice μ (by fun_prop)]
  --> ⊢ (∫ (y : Fin 2 → ℝ), ∫ (s : ℝ) in 0..1, F (μ.insertNth s y) ∂Measure.pi fun x => volume.restrict (Ioo 0 1)) = ∫ (y : Fin 2 → ℝ), ∫ (s : ℝ) (s_1 : ℝ) in 0..1, F (Function.update (μ.insertNth s y) μ s_1) ∂Measure.pi fun x => volume.restrict (Ioo 0 1)
  simp

/-- `f'` is the partial derivative of `f` along `μ`. -/
structure HD (μ : Fin 3) (f f' : V → ℝ) : Prop where
  c : Continuous f
  c' : Continuous f'
  d : ∀ t s, HasDerivAt (fun s => f (Function.update t μ s)) (f' (Function.update t μ s)) s
namespace HD
variable {μ : Fin 3} {f f' g g' : V → ℝ}
lemma const (c : ℝ) : HD μ (fun _ => c) fun _ => 0 := ⟨by fun_prop, by fun_prop, fun _ _ => hasDerivAt_const _ _⟩
lemma coord (i : Fin 3) : HD μ (fun t => t i) fun _ => if i = μ then 1 else 0 :=
  ⟨by fun_prop, by fun_prop, fun t s => by by_cases h : i = μ <;> simp [h, hasDerivAt_id', hasDerivAt_const]⟩
lemma add (a : HD μ f f') (b : HD μ g g') : HD μ (fun t => f t + g t) fun t => f' t + g' t :=
  ⟨a.c.add b.c, a.c'.add b.c', fun t s => (a.d t s).add (b.d t s)⟩
lemma sub (a : HD μ f f') (b : HD μ g g') : HD μ (fun t => f t - g t) fun t => f' t - g' t :=
  ⟨a.c.sub b.c, a.c'.sub b.c', fun t s => (a.d t s).sub (b.d t s)⟩
lemma neg (a : HD μ f f') : HD μ (fun t => -f t) fun t => -f' t := ⟨a.c.neg, a.c'.neg, fun t s => (a.d t s).neg⟩
lemma mul (a : HD μ f f') (b : HD μ g g') : HD μ (fun t => f t * g t) fun t => f' t * g t + f t * g' t :=
  ⟨a.c.mul b.c, (a.c'.mul b.c).add (a.c.mul b.c'), fun t s => (a.d t s).mul (b.d t s)⟩
lemma div (c : ℝ) (a : HD μ f f') : HD μ (fun t => f t / c) fun t => f' t / c :=
  ⟨a.c.div_const c, a.c'.div_const c, fun t s => (a.d t s).div_const c⟩
lemma pow (n : ℕ) (a : HD μ f f') : HD μ (fun t => f t ^ n) fun t => n * f t ^ (n - 1) * f' t :=
  ⟨a.c.pow n, by have := a.c; have := a.c'; fun_prop, fun t s => (a.d t s).fun_pow n⟩
lemma of (h : ContDiff ℝ 1 f) (μ : Fin 3) : HD μ f fun t => grad f t μ :=
  ⟨h.continuous, (continuous_apply μ).comp (continuous_grad h), fun t s =>
    (h.differentiable one_ne_zero _).hasFDerivAt.comp_hasDerivAt s (hasDerivAt_update t μ s)⟩
lemma integral (a : HD μ f f') : ∫ t in Cube, f' t = ∫ t in Cube, (f (Function.update t μ 1) - f (Function.update t μ 0)) := by
  have := a.c'
  --> this : Continuous f'
  rw [cube_avg μ this]
  --> ⊢ ∫ (t : V) in Cube, ∫ (s : ℝ) in 0..1, f' (Function.update t μ s) = …
  congr; ext t
  --> t : V
  --> ⊢ ∫ (s : ℝ) in 0..1, f' (Function.update t μ s) = f (Function.update t μ 1) - f (Function.update t μ 0)
  exact intervalIntegral.integral_eq_sub_of_hasDerivAt (fun s _ => a.d t s) (Continuous.intervalIntegrable (by fun_prop) _ _)
end HD
macro "hd_step" : tactic => `(tactic| with_reducible first
  | exact HD.const _ | exact HD.coord _ | apply HD.add | apply HD.sub | apply HD.mul | apply HD.neg | apply HD.div | apply HD.pow)

def matL (M : Matrix (Fin 3) (Fin 3) ℝ) : V →L[ℝ] V := LinearMap.toContinuousLinearMap (Matrix.toLin' M)
lemma matL_det (M : Matrix (Fin 3) (Fin 3) ℝ) : (matL M).det = M.det := by simp [matL]
lemma matL_apply (M : Matrix (Fin 3) (Fin 3) ℝ) (v : V) (i) : matL M v i = M i 0 * v 0 + M i 1 * v 1 + M i 2 * v 2 := by
  simp [matL, Matrix.mulVec, dotProduct, Fin.sum_univ_three]
end Y
end
/-! # The distribution of the three sides -/
noncomputable section
namespace Y
open MeasureTheory Set Filter Topology ENNReal

lemma radial (X : Type*) [NormedAddCommGroup X] [NormedSpace ℝ X] [FiniteDimensional ℝ X] [Nontrivial X]
    [MeasurableSpace X] [BorelSpace X] (μ : Measure X) [μ.IsAddHaarMeasure] : ∃ K : ℝ≥0∞, K ≠ ⊤ ∧ ∀ f : ℝ → ℝ≥0∞, Measurable f →
    ∫⁻ x, f ‖x‖ ∂μ = K * ∫⁻ y in Ioi 0, .ofReal (y ^ (Module.finrank ℝ X - 1)) * f y := by
  refine ⟨μ.toSphere univ, measure_ne_top _ _, fun f hf => ?_⟩
  --> f : ℝ → ℝ≥0∞;  hf : Measurable f  ⊢ ∫⁻ (x : X), f ‖x‖ ∂μ = μ.toSphere univ * …
  have h := μ.measurePreserving_homeomorphUnitSphereProd.lintegral_comp (f := fun p => f p.2) (by fun_prop)
  --> h : ∫⁻ (a : ↑{0}ᶜ), f ↑((homeomorphUnitSphereProd X) a).2 ∂Measure.comap Subtype.val μ = ∫⁻ (b : ↑(Metric.sphere 0 1) × ↑(Ioi 0)), f ↑b.2 ∂μ.toSphere.prod (Measure.volumeIoiPow (Module.finrank ℝ X - 1))
  simp only [homeomorphUnitSphereProd_apply_snd_coe] at h
  --> h : ∫⁻ (a : ↑{0}ᶜ), f ‖↑a‖ ∂Measure.comap Subtype.val μ = …
  rw [lintegral_subtype_comap (measurableSet_singleton _).compl fun x : X => f ‖x‖, restrict_compl_singleton] at h
  --> h : ∫⁻ (x : X), f ‖x‖ ∂μ = …
  rw [h, lintegral_prod _ (by fun_prop)]
  --> ⊢ ∫⁻ (x : ↑(Metric.sphere 0 1)), ∫⁻ (y : ↑(Ioi 0)), f ↑(x, y).2 ∂Measure.volumeIoiPow (Module.finrank ℝ X - 1) ∂μ.toSphere = …
  simp only [lintegral_const]
  --> ⊢ (∫⁻ (y : ↑(Ioi 0)), f ↑y ∂…) * μ.toSphere univ = …
  rw [mul_comm, Measure.volumeIoiPow, lintegral_withDensity_eq_lintegral_mul _ (by fun_prop) (by fun_prop),
    ← lintegral_subtype_comap measurableSet_Ioi]
  --> ⊢ μ.toSphere univ * ∫⁻ (a : ↑(Ioi 0)), ((fun r => ENNReal.ofReal (↑r ^ (Module.finrank ℝ X - 1))) * fun y => f ↑y) a ∂Measure.comap Subtype.val volume = μ.toSphere univ * ∫⁻ (x : ↑(Ioi 0)), ENNReal.ofReal (↑x ^ (Module.finrank ℝ X - 1)) * f ↑x ∂Measure.comap Subtype.val volume
  rfl

lemma lintegral_cons {n : ℕ} (F : (Fin (n + 1) → ℝ) → ℝ≥0∞) (h : Measurable F) :
    ∫⁻ x, F x = ∫⁻ a, ∫⁻ y, F (Matrix.vecCons a y) := by
  have m := (volume_preserving_piFinSuccAbove (fun _ : Fin (n + 1) => ℝ) 0).symm
  rw [← m.lintegral_comp h, Measure.volume_eq_prod, lintegral_prod _ (by fun_prop)]
  simp [Fin.insertNthEquiv, Matrix.vecCons]
@[fun_prop] lemma measurable_vecCons' {X : Type*} [MeasurableSpace X] {n : ℕ} {f : X → ℝ} {g : X → Fin n → ℝ}
    (hf : Measurable f) (hg : Measurable g) : Measurable fun x => Matrix.vecCons (f x) (g x) :=
  measurable_pi_lambda _ (Fin.cases hf fun i => by simpa using hg.eval)
lemma lintegral_V (F : V → ℝ≥0∞) (h : Measurable F) : ∫⁻ x, F x = ∫⁻ a, ∫⁻ b, ∫⁻ c, F ![a, b, c] := by
  rw [lintegral_cons _ h]; congr; ext a
  --> a : ℝ  ⊢ ∫⁻ (y : Fin 2 → ℝ), F (Matrix.vecCons a y) = ∫⁻ (b : ℝ) (c : ℝ), F ![a, b, c]
  rw [lintegral_cons _ (by fun_prop)]; congr; ext b
  --> b : ℝ  ⊢ ∫⁻ (y : Fin 1 → ℝ), F (Matrix.vecCons a (Matrix.vecCons b y)) = ∫⁻ (c : ℝ), F ![a, b, c]
  rw [lintegral_cons _ (by fun_prop)]; congr; ext c
  --> c : ℝ
  --> ⊢ ∫⁻ (y : Fin 0 → ℝ), F (Matrix.vecCons a (Matrix.vecCons b (Matrix.vecCons c y))) = F ![a, b, c]
  simp [Matrix.empty_eq, volume_pi]
lemma norm3 (v : Space) : ‖v‖ = √(v 0 ^ 2 + v 1 ^ 2 + v 2 ^ 2) := by
  simp [EuclideanSpace.norm_eq, Fin.sum_univ_three]

lemma subst_root (z : ℝ) (f : ℝ → ℝ≥0∞) :
    ∫⁻ p in Ioi 0, .ofReal p * f √(z ^ 2 + p ^ 2) = ∫⁻ b in Ioi |z|, .ofReal b * f b := by
  have im : (fun p => √(z ^ 2 + p ^ 2)) '' Ioi 0 = Ioi |z| := by
    ext b; constructor
    --> b : ℝ  ⊢ b ∈ (fun p => √(z ^ 2 + p ^ 2)) '' Ioi 0 → b ∈ Ioi |z|
    · rintro ⟨p, hp : 0 < p, rfl⟩
      --> p : ℝ;  hp : 0 < p  ⊢ (fun p => √(z ^ 2 + p ^ 2)) p ∈ Ioi |z|
      exact Real.lt_sqrt_of_sq_lt (by rw [sq_abs]; /-> ⊢ z ^ 2 < z ^ 2 + p ^ 2 -/ nlinarith)
    --> b : ℝ  ⊢ b ∈ Ioi |z| → b ∈ (fun p => √(z ^ 2 + p ^ 2)) '' Ioi 0
    · intro (hb : |z| < b)
      --> hb : |z| < b
      have : 0 < b ^ 2 - z ^ 2 := by nlinarith [abs_nonneg z, sq_abs z]
      exact ⟨√(b ^ 2 - z ^ 2), Real.sqrt_pos.2 this, by simp [Real.sq_sqrt this.le, (abs_nonneg z).trans hb.le]⟩
  rw [← im, lintegral_image_eq_lintegral_abs_deriv_mul measurableSet_Ioi (f' := fun p => p / √(z ^ 2 + p ^ 2))]
  --> ⊢ … = ∫⁻ (x : ℝ) in Ioi 0, ENNReal.ofReal |x / √(z ^ 2 + x ^ 2)| * (ENNReal.ofReal √(z ^ 2 + x ^ 2) * f √(z ^ 2 + x ^ 2))
  · refine setLIntegral_congr_fun measurableSet_Ioi fun p (hp : 0 < p) => ?_
    --> p : ℝ;  hp : 0 < p
    --> ⊢ … = ENNReal.ofReal |p / √(z ^ 2 + p ^ 2)| * (ENNReal.ofReal √(z ^ 2 + p ^ 2) * f √(z ^ 2 + p ^ 2))
    rw [← mul_assoc, ← ofReal_mul (abs_nonneg _), abs_of_pos (by positivity), div_mul_cancel₀ _ (by positivity)]
  --> ⊢ ∀ x ∈ Ioi 0, HasDerivWithinAt (fun p => √(z ^ 2 + p ^ 2)) (x / √(z ^ 2 + x ^ 2)) (Ioi 0) x
  · intro p (hp : 0 < p)
    --> p : ℝ;  hp : 0 < p  ⊢ HasDerivWithinAt (fun p => √(z ^ 2 + p ^ 2)) (p / √(z ^ 2 + p ^ 2)) (Ioi 0) p
    refine ((((hasDerivAt_pow 2 p).const_add (z ^ 2)).sqrt (by positivity)).congr_deriv ?_).hasDerivWithinAt
    --> ⊢ ↑2 * p ^ (2 - 1) / (2 * √(z ^ 2 + p ^ 2)) = p / √(z ^ 2 + p ^ 2)
    simp; /-> ⊢ 2 * p / (2 * √(z ^ 2 + p ^ 2)) = p / √(z ^ 2 + p ^ 2) -/ field_simp
  --> ⊢ InjOn (fun p => √(z ^ 2 + p ^ 2)) (Ioi 0)
  · intro p (hp : 0 < p) q (hq : 0 < q) h
    --> p : ℝ;  hp : 0 < p;  q : ℝ;  hq : 0 < q
    --> h : (fun p => √(z ^ 2 + p ^ 2)) p = (fun p => √(z ^ 2 + p ^ 2)) q  ⊢ p = q
    have := (Real.sqrt_inj (by positivity) (by positivity)).1 h
    --> this : z ^ 2 + p ^ 2 = z ^ 2 + q ^ 2
    nlinarith

lemma subst_side {b c : ℝ} (hc : 0 < c) (f : ℝ → ℝ≥0∞) :
    ∫⁻ z in {z | |z| < b}, f √(c ^ 2 + b ^ 2 - 2 * c * z) = ∫⁻ a in {a | ![a, b, c] ∈ Tri}, .ofReal (a / c) * f a := by
  have hm : MeasurableSet {a | ![a, b, c] ∈ Tri} := mTri.preimage (f := fun a => ![a, b, c]) (by fun_prop)
  have mem (a) : a ∈ {a | ![a, b, c] ∈ Tri} ↔ a < b + c ∧ b < a + c ∧ c < a + b := Iff.rfl
  have im : (fun a => (c ^ 2 + b ^ 2 - a ^ 2) / (2 * c)) '' {a | ![a, b, c] ∈ Tri} = {z | |z| < b} := by
    ext z; simp only [mem_image, mem]; simp only [mem_setOf_eq, abs_lt]; constructor
    --> z : ℝ
    --> ⊢ (∃ x, (x < b + c ∧ b < x + c ∧ c < x + b) ∧ (c ^ 2 + b ^ 2 - x ^ 2) / (2 * c) = z) → -b < z ∧ z < b
    · rintro ⟨a, ⟨h1, h2, h3⟩, rfl⟩
      --> a : ℝ;  h1 : a < b + c;  h2 : b < a + c;  h3 : c < a + b
      --> ⊢ -b < (c ^ 2 + b ^ 2 - a ^ 2) / (2 * c) ∧ (c ^ 2 + b ^ 2 - a ^ 2) / (2 * c) < b
      rw [lt_div_iff₀ (by positivity), div_lt_iff₀ (by positivity)]
      --> ⊢ -b * (2 * c) < c ^ 2 + b ^ 2 - a ^ 2 ∧ c ^ 2 + b ^ 2 - a ^ 2 < b * (2 * c)
      constructor <;> nlinarith
    --> z : ℝ
    --> ⊢ -b < z ∧ z < b → ∃ x, (x < b + c ∧ b < x + c ∧ c < x + b) ∧ (c ^ 2 + b ^ 2 - x ^ 2) / (2 * c) = z
    · rintro ⟨h1, h2⟩
      --> h1 : -b < z;  h2 : z < b
      have h : 0 ≤ c ^ 2 + b ^ 2 - 2 * c * z := by nlinarith [sq_nonneg (c - z)]
      refine ⟨√(c ^ 2 + b ^ 2 - 2 * c * z), ⟨?_, ?_, ?_⟩, by rw [Real.sq_sqrt h]; field_simp; /-> ⊢ c ^ 2 + b ^ 2 - (c ^ 2 + b ^ 2 - c * 2 * z) = c * 2 * z -/ ring⟩
      --> ⊢ √(c ^ 2 + b ^ 2 - 2 * c * z) < b + c
      · rw [Real.sqrt_lt' (by linarith)]; /-> ⊢ c ^ 2 + b ^ 2 - 2 * c * z < (b + c) ^ 2 -/ nlinarith
      --> ⊢ b < √(c ^ 2 + b ^ 2 - 2 * c * z) + c
      all_goals rw [← sub_lt_iff_lt_add]; apply Real.lt_sqrt_of_sq_lt; nlinarith
  rw [← im, lintegral_image_eq_lintegral_abs_deriv_mul hm (f' := fun a => -(a / c))]
  --> ⊢ ∫⁻ (x : ℝ) in {a | ![a, b, c] ∈ Tri}, ENNReal.ofReal |(-(x / c))| * f √(c ^ 2 + b ^ 2 - 2 * c * ((c ^ 2 + b ^ 2 - x ^ 2) / (2 * c))) = …
  · refine setLIntegral_congr_fun hm fun a ha => ?_
    --> a : ℝ;  ha : a ∈ {a | ![a, b, c] ∈ Tri}
    --> ⊢ ENNReal.ofReal |(-(a / c))| * f √(c ^ 2 + b ^ 2 - 2 * c * ((c ^ 2 + b ^ 2 - a ^ 2) / (2 * c))) = ENNReal.ofReal (a / c) * f a
    have ha : 0 < a := Tri.pos ha 0
    rw [abs_neg, abs_of_pos (by positivity), mul_div_cancel₀ _ (by positivity)]; /-> ⊢ ENNReal.ofReal (a / c) * f √(c ^ 2 + b ^ 2 - (c ^ 2 + b ^ 2 - a ^ 2)) = ENNReal.ofReal (a / c) * f a -/ simp [ha.le]
  --> ⊢ ∀ x ∈ {a | ![a, b, c] ∈ Tri}, HasDerivWithinAt (fun a => (c ^ 2 + b ^ 2 - a ^ 2) / (2 * c)) (-(x / c)) {a | ![a, b, c] ∈ Tri} x
  · intro a _
    --> a : ℝ;  a✝ : a ∈ {a | ![a, b, c] ∈ Tri}
    --> ⊢ HasDerivWithinAt (fun a => (c ^ 2 + b ^ 2 - a ^ 2) / (2 * c)) (-(a / c)) {a | ![a, b, c] ∈ Tri} a
    refine ((((hasDerivAt_pow 2 a).const_sub _).div_const _).congr_deriv ?_).hasDerivWithinAt
    --> ⊢ -(↑2 * a ^ (2 - 1)) / (2 * c) = -(a / c)
    simp; /-> ⊢ -(2 * a) / (2 * c) = -(a / c) -/ field_simp
  --> ⊢ InjOn (fun a => (c ^ 2 + b ^ 2 - a ^ 2) / (2 * c)) {a | ![a, b, c] ∈ Tri}
  · intro p hp q hq h
    --> p : ℝ;  hp : p ∈ {a | ![a, b, c] ∈ Tri};  q : ℝ;  hq : q ∈ {a | ![a, b, c] ∈ Tri}
    --> h : (fun a => (c ^ 2 + b ^ 2 - a ^ 2) / (2 * c)) p = (fun a => (c ^ 2 + b ^ 2 - a ^ 2) / (2 * c)) q
    --> ⊢ p = q
    have hp : 0 < p := Tri.pos hp 0
    have hq : 0 < q := Tri.pos hq 0
    have := (div_left_inj' (by positivity)).1 h
    --> this : c ^ 2 + b ^ 2 - p ^ 2 = c ^ 2 + b ^ 2 - q ^ 2
    nlinarith

lemma bipolar : ∃ K : ℝ≥0∞, K ≠ ⊤ ∧ ∀ F : V → ℝ≥0∞, Measurable F → ∀ x : Space, x ≠ 0 →
    ∫⁻ y, F (sides (x, y)) = K * ∫⁻ b, ∫⁻ a, Tri.indicator (fun r => .ofReal (r 1) * (.ofReal (r 0 / r 2) * F r)) ![a, b, ‖x‖] := by
  obtain ⟨K, hK, rad⟩ := radial (EuclideanSpace ℝ (Fin 2)) volume
  --> K : ℝ≥0∞;  hK : K ≠ ∞
  --> rad : ∀ (f : ℝ → ℝ≥0∞), Measurable f → ∫⁻ (x : EuclideanSpace ℝ (Fin 2)), f ‖x‖ = K * ∫⁻ (y : ℝ) in Ioi 0, ENNReal.ofReal (y ^ (Module.finrank ℝ (EuclideanSpace ℝ (Fin 2)) - 1)) * f y
  refine ⟨K, hK, fun F hF x hx => ?_⟩
  --> F : V → ℝ≥0∞;  hF : Measurable F;  x : Space;  hx : x ≠ 0
  have hc := norm_pos_iff.2 hx
  --> hc : 0 < ‖x‖
  have hR := Submodule.reflection_sub (v := !₂[‖x‖, 0, 0]) (w := x) (by rw [norm3]; /-> ⊢ √(!₂[‖x‖, 0, 0].ofLp 0 ^ 2 + !₂[‖x‖, 0, 0].ofLp 1 ^ 2 + !₂[‖x‖, 0, 0].ofLp 2 ^ 2) = ‖x‖ -/ simp)
  --> hR : (ℝ ∙ (!₂[‖x‖, 0, 0] - x))ᗮ.reflection !₂[‖x‖, 0, 0] = x
  generalize Submodule.reflection (ℝ ∙ (!₂[‖x‖, 0, 0] - x))ᗮ = R at hR
  --> R : WithLp 2 (Fin 3 → ℝ) ≃ₗᵢ[ℝ] WithLp 2 (Fin 3 → ℝ);  hR : R !₂[‖x‖, 0, 0] = x
  have e (y) : sides (x, R y) = ![‖!₂[‖x‖, 0, 0] - y‖, ‖y‖, ‖x‖] := by
    rw [← R.norm_map (_ - y), map_sub, hR]; /-> ⊢ sides (x, R y) = ![‖x - R y‖, ‖y‖, ‖x‖] -/ simp [sides]
  rw [← R.measurePreserving.lintegral_comp (by fun_prop)]
  --> ⊢ ∫⁻ (a : WithLp 2 (Fin 3 → ℝ)), F (sides (x, R a)) ∂volume = …
  simp only [e]
  --> ⊢ ∫⁻ (a : WithLp 2 (Fin 3 → ℝ)), F ![‖!₂[‖x‖, 0, 0] - a‖, ‖a‖, ‖x‖] ∂volume = …
  generalize ‖x‖ = c at hc
  --> c : ℝ;  hc : 0 < c
  --> ⊢ ∫⁻ (a : WithLp 2 (Fin 3 → ℝ)), F ![‖!₂[c, 0, 0] - a‖, ‖a‖, c] ∂volume = K * ∫⁻ (b : ℝ) (a : ℝ), Tri.indicator … ![a, b, c]
  rw [← (PiLp.volume_preserving_toLp (Fin 3)).lintegral_comp (by fun_prop), lintegral_cons _ (by fun_prop)]
  --> ⊢ ∫⁻ (a : ℝ) (y : Fin 2 → ℝ), F ![‖!₂[c, 0, 0] - WithLp.toLp 2 (Matrix.vecCons a y)‖, ‖WithLp.toLp 2 (Matrix.vecCons a y)‖, c] = …
  let G (z b : ℝ) := F ![√(c ^ 2 + b ^ 2 - 2 * c * z), b, c]
  trans ∫⁻ z, K * ∫⁻ b, if |z| < b then .ofReal b * G z b else 0
  --> ⊢ … = ∫⁻ (z : ℝ), K * ∫⁻ (b : ℝ), if |z| < b then ENNReal.ofReal b * G z b else 0
  · congr; ext z
    --> z : ℝ
    --> ⊢ ∫⁻ (y : Fin 2 → ℝ), F ![‖!₂[c, 0, 0] - WithLp.toLp 2 (Matrix.vecCons z y)‖, ‖WithLp.toLp 2 (Matrix.vecCons z y)‖, c] = …
    have := rad (fun p => G z √(z ^ 2 + p ^ 2)) (by fun_prop)
    --> this : ∫⁻ (x : EuclideanSpace ℝ (Fin 2)), G z √(z ^ 2 + ‖x‖ ^ 2) = K * ∫⁻ (y : ℝ) in Ioi 0, ENNReal.ofReal (y ^ (Module.finrank ℝ (EuclideanSpace ℝ (Fin 2)) - 1)) * G z √(z ^ 2 + y ^ 2)
    simp only [finrank_euclideanSpace_fin, Nat.reduceSub, pow_one] at this
    --> this : … = K * ∫⁻ (y : ℝ) in Ioi 0, ENNReal.ofReal y * G z √(z ^ 2 + y ^ 2)
    rw [subst_root, ← lintegral_indicator measurableSet_Ioi, ← (PiLp.volume_preserving_toLp (Fin 2)).lintegral_comp (by fun_prop)] at this
    --> this : ∫⁻ (a : Fin 2 → ℝ), G z √(z ^ 2 + ‖WithLp.toLp 2 a‖ ^ 2) ∂volume = K * ∫⁻ (a : ℝ), (Ioi |z|).indicator (fun b => ENNReal.ofReal b * G z b) a
    refine Eq.trans (lintegral_congr fun y => ?_) this
    --> y : Fin 2 → ℝ  ⊢ … = G z √(z ^ 2 + ‖WithLp.toLp 2 y‖ ^ 2)
    simp only [G]
    --> ⊢ … = F ![√(c ^ 2 + √(z ^ 2 + ‖WithLp.toLp 2 y‖ ^ 2) ^ 2 - 2 * c * z), √(z ^ 2 + ‖WithLp.toLp 2 y‖ ^ 2), c]
    rw [Real.sq_sqrt (by positivity), norm3, norm3, EuclideanSpace.norm_sq_eq]
    simp [Matrix.vecHead, Matrix.vecTail]; /-> ⊢ F ![√((c - z) ^ 2 + y 0 ^ 2 + y 1 ^ 2), √(z ^ 2 + y 0 ^ 2 + y 1 ^ 2), c] = F ![√(c ^ 2 + (z ^ 2 + (y 0 ^ 2 + y 1 ^ 2)) - 2 * c * z), √(z ^ 2 + (y 0 ^ 2 + y 1 ^ 2)), c] -/ ring_nf
  --> ⊢ (∫⁻ (z : ℝ), K * ∫⁻ (b : ℝ), if |z| < b then ENNReal.ofReal b * G z b else 0) = …
  rw [lintegral_const_mul' _ _ hK, lintegral_lintegral_swap]
  swap
  --> ⊢ AEMeasurable (Function.uncurry fun a b => if |a| < b then ENNReal.ofReal b * G a b else 0) (volume.prod volume)
  · exact (Measurable.ite (measurableSet_lt (by fun_prop) (by fun_prop)) (by fun_prop) (by fun_prop)).aemeasurable
  --> ⊢ (K * ∫⁻ (y : ℝ) (x : ℝ), if |x| < y then ENNReal.ofReal y * G x y else 0) = …
  congr; ext b
  --> b : ℝ  ⊢ (∫⁻ (x : ℝ), if |x| < b then ENNReal.ofReal b * G x b else 0) = ∫⁻ (a : ℝ), …
  have := subst_side (b := b) hc fun a => .ofReal b * F ![a, b, c]
  --> this : ∫⁻ (z : ℝ) in {z | |z| < b}, ENNReal.ofReal b * F ![√(c ^ 2 + b ^ 2 - 2 * c * z), b, c] = ∫⁻ (a : ℝ) in {a | ![a, b, c] ∈ Tri}, ENNReal.ofReal (a / c) * (ENNReal.ofReal b * F ![a, b, c])
  rw [← lintegral_indicator (measurableSet_lt (by fun_prop) (by fun_prop)),
    ← lintegral_indicator (s := {a | ![a, b, c] ∈ Tri}) (mTri.preimage (f := fun a => ![a, b, c]) (by fun_prop))] at this
  --> this : ∫⁻ (a : ℝ), {a | |a| < b}.indicator (fun z => …) a = ∫⁻ (a : ℝ), {a | ![a, b, c] ∈ Tri}.indicator (fun a => …) a
  refine this.trans (lintegral_congr fun a => ?_)
  --> a : ℝ
  --> ⊢ {a | ![a, b, c] ∈ Tri}.indicator (fun a => ENNReal.ofReal (a / c) * (ENNReal.ofReal b * F ![a, b, c])) a = …
  by_cases h : ![a, b, c] ∈ Tri <;> simp [h, mul_left_comm]

lemma map_sides : ∃ K : ℝ≥0∞, K ≠ ⊤ ∧ K ≠ 0 ∧
    Measure.map sides volume = K • (volume.restrict Tri).withDensity fun r => .ofReal (vol r) := by
  obtain ⟨K, hK, bi⟩ := bipolar
  --> K : ℝ≥0∞;  hK : K ≠ ∞
  --> bi : ∀ (F : V → ℝ≥0∞), Measurable F → ∀ (x : Space), x ≠ 0 → ∫⁻ (y : Space), F (sides (x, y)) = K * ∫⁻ (b : ℝ) (a : ℝ), Tri.indicator (fun r => ENNReal.ofReal (r 1) * (ENNReal.ofReal (r 0 / r 2) * F r)) ![a, b, ‖x‖]
  obtain ⟨L, hL, rad⟩ := radial Space volume
  --> L : ℝ≥0∞;  hL : L ≠ ∞
  --> rad : ∀ (f : ℝ → ℝ≥0∞), Measurable f → ∫⁻ (x : Space), f ‖x‖ = L * ∫⁻ (y : ℝ) in Ioi 0, ENNReal.ofReal (y ^ (Module.finrank ℝ Space - 1)) * f y
  suffices h : Measure.map sides volume = (K * L) • (volume.restrict Tri).withDensity fun r => .ofReal (vol r) by
    --> h : Measure.map sides volume = (K * L) • (volume.restrict Tri).withDensity fun r => ENNReal.ofReal (vol r)
    refine ⟨_, mul_ne_top hK hL, fun h0 => ?_, h⟩
    --> h0 : K * L = 0  ⊢ False
    rw [h0, zero_smul, Measure.map_eq_zero_iff (by fun_prop)] at h
    --> h : volume = 0
    exact NeZero.ne _ h
  refine Measure.ext_of_lintegral _ fun F hF => ?_
  --> F : V → ℝ≥0∞;  hF : Measurable F  ⊢ ∫⁻ (a : V), F a ∂Measure.map sides volume = ∫⁻ (a : V), F a ∂…
  have hG : Measurable (Tri.indicator fun r => .ofReal (r 1) * (.ofReal (r 0 / r 2) * F r)) := .indicator (by fun_prop) mTri
  have hH : Measurable (Tri.indicator ((fun r => .ofReal (vol r)) * F)) := .indicator (by fun_prop) mTri
  rw [lintegral_map hF (by fun_prop), Measure.volume_eq_prod, lintegral_prod _ (by fun_prop),
    lintegral_congr_ae ((volume.ae_ne (0 : Space)).mono (bi F hF)), lintegral_const_mul' _ _ hK,
    rad (fun c => ∫⁻ b, ∫⁻ a, Tri.indicator (fun r => .ofReal (r 1) * (.ofReal (r 0 / r 2) * F r)) ![a, b, c]),
    lintegral_smul_measure, lintegral_withDensity_eq_lintegral_mul _ (by fun_prop) hF, ← lintegral_indicator mTri,
    lintegral_V _ hH, smul_eq_mul, mul_assoc, ← lintegral_indicator measurableSet_Ioi]
  swap
  --> ⊢ Measurable fun c => ∫⁻ (b : ℝ) (a : ℝ), Tri.indicator (fun r => ENNReal.ofReal (r 1) * (ENNReal.ofReal (r 0 / r 2) * F r)) ![a, b, c]
  · generalize (Tri.indicator fun r => ENNReal.ofReal (r 1) * (.ofReal (r 0 / r 2) * F r)) = G at hG; /-> G : V → ℝ≥0∞;  hG : Measurable G  ⊢ Measurable fun c => ∫⁻ (b : ℝ) (a : ℝ), G ![a, b, c] -/ fun_prop
  --> ⊢ K * (L * ∫⁻ (a : ℝ), (Ioi 0).indicator (fun y => ENNReal.ofReal (y ^ (Module.finrank ℝ Space - 1)) * ∫⁻ (b : ℝ) (a : ℝ), Tri.indicator (fun r => ENNReal.ofReal (r 1) * (ENNReal.ofReal (r 0 / r 2) * F r)) ![a, b, y]) a) = K * (L * ∫⁻ (a : ℝ) (b : ℝ) (c : ℝ), Tri.indicator ((fun r => ENNReal.ofReal (vol r)) * F) ![a, b, c])
  have sw (H : V → ℝ≥0∞) (hH : Measurable H) : ∫⁻ a, ∫⁻ b, ∫⁻ c, H ![a, b, c] = ∫⁻ c, ∫⁻ b, ∫⁻ a, H ![a, b, c] := by
    rw [lintegral_lintegral_swap (by fun_prop)]
    --> ⊢ ∫⁻ (y : ℝ) (x : ℝ) (c : ℝ), H ![x, y, c] = ∫⁻ (c : ℝ) (b : ℝ) (a : ℝ), H ![a, b, c]
    conv_rhs => rw [lintegral_lintegral_swap (by fun_prop)]
    --> ⊢ ∫⁻ (y : ℝ) (x : ℝ) (c : ℝ), H ![x, y, c] = ∫⁻ (y : ℝ) (x : ℝ) (a : ℝ), H ![a, y, x]
    congr; ext b; /-> b : ℝ  ⊢ ∫⁻ (x : ℝ) (c : ℝ), H ![x, b, c] = ∫⁻ (x : ℝ) (a : ℝ), H ![a, b, x] -/ exact lintegral_lintegral_swap (by fun_prop)
  rw [sw _ hH]
  --> ⊢ … = K * (L * ∫⁻ (c : ℝ) (b : ℝ) (a : ℝ), …)
  congr; ext c
  --> c : ℝ  ⊢ (Ioi 0).indicator … c = ∫⁻ (b : ℝ) (a : ℝ), …
  by_cases hc : c ∈ Ioi 0
  --> hc : c ∈ Ioi 0
  · simp only [indicator_of_mem hc, ← lintegral_const_mul' _ _ ofReal_ne_top]
    --> ⊢ ∫⁻ (a : ℝ) (a_1 : ℝ), ENNReal.ofReal (c ^ (Module.finrank ℝ Space - 1)) * Tri.indicator … ![a_1, a, c] = …
    congr; ext b; congr; ext a
    --> b a : ℝ  ⊢ … * Tri.indicator … ![a, b, c] = …
    by_cases h : ![a, b, c] ∈ Tri
    --> h : ![a, b, c] ∈ Tri
    · have hb : 0 < b := Tri.pos h 1
      have hc : 0 < c := hc
      simp [h, vol, ← mul_assoc]
      --> ⊢ ENNReal.ofReal (c ^ 2) * ENNReal.ofReal b * ENNReal.ofReal (a / c) * F ![a, b, c] = ENNReal.ofReal (a * b * c) * F ![a, b, c]
      rw [← ofReal_mul (by positivity), ← ofReal_mul (by positivity)]; congr 2; /-> ⊢ c ^ 2 * b * (a / c) = a * b * c -/ field_simp
    --> h : ![a, b, c] ∉ Tri
    · simp [h]
  --> hc : c ∉ Ioi 0
  · have (a b : ℝ) : ![a, b, c] ∉ Tri := fun h => hc (Tri.pos h 2)
    simp [this, indicator_of_notMem hc]

def KK : ℝ := map_sides.choose.toReal
lemma KK_pos : 0 < KK := toReal_pos map_sides.choose_spec.2.1 map_sides.choose_spec.1
lemma integral_sides {F G : V → ℝ} (hF : Measurable F) (h : ∀ r ∈ Tri, vol r * F r = G r) :
    ∫ x, F (sides x) = KK * ∫ r in Tri, G r := by
  rw [← integral_map (by fun_prop) hF.aestronglyMeasurable, map_sides.choose_spec.2.2, integral_smul_measure,
    integral_withDensity_eq_integral_toReal_smul (by fun_prop) (by simp)]
  --> ⊢ map_sides.choose.toReal • ∫ (x : V) in Tri, (ENNReal.ofReal (vol x)).toReal • F x ∂volume = KK * ∫ (r : V) in Tri, G r
  congr 1
  --> ⊢ ∫ (x : V) in Tri, (ENNReal.ofReal (vol x)).toReal • F x ∂volume = ∫ (r : V) in Tri, G r
  exact setIntegral_congr_fun mTri fun r hr => by simp [(vol_pos (Tri.pos hr)).le, h r hr]
lemma integrable_sides {F G : V → ℝ} (hF : Measurable F) (h : ∀ r ∈ Tri, vol r * F r = G r) :
    Integrable (fun x => F (sides x)) ↔ IntegrableOn G Tri := by
  refine (integrable_map_measure hF.aestronglyMeasurable (by fun_prop)).symm.trans ?_
  --> ⊢ Integrable F (Measure.map sides volume) ↔ IntegrableOn G Tri volume
  obtain ⟨K, a, b, c⟩ := map_sides
  --> K : ℝ≥0∞;  a : K ≠ ∞;  b : K ≠ 0
  --> c : Measure.map sides volume = K • (volume.restrict Tri).withDensity fun r => ENNReal.ofReal (vol r)
  rw [c, integrable_smul_measure b a, integrable_withDensity_iff_integrable_smul' (by fun_prop) (by simp)]
  --> ⊢ Integrable (fun x => (ENNReal.ofReal (vol x)).toReal • F x) (volume.restrict Tri) ↔ IntegrableOn G Tri volume
  exact integrableOn_congr_fun (fun r hr => by simp [(vol_pos (Tri.pos hr)).le, h r hr]) mTri
lemma ae_sides : ∀ᵐ x : E, sides x ∈ Tri := by
  refine ae_of_ae_map (p := (· ∈ Tri)) (by fun_prop) ?_
  --> ⊢ ∀ᵐ (y : V) ∂Measure.map sides volume, y ∈ Tri
  rw [map_sides.choose_spec.2.2]
  --> ⊢ ∀ᵐ (y : V) ∂map_sides.choose • (volume.restrict Tri).withDensity fun r => ENNReal.ofReal (vol r), y ∈ Tri
  exact Measure.ae_smul_measure ((withDensity_absolutelyContinuous _ _).ae_le (ae_restrict_mem mTri)) _

lemma norm_le_sides (x : E) : ‖x‖ ≤ ‖sides x‖ :=
  max_le (by simpa [sides] using norm_le_pi_norm (sides x) 2) (by simpa [sides] using norm_le_pi_norm (sides x) 1)
lemma compact_sides {f : V → ℝ} (h : HasCompactSupport f) : HasCompactSupport fun x => f (sides x) := by
  obtain ⟨R, hR⟩ := h.isCompact.isBounded.exists_norm_le
  --> R : ℝ;  hR : ∀ x ∈ tsupport f, ‖x‖ ≤ R
  refine .intro (isCompact_closedBall 0 R) fun x hx => image_eq_zero_of_notMem_tsupport fun h => hx ?_
  --> x : E;  hx : x ∉ Metric.closedBall 0 R;  h : sides x ∈ tsupport f  ⊢ x ∈ Metric.closedBall 0 R
  simpa using (norm_le_sides x).trans (hR _ h)
lemma integrable_yuk3 {F : E → ℝ} (h : Continuous F) (hc : HasCompactSupport F) : Integrable fun x => yuk3 (sides x) * F x := by
  have hK := hc.isCompact.image continuous_sides
  --> hK : IsCompact (sides '' tsupport F)
  have : Integrable fun x => (sides '' tsupport F).indicator yuk3 (sides x) := by
    rw [integrable_sides (G := (sides '' tsupport F).indicator pot) (measurable_yuk3.indicator hK.measurableSet)]
    --> ⊢ IntegrableOn ((sides '' tsupport F).indicator pot) Tri volume
    · exact ((continuous_pot.continuousOn.integrableOn_compact hK).integrable_indicator hK.measurableSet).integrableOn
    --> ⊢ ∀ r ∈ Tri, vol r * (sides '' tsupport F).indicator yuk3 r = (sides '' tsupport F).indicator pot r
    · intro r hr; unfold indicator; /-> r : V;  hr : r ∈ Tri  ⊢ (vol r * if r ∈ sides '' tsupport F then yuk3 r else 0) = if r ∈ sides '' tsupport F then pot r else 0 -/ split_ifs <;> simp [vol_yuk3 (Tri.pos hr)]
  obtain ⟨C, hC⟩ := h.bounded_above_of_compact_support hc
  --> C : ℝ;  hC : ∀ (x : E), ‖F x‖ ≤ C
  refine (this.mul_bdd h.aestronglyMeasurable (.of_forall hC)).congr (.of_forall fun x => ?_)
  --> x : E
  --> ⊢ (fun x => (sides '' tsupport F).indicator yuk3 (sides x) * F x) x = (fun x => yuk3 (sides x) * F x) x
  by_cases hx : x ∈ tsupport F
  --> hx : x ∈ tsupport F
  · simp only [indicator_of_mem (mem_image_of_mem sides hx)]
  --> hx : x ∉ tsupport F
  · simp [image_eq_zero_of_notMem_tsupport hx]

lemma hasFDerivAt_norm3 {v : Space} (h : 0 < ‖v‖) : HasFDerivAt (fun v : Space => ‖v‖) (‖v‖⁻¹ • innerSL ℝ v) v := by
  have := (hasStrictFDerivAt_norm_sq v).hasFDerivAt.sqrt (by positivity)
  --> this : HasFDerivAt (fun y => √(‖y‖ ^ 2)) ((1 / (2 * √(‖v‖ ^ 2))) • 2 • (innerSL ℝ) v) v
  simp only [Real.sqrt_sq (norm_nonneg _)] at this
  --> this : HasFDerivAt (fun y => ‖y‖) ((1 / (2 * ‖v‖)) • 2 • (innerSL ℝ) v) v
  refine this.congr_fderiv ?_
  --> ⊢ (1 / (2 * ‖v‖)) • 2 • (innerSL ℝ) v = ‖v‖⁻¹ • (innerSL ℝ) v
  ext; simp; /-> ⊢ ‖v‖⁻¹ * 2⁻¹ * (2 * inner ℝ v x✝) = ‖v‖⁻¹ * inner ℝ v x✝ -/ field_simp
lemma smooth_sides {x : E} (h : sides x ∈ Pos) {n} : ContDiffAt ℝ n sides x := by
  obtain ⟨a, b, c⟩ := all3.1 h
  --> a : 0 < sides x 0;  b : 0 < sides x 1;  c : 0 < sides x 2
  exact contDiffAt_pi.2 (all3.2 ⟨(contDiffAt_fst.sub contDiffAt_snd).norm ℝ (norm_pos_iff.1 a),
    contDiffAt_snd.norm ℝ (norm_pos_iff.1 b), contDiffAt_fst.norm ℝ (norm_pos_iff.1 c)⟩)
lemma kin6_sides (w : V) {f : V → ℝ} {x : E} (h : sides x ∈ Pos) (hf : DifferentiableAt ℝ f (sides x)) :
    kin6 w (fderiv ℝ (fun x => f (sides x)) x) = kin w (sides x) (grad f (sides x)) (grad f (sides x)) / vol (sides x) := by
  have a : 0 < ‖x.1 - x.2‖ := h 0
  have b : 0 < ‖x.2‖ := h 1
  have c : 0 < ‖x.1‖ := h 2
  have d := (smooth_sides h (n := 1)).differentiableAt one_ne_zero
  --> d : DifferentiableAt ℝ sides x
  have e := hasFDerivAt_pi'.1 d.hasFDerivAt
  --> e : ∀ (i : Fin 3), HasFDerivAt (fun x => sides x i) (ContinuousLinearMap.proj i ∘SL fderiv ℝ sides x) x
  have d0 := (hasFDerivAt_norm3 a).comp (f := fun x : E => x.1 - x.2) x (hasFDerivAt_fst.sub hasFDerivAt_snd)
  --> d0 : HasFDerivAt ((fun v => ‖v‖) ∘ fun x => x.1 - x.2) ((‖x.1 - x.2‖⁻¹ • (innerSL ℝ) (x.1 - x.2)) ∘SL (ContinuousLinearMap.fst ℝ Space Space - ContinuousLinearMap.snd ℝ Space Space)) x
  have e0 := DFunLike.congr_fun ((e 0).unique d0)
  --> e0 : ∀ (x_1 : E), (ContinuousLinearMap.proj 0 ∘SL fderiv ℝ sides x) x_1 = ((‖x.1 - x.2‖⁻¹ • (innerSL ℝ) (x.1 - x.2)) ∘SL (ContinuousLinearMap.fst ℝ Space Space - ContinuousLinearMap.snd ℝ Space Space)) x_1
  have e1 := DFunLike.congr_fun ((e 1).unique ((hasFDerivAt_norm3 b).comp x hasFDerivAt_snd))
  --> e1 : ∀ (x_1 : E), (ContinuousLinearMap.proj 1 ∘SL fderiv ℝ sides x) x_1 = ((‖x.2‖⁻¹ • (innerSL ℝ) x.2) ∘SL ContinuousLinearMap.snd ℝ Space Space) x_1
  have e2 := DFunLike.congr_fun ((e 2).unique ((hasFDerivAt_norm3 c).comp x hasFDerivAt_fst))
  --> e2 : ∀ (x_1 : E), (ContinuousLinearMap.proj 2 ∘SL fderiv ℝ sides x) x_1 = ((‖x.1‖⁻¹ • (innerSL ℝ) x.1) ∘SL ContinuousLinearMap.fst ℝ Space Space) x_1
  simp only [ContinuousLinearMap.comp_apply, ContinuousLinearMap.proj_apply] at e0 e1 e2
  --> e0 : ∀ (x_1 : E), (fderiv ℝ sides x) x_1 0 = … (… x_1)
  --> e1 : ∀ (x_1 : E), (fderiv ℝ sides x) x_1 1 = (‖x.2‖⁻¹ • (innerSL ℝ) x.2) ((ContinuousLinearMap.snd ℝ Space Space) x_1)
  --> e2 : ∀ (x_1 : E), (fderiv ℝ sides x) x_1 2 = (‖x.1‖⁻¹ • (innerSL ℝ) x.1) ((ContinuousLinearMap.fst ℝ Space Space) x_1)
  have sq (u v : Space) (p q : ℝ) (l : Space → ℝ) (hl : ∀ z, l z = p * inner ℝ u z + q * inner ℝ v z) :
      sq3 l = p ^ 2 * ‖u‖ ^ 2 + q ^ 2 * ‖v‖ ^ 2 + p * q * (‖u‖ ^ 2 + ‖v‖ ^ 2 - ‖u - v‖ ^ 2) := by
    simp [sq3, hl, EuclideanSpace.norm_sq_eq, Fin.sum_univ_three, EuclideanSpace.inner_single_right]; /-> ⊢ (p * u.ofLp 0 + q * v.ofLp 0) ^ 2 + (p * u.ofLp 1 + q * v.ofLp 1) ^ 2 + (p * u.ofLp 2 + q * v.ofLp 2) ^ 2 = p ^ 2 * (u.ofLp 0 ^ 2 + u.ofLp 1 ^ 2 + u.ofLp 2 ^ 2) + q ^ 2 * (v.ofLp 0 ^ 2 + v.ofLp 1 ^ 2 + v.ofLp 2 ^ 2) + p * q * (u.ofLp 0 ^ 2 + u.ofLp 1 ^ 2 + u.ofLp 2 ^ 2 + (v.ofLp 0 ^ 2 + v.ofLp 1 ^ 2 + v.ofLp 2 ^ 2) - ((u.ofLp 0 - v.ofLp 0) ^ 2 + (u.ofLp 1 - v.ofLp 1) ^ 2 + (u.ofLp 2 - v.ofLp 2) ^ 2)) -/ ring
  rw [fderiv_comp' x hf d]
  --> ⊢ kin6 w (fderiv ℝ f (sides x) ∘SL fderiv ℝ sides x) = …
  simp only [kin6, ContinuousLinearMap.comp_apply, fderiv_grad, e0, e1, e2]
  generalize grad f (sides x) = p
  --> p : V  ⊢ (long)
  rw [sq x.1 x.2 (p 2 / ‖x.1‖) (p 1 / ‖x.2‖), sq x.1 (x.1 - x.2) (p 2 / ‖x.1‖) (p 0 / ‖x.1 - x.2‖),
    sq x.2 (x.2 - x.1) (p 1 / ‖x.2‖) (p 0 / ‖x.1 - x.2‖)]
  · simp [kin, vol, sides, norm_sub_rev x.2 x.1]; field_simp; ring
  --> ⊢ ∀ (z : Space), p 0 * (‖x.1 - x.2‖⁻¹ • (innerSL ℝ) (x.1 - x.2)) ((ContinuousLinearMap.fst ℝ Space Space - ContinuousLinearMap.snd ℝ Space Space) (0, z)) + p 1 * (‖x.2‖⁻¹ • (innerSL ℝ) x.2) ((ContinuousLinearMap.snd ℝ Space Space) (0, z)) + p 2 * (‖x.1‖⁻¹ • (innerSL ℝ) x.1) ((ContinuousLinearMap.fst ℝ Space Space) (0, z)) = p 1 / ‖x.2‖ * inner ℝ x.2 z + p 0 / ‖x.1 - x.2‖ * inner ℝ (x.2 - x.1) z
  all_goals intro z; simp [inner_sub_left]; ring

lemma Test.lift {f : V → ℝ} (h : Test f) : ContDiff ℝ (⊤ : ℕ∞) fun x => f (sides x) := by
  refine contDiff_iff_contDiffAt.2 fun x => ?_
  --> x : E  ⊢ ContDiffAt ℝ (↑⊤) (fun x => f (sides x)) x
  by_cases hx : sides x ∈ tsupport f
  --> hx : sides x ∈ tsupport f
  · exact h.smooth.contDiffAt.comp x (smooth_sides (h.pos hx))
  --> hx : sides x ∉ tsupport f
  · exact (contDiffAt_const (c := 0)).congr_of_eventuallyEq
      (continuous_sides.continuousAt.eventually (notMem_tsupport_iff_eventuallyEq.1 hx))
lemma Test.kinetic {f : V → ℝ} (h : Test f) (w : V) : ∫ x, kin6 w (fderiv ℝ (fun x => f (sides x)) x) = KK * TT w f f := by
  rw [integral_congr_ae (ae_sides.mono fun x hx => kin6_sides w (Tri.pos hx) (h.c1.differentiable one_ne_zero _))]
  --> ⊢ ∫ (a : E), kin w (sides a) (grad f (sides a)) (grad f (sides a)) / vol (sides a) = KK * TT w f f
  exact integral_sides (F := fun r => kin w r (grad f r) (grad f r) / vol r) (by unfold kin; fun_prop)
    fun r hr => mul_div_cancel₀ _ (vol_pos (Tri.pos hr)).ne'
lemma Claim6.test {w : V} {g : ℝ} (H : Claim6 w g) {f : V → ℝ} (h : Test f) : g * PP pot f f ≤ TT w f f := by
  have := H _ h.lift (compact_sides h.compact)
  --> this : g * ∫ (x : E), yuk3 (sides x) * f (sides x) ^ 2 ≤ ∫ (x : E), kin6 w (fderiv ℝ (fun x => f (sides x)) x)
  have c := h.smooth.continuous
  --> c : Continuous f
  rw [h.kinetic, integral_sides (F := fun r => yuk3 r * f r ^ 2) (G := fun r => pot r * (f r * f r)) (by fun_prop)
    (fun r hr => by rw [← vol_yuk3 (Tri.pos hr)]; ring), mul_left_comm] at this
  --> this : KK * (g * ∫ (r : V) in Tri, pot r * (f r * f r)) ≤ KK * TT w f f
  exact le_of_mul_le_mul_left this KK_pos
end Y
end
/-! # Putting back the centre of mass and any other particles -/
noncomputable section
namespace Y
open MeasureTheory Set Filter Topology

section slices
variable {X F : Type} [NormedAddCommGroup X] [NormedSpace ℝ X] [FiniteDimensional ℝ X] [MeasurableSpace X] [BorelSpace X]
  [NormedAddCommGroup F] [NormedSpace ℝ F] [FiniteDimensional ℝ F] [MeasurableSpace F] [BorelSpace F]
  (μ : Measure X) [μ.IsAddHaarMeasure] (ν : Measure F) [ν.IsAddHaarMeasure]
omit [FiniteDimensional ℝ F] in
lemma transport (e : F ≃L[ℝ] X) : ∃ c : ℝ, 0 < c ∧ ∀ f : X → ℝ, ∫ x, f x ∂μ = c * ∫ y, f (e y) ∂ν ∧ (Integrable f μ ↔ Integrable (fun y => f (e y)) ν) := by
  have := e.isAddHaarMeasure_map ν
  --> this : (Measure.map (⇑e) ν).IsAddHaarMeasure
  have h := Measure.isAddLeftInvariant_eq_smul μ (ν.map e)
  --> h : μ = μ.addHaarScalarFactor (Measure.map (⇑e) ν) • Measure.map (⇑e) ν
  have p := Measure.addHaarScalarFactor_pos_of_isAddHaarMeasure μ (ν.map e)
  --> p : 0 < μ.addHaarScalarFactor (Measure.map (⇑e) ν)
  generalize μ.addHaarScalarFactor (ν.map e) = c at h p
  --> c : NNReal;  h : μ = c • Measure.map (⇑e) ν;  p : 0 < c
  have m : MeasurableEmbedding e := e.toHomeomorph.measurableEmbedding
  refine ⟨c, p, fun f => ⟨by rw [h, integral_smul_nnreal_measure, m.integral_map]; rfl, ?_⟩⟩
  --> f : X → ℝ  ⊢ Integrable f μ ↔ Integrable (fun y => f (e y)) ν
  rw [h]; /-> ⊢ Integrable f (c • Measure.map (⇑e) ν) ↔ Integrable (fun y => f (e y)) ν -/ exact (integrable_smul_measure (c := c) (by simpa using p.ne') (by simp)).trans m.integrable_map_iff

/-- An inequality holds on `X` if it holds on every slice `x + S F`. -/
lemma slices (L : X →L[ℝ] F) (S : F →L[ℝ] X) (LS : ∀ y, L (S y) = y) {W : F → ℝ} {K : (F →L[ℝ] ℝ) → ℝ} (cK : Continuous K) (K0 : K 0 = 0)
    (hW : ∀ f : F → ℝ, Continuous f → HasCompactSupport f → Integrable (fun y => W y * f y) ν)
    {ψ : X → ℝ} (s : ContDiff ℝ (⊤ : ℕ∞) ψ) (hc : HasCompactSupport ψ) : Integrable (fun x => W (L x) * ψ x ^ 2) μ ∧ ∀ (g : ℝ) (B : X → ℝ),
    (∀ f : F → ℝ, ContDiff ℝ (⊤ : ℕ∞) f → HasCompactSupport f → g * ∫ y, W y * f y ^ 2 ∂ν ≤ ∫ y, K (fderiv ℝ f y) ∂ν) →
    Integrable B μ → (∀ x, K ((fderiv ℝ ψ x).comp S) ≤ B x) → g * ∫ x, W (L x) * ψ x ^ 2 ∂μ ≤ ∫ x, B x ∂μ := by
  have cψ := s.continuous; have c' := s.continuous_fderiv (by simp)
  --> cψ : Continuous[PseudoMetricSpace.toUniformSpace.toTopologicalSpace, _] ψ
  --> c' : Continuous[PseudoMetricSpace.toUniformSpace.toTopologicalSpace, _] (fderiv ℝ ψ)
  let e := (ContinuousLinearEquiv.equivOfRightInverse L S LS).symm
  have he (z) : e z = S z.1 + z.2 := rfl
  have Le (z) : L (e z) = z.1 := by simp [he, LS]
  obtain ⟨c, c0, T⟩ := transport μ (ν.prod .addHaar) e
  --> c : ℝ;  c0 : 0 < c
  --> T : ∀ (f : X → ℝ), ∫ (x : X), f x ∂μ = c * ∫ (y : F × ↥(↑L).ker), f (e y) ∂ν.prod Measure.addHaar ∧ (Integrable f μ ↔ Integrable (fun y => f (e y)) (ν.prod Measure.addHaar))
  have i1 : Integrable (fun x => W (L x) * ψ x ^ 2) μ := by
    rw [(T _).2]; simp only [Le]
    --> ⊢ Integrable (fun y => W y.1 * ψ (e y) ^ 2) (ν.prod Measure.addHaar)
    have k := (hc.comp_homeomorph e.toHomeomorph).isCompact
    --> k : IsCompact (tsupport (ψ ∘ ⇑e.toHomeomorph))
    obtain ⟨a, a1, -, a2, -⟩ := exists_continuous_one_zero_of_isCompact (k.image continuous_fst) isClosed_empty (by simp)
    --> a : C(F, ℝ);  a1 : EqOn (⇑a) 1 (Prod.fst '' tsupport (ψ ∘ ⇑e.toHomeomorph))
    --> a2 : HasCompactSupport ⇑a
    obtain ⟨b, b1, -, b2, -⟩ := exists_continuous_one_zero_of_isCompact (k.image continuous_snd) isClosed_empty (by simp)
    --> b : C(↥(↑L).ker, ℝ);  b1 : EqOn (⇑b) 1 (Prod.snd '' tsupport (ψ ∘ ⇑e.toHomeomorph))
    --> b2 : HasCompactSupport ⇑b
    obtain ⟨C, hC⟩ := (cψ.mul cψ).bounded_above_of_compact_support hc.mul_left
    --> C : ℝ;  hC : ∀ (x : X), ‖(ψ * ψ) x‖ ≤ C
    refine (((hW a a.continuous a2).mul_prod (b.continuous.integrable_of_hasCompactSupport (μ := .addHaar) b2)).mul_bdd
      ((cψ.mul cψ).comp e.continuous).aestronglyMeasurable (.of_forall fun _ => hC _)).congr (.of_forall fun z => ?_)
    --> z : F × ↥(↑L).ker
    --> ⊢ (fun x => W x.1 * a x.1 * b x.2 * ((ψ * ψ) ∘ ⇑e) x) z = (fun y => W y.1 * ψ (e y) ^ 2) z
    by_cases h : ψ (e z) = 0; /-> h : ψ (e z) = 0 -/ · simp [h]
    --> h : ¬ψ (e z) = 0
    have : z ∈ tsupport (ψ ∘ e.toHomeomorph) := subset_tsupport _ h
    simp [a1 (mem_image_of_mem _ this), b1 (mem_image_of_mem _ this), sq]
  have i2 : Integrable (fun x => K ((fderiv ℝ ψ x).comp S)) μ := integrable_of hc (by fun_prop) fun x hx => by simp [fderiv_of_notMem_tsupport ℝ hx, K0]
  refine ⟨i1, fun g B H iB le => le_trans ?_ (integral_mono i2 iB le)⟩
  --> g : ℝ;  B : X → ℝ
  --> H : ∀ (f : F → ℝ), ContDiff ℝ (↑⊤) f → HasCompactSupport f → g * ∫ (y : F), W y * f y ^ 2 ∂ν ≤ ∫ (y : F), K (fderiv ℝ f y) ∂ν
  --> iB : Integrable B μ;  le : ∀ (x : X), K (fderiv ℝ ψ x ∘SL S) ≤ B x
  --> ⊢ g * ∫ (x : X), W (L x) * ψ x ^ 2 ∂μ ≤ ∫ (x : X), K (fderiv ℝ ψ x ∘SL S) ∂μ
  rw [(T _).2] at i1 i2
  --> i1 : Integrable (fun y => W (L (e y)) * ψ (e y) ^ 2) (ν.prod Measure.addHaar)
  --> i2 : Integrable (fun y => K (fderiv ℝ ψ (e y) ∘SL S)) (ν.prod Measure.addHaar)
  rw [(T _).1, (T _).1, mul_left_comm, integral_prod_symm _ i1, integral_prod_symm _ i2, ← integral_const_mul]
  --> ⊢ c * ∫ (a : ↥(↑L).ker), g * ∫ (x : F), W (L (e (x, a))) * ψ (e (x, a)) ^ 2 ∂ν ∂Measure.addHaar ≤ c * ∫ (y : ↥(↑L).ker), ∫ (x : F), K (fderiv ℝ ψ (e (x, y)) ∘SL S) ∂ν ∂Measure.addHaar
  refine mul_le_mul_of_nonneg_left (integral_mono (i1.integral_prod_right.const_mul g) i2.integral_prod_right fun x => ?_) c0.le
  --> x : ↥(↑L).ker
  --> ⊢ g * ∫ (x_1 : F), W (L (e (x_1, x))) * ψ (e (x_1, x)) ^ 2 ∂ν ≤ ∫ (x_1 : F), K (fderiv ℝ ψ (e (x_1, x)) ∘SL S) ∂ν
  have := H (fun y => ψ (S y + x)) (by fun_prop) (.intro (hc.isCompact.image L.continuous) fun y hy => image_eq_zero_of_notMem_tsupport fun h => hy ⟨_, h, Le (y, x)⟩)
  --> this : g * ∫ (y : F), W y * ψ (S y + ↑x) ^ 2 ∂ν ≤ ∫ (y : F), K (fderiv ℝ (fun y => ψ (S y + ↑x)) y) ∂ν
  have d (y : F) : fderiv ℝ (fun y => ψ (S y + x)) y = (fderiv ℝ ψ (S y + x)).comp S :=
    ((s.differentiable (by simp) _).hasFDerivAt.comp y (S.hasFDerivAt.add_const (x : X))).fderiv
  simp only [Le]; /-> ⊢ g * ∫ (x_1 : F), W x_1 * ψ (e (x_1, x)) ^ 2 ∂ν ≤ ∫ (x_1 : F), K (fderiv ℝ ψ (e (x_1, x)) ∘SL S) ∂ν -/ simpa only [d, he] using this
end slices

lemma integrable_yuk (f : Space → ℝ) (c : Continuous f) (hc : HasCompactSupport f) : Integrable fun v => yuk ‖v‖ * f v :=
  (locallyIntegrable_of_norm_le_rpow (μ := volume) (f := fun v : Space => yuk ‖v‖) (C := 1) (α := 1) (by simp) (by simp)
    (.of_forall fun v => by simp [yuk, Real.rpow_neg]; rw [← one_div]; gcongr; simp) (Measurable.aestronglyMeasurable (by fun_prop))).integrable_smul_right_of_hasCompactSupport c hc

variable {N : ℕ} {ψ : (Fin N → Space) → ℝ}
def at' (i : Fin N) : (Fin N → Space) →L[ℝ] Space := .proj i
def move (i : Fin N) : Space →L[ℝ] Fin N → Space := .single ℝ (fun _ => Space) i
def kinOf (ψ : (Fin N → Space) → ℝ) (i : Fin N) (x : Fin N → Space) : ℝ := sq3 fun v => fderiv ℝ ψ x (move i v)
def Kin (ψ : (Fin N → Space) → ℝ) (i : Fin N) : ℝ := ∫ x, kinOf ψ i x
def Pot (ψ : (Fin N → Space) → ℝ) (i j : Fin N) : ℝ := ∫ x, yuk ‖x i - x j‖ * ψ x ^ 2
lemma Kin_nonneg (ψ : (Fin N → Space) → ℝ) (i : Fin N) : 0 ≤ Kin ψ i := by unfold Kin kinOf sq3; /-> ⊢ 0 ≤ ∫ (x : Fin N → Space), ∑ k, (fun v => (fderiv ℝ ψ x) ((move i) v)) (EuclideanSpace.single k 1) ^ 2 -/ positivity
lemma Pot_nonneg (ψ : (Fin N → Space) → ℝ) (i j : Fin N) : 0 ≤ Pot ψ i j := by unfold Pot yuk; /-> ⊢ 0 ≤ ∫ (x : Fin N → Space), Real.exp (-‖x i - x j‖) / ‖x i - x j‖ * ψ x ^ 2 -/ positivity
lemma at_move (i j : Fin N) (v : Space) : at' i (move j v) = if i = j then v else 0 := Pi.single_apply _ _ _
lemma kinOf_int (s : ContDiff ℝ (⊤ : ℕ∞) ψ) (hc : HasCompactSupport ψ) (i : Fin N) : Integrable (kinOf ψ i) :=
  integrable_of hc (by have := s.continuous_fderiv (by simp); unfold kinOf sq3; fun_prop) fun x hx => by simp [kinOf, sq3, fderiv_of_notMem_tsupport ℝ hx]
lemma energy_eq (s : ContDiff ℝ (⊤ : ℕ∞) ψ) (hc : HasCompactSupport ψ) (mass : Fin N → ℝ) (g : ℝ) :
    ∫ x, (kinetic mass ψ x + pairSum (fun r => -g * Real.exp (-r) / r) x * ψ x ^ 2) = ∑ i, (Kin ψ i / (2 * mass i) - g * ∑ j, if j < i then Pot ψ i j else 0) := by
  have p (i j : Fin N) (h : j ∈ Finset.Iio i) : Integrable fun x : Fin N → Space => yuk ‖x i - x j‖ * ψ x ^ 2 :=
    (slices volume volume (at' i - at' j) (move i) (by simp [at_move, (Finset.mem_Iio.1 h).ne]) (K := 0) continuous_zero rfl integrable_yuk s hc).1
  have q (i : Fin N) := (integrable_finsetSum _ (p i)).const_mul g
  --> q : ∀ (i : Fin N), Integrable (fun x => g * ∑ i_1 < i, yuk ‖x i - x i_1‖ * ψ x ^ 2) volume
  have k (i : Fin N) := (kinOf_int s hc i).div_const (2 * mass i)
  --> k : ∀ (i : Fin N), Integrable (fun x => kinOf ψ i x / (2 * mass i)) volume
  simp only [← Finset.sum_filter, Finset.filter_gt_eq_Iio, Kin, Pot, ← integral_finsetSum _ (p _), ← integral_const_mul, ← integral_div, ← integral_sub (k _) (q _)]
  --> ⊢ … = ∑ x, ∫ (a : Fin N → Space), kinOf ψ x a / (2 * mass x) - g * ∑ i < x, yuk ‖a x - a i‖ * ψ a ^ 2
  rw [← integral_finsetSum _ fun i _ => by exact (k i).sub (q i)]
  --> ⊢ … = ∫ (a : Fin N → Space), ∑ i, (kinOf ψ i a / (2 * mass i) - g * ∑ i_1 < i, yuk ‖a i - a i_1‖ * ψ a ^ 2)
  congr; ext x
  --> x : Fin N → Space
  --> ⊢ … = ∑ i, (kinOf ψ i x / (2 * mass i) - g * ∑ i_1 < i, yuk ‖x i - x i_1‖ * ψ x ^ 2)
  simp only [kinetic, pairSum, kinOf, sq3, Finset.sum_div, Finset.sum_mul, Finset.mul_sum, sub_eq_add_neg _ (Finset.sum _ _), Finset.sum_add_distrib, ← Finset.sum_neg_distrib]
  --> ⊢ ∑ i, ∑ k, (fderiv ℝ ψ x) (Pi.single i (EuclideanSpace.single k 1)) ^ 2 / (2 * mass i) + ∑ x_1, ∑ i < x_1, -g * Real.exp (-‖x x_1 - x i‖) / ‖x x_1 - x i‖ * ψ x ^ 2 = ∑ x_1, ∑ i, (fderiv ℝ ψ x) ((move x_1) (EuclideanSpace.single i 1)) ^ 2 / (2 * mass x_1) + ∑ x_1, ∑ x_2 < x_1, -(g * (yuk ‖x x_1 - x x_2‖ * ψ x ^ 2))
  refine congrArg₂ (· + ·) rfl (Finset.sum_congr rfl fun _ _ => Finset.sum_congr rfl fun _ _ => ?_)
  --> x✝³ : Fin N;  x✝² : x✝³ ∈ Finset.univ;  x✝¹ : Fin N;  x✝ : x✝¹ ∈ Finset.Iio x✝³
  --> ⊢ -g * Real.exp (-‖x x✝³ - x x✝¹‖) / ‖x x✝³ - x x✝¹‖ * ψ x ^ 2 = -(g * (yuk ‖x x✝³ - x x✝¹‖ * ψ x ^ 2))
  unfold yuk; /-> ⊢ … = -(g * (Real.exp (-‖x x✝³ - x x✝¹‖) / ‖x x✝³ - x x✝¹‖ * ψ x ^ 2)) -/ ring

lemma triple {a b g : ℝ} (H : Claim6 ![a, b, b] g) (a0 : 0 < a) (b0 : 0 < b) (s : ContDiff ℝ (⊤ : ℕ∞) ψ) (hc : HasCompactSupport ψ) (i j k : Fin N) (h : i < j ∧ j < k) :
    g * (Pot ψ k j + Pot ψ k i + Pot ψ j i) ≤ a * Kin ψ i + b * Kin ψ j + b * Kin ψ k := by
  obtain ⟨ij, jk⟩ := h
  --> ij : i < j;  jk : j < k
  have ik := ij.trans jk
  --> ik : i < k
  have p {i j : Fin N} (h : j < i) : Integrable fun x : Fin N → Space => yuk ‖x i - x j‖ * ψ x ^ 2 :=
    (slices volume volume (at' i - at' j) (move i) (by simp [at_move, h.ne]) (K := 0) continuous_zero rfl integrable_yuk s hc).1
  have q (i : Fin N) (c : ℝ) := (kinOf_int s hc i).const_mul c
  --> q : ∀ (i : Fin N) (c : ℝ), Integrable (fun x => c * kinOf ψ i x) volume
  have := (slices volume volume ((at' j - at' i).prod (at' k - at' i))
    ((move j).coprod (move k) - (a / (2 * a + b)) • (move i + move j + move k).comp (.fst ℝ _ _ + .snd ℝ _ _))
    (by simp [at_move, ij.ne, jk.ne, ik.ne, ij.ne', jk.ne', ik.ne', -smul_add]) (continuous_kin6 ![a, b, b]) (by simp [kin6, sq3]) (fun _ => integrable_yuk3) s hc).2 g _ H
    (((q i a).add (q j b)).add (q k b)) fun x => by
      --> x : Fin N → Space
      --> ⊢ kin6 ![a, b, b] (fderiv ℝ ψ x ∘SL ((move j).coprod (move k) - (a / (2 * a + b)) • (move i + move j + move k) ∘SL (ContinuousLinearMap.fst ℝ Space Space + ContinuousLinearMap.snd ℝ Space Space))) ≤ (((fun x => a * kinOf ψ i x) + fun x => b * kinOf ψ j x) + fun x => b * kinOf ψ k x) x
      simp only [Pi.add_apply, kin6, kinOf, sq3, Finset.mul_sum, ← Finset.sum_add_distrib]
      refine Finset.sum_le_sum fun l _ => ?_
      --> l : Fin 3;  x✝ : l ∈ Finset.univ  ⊢ (long)
      generalize EuclideanSpace.single l (1 : ℝ) = v
      --> v : EuclideanSpace ℝ (Fin 3)  ⊢ (long)
      simp
      generalize fderiv ℝ ψ x (move i v) = x0; generalize fderiv ℝ ψ x (move j v) = x1; generalize fderiv ℝ ψ x (move k v) = x2
      --> x0 x1 x2 : ℝ
      --> ⊢ a * (x1 + x2 - (a / (2 * a + b) * x0 + a / (2 * a + b) * x1 + a / (2 * a + b) * x2 + (a / (2 * a + b) * x0 + a / (2 * a + b) * x1 + a / (2 * a + b) * x2))) ^ 2 + b * (x1 - (a / (2 * a + b) * x0 + a / (2 * a + b) * x1 + a / (2 * a + b) * x2)) ^ 2 + b * (x2 - (a / (2 * a + b) * x0 + a / (2 * a + b) * x1 + a / (2 * a + b) * x2)) ^ 2 ≤ a * x0 ^ 2 + b * x1 ^ 2 + b * x2 ^ 2
      refine (le_add_of_nonneg_right (show 0 ≤ a * b / (2 * a + b) * (x0 + x1 + x2) ^ 2 by positivity)).trans_eq ?_
      --> ⊢ … + a * b / (2 * a + b) * (x0 + x1 + x2) ^ 2 = …
      field_simp; /-> ⊢ a * ((x1 + x2) * (a * 2 + b) - a * (x0 + x1 + x2) * (1 + 1)) ^ 2 + b * (x1 * (a * 2 + b) - a * (x0 + x1 + x2)) ^ 2 + b * (x2 * (a * 2 + b) - a * (x0 + x1 + x2)) ^ 2 + a * b * (a * 2 + b) * (x0 + x1 + x2) ^ 2 = (a * 2 + b) ^ 2 * (a * x0 ^ 2 + x1 ^ 2 * b + x2 ^ 2 * b) -/ ring
  --> this : g * ∫ (x : Fin N → Space), yuk3 (sides (((at' j - at' i).prod (at' k - at' i)) x)) * ψ x ^ 2 ≤ ∫ (x : Fin N → Space), (((fun x => a * kinOf ψ i x) + fun x => b * kinOf ψ j x) + fun x => b * kinOf ψ k x) x
  rw [integral_add' ((q i a).add (q j b)) (q k b), integral_add' (q i a) (q j b)] at this
  --> this : … ≤ ((∫ (a_1 : Fin N → Space), a * kinOf ψ i a_1) + ∫ (a : Fin N → Space), b * kinOf ψ j a) + ∫ (a : Fin N → Space), b * kinOf ψ k a
  simp only [integral_const_mul] at this
  --> this : … ≤ ((a * ∫ (a : Fin N → Space), kinOf ψ i a) + b * ∫ (a : Fin N → Space), kinOf ψ j a) + b * ∫ (a : Fin N → Space), kinOf ψ k a
  refine le_of_eq_of_le ?_ this
  --> ⊢ … = g * ∫ (x : Fin N → Space), yuk3 (sides (((at' j - at' i).prod (at' k - at' i)) x)) * ψ x ^ 2
  simp only [Pot]
  --> ⊢ g * (((∫ (x : Fin N → Space), yuk ‖x k - x j‖ * ψ x ^ 2) + ∫ (x : Fin N → Space), yuk ‖x k - x i‖ * ψ x ^ 2) + ∫ (x : Fin N → Space), yuk ‖x j - x i‖ * ψ x ^ 2) = …
  rw [← integral_add' (p jk) (p ik), ← integral_add' ((p jk).add (p ik)) (p ij)]
  --> ⊢ g * ∫ (a : Fin N → Space), (((fun x => yuk ‖x k - x j‖ * ψ x ^ 2) + fun x => yuk ‖x k - x i‖ * ψ x ^ 2) + fun x => yuk ‖x j - x i‖ * ψ x ^ 2) a = …
  congr; ext x; simp [yuk3, sides, at', norm_sub_rev (x j) (x k)]; /-> x : Fin N → Space  ⊢ yuk ‖x k - x j‖ * ψ x ^ 2 + yuk ‖x k - x i‖ * ψ x ^ 2 + yuk ‖x j - x i‖ * ψ x ^ 2 = (yuk ‖x k - x j‖ + yuk ‖x k - x i‖ + yuk ‖x j - x i‖) * ψ x ^ 2 -/ ring

/-- Spreading out the centre of mass costs as little energy as we like. -/
theorem claim6_of {m g : ℝ} (m0 : 0 < m) (H : EnergyAtLeast 3 (fun i => if i.val = 0 then m else 1) (pairSum fun r => -g * Real.exp (-r) / r) 0) :
    Claim6 ![1 / (2 * m), 1 / 2, 1 / 2] g := by
  intro f s hc
  --> f : E → ℝ;  s : ContDiff ℝ (↑⊤) f;  hc : HasCompactSupport f
  --> ⊢ g * ∫ (x : E), yuk3 (sides x) * f x ^ 2 ≤ ∫ (x : E), kin6 ![1 / (2 * m), 1 / 2, 1 / 2] (fderiv ℝ f x)
  let β : ContDiffBump (0 : Space) := ⟨1, 2, one_pos, one_lt_two⟩
  have sβ : ContDiff ℝ (⊤ : ℕ∞) β := β.contDiff
  have cf := s.continuous; have cβ := sβ.continuous; have dβ := sβ.continuous_fderiv (by simp)
  --> cf : Continuous f;  cβ : Continuous ↑β;  dβ : Continuous (fderiv ℝ ↑β)
  have i1 : Integrable fun y => kin6 ![1 / (2 * m), 1 / 2, 1 / 2] (fderiv ℝ f y) := integrable_kin6 _ (s.of_le (by simp)) hc
  have i2 : Integrable fun y => g * (yuk3 (sides y) * f y ^ 2) := by simp only [sq]; /-> ⊢ Integrable (fun y => g * (yuk3 (sides y) * (f y * f y))) volume -/ exact (integrable_yuk3 (cf.mul cf) hc.mul_left).const_mul g
  have i3 : Integrable fun y => f y ^ 2 := integrable_of hc (by fun_prop) fun x hx => by simp [image_eq_zero_of_notMem_tsupport hx]
  have j1 : Integrable fun v => β v ^ 2 := integrable_of β.hasCompactSupport (by fun_prop) fun x hx => by simp [image_eq_zero_of_notMem_tsupport hx]
  have j2 : Integrable fun v => sq3 (fderiv ℝ β v) := integrable_of β.hasCompactSupport (by unfold sq3; fun_prop) fun x hx => by simp [sq3, fderiv_of_notMem_tsupport ℝ hx]
  have pos : 0 < ∫ v, β v ^ 2 := integral_pos_of_integrable_nonneg_nonzero (x := 0) (by fun_prop) j1 (fun _ => sq_nonneg _) (by simp [β.eventuallyEq_one.self_of_nhds])
  have step (ε : ℝ) (hε : 0 < ε) : 0 ≤ (∫ y, kin6 ![1 / (2 * m), 1 / 2, 1 / 2] (fderiv ℝ f y) - g * (yuk3 (sides y) * f y ^ 2)) * (∫ v, β v ^ 2) +
      ε ^ 2 * (m + 2) / 2 * ((∫ y, f y ^ 2) * ∫ v, sq3 (fderiv ℝ β v)) := by
    let L : (Fin 3 → Space) →L[ℝ] E := (at' 1 - at' 0).prod (at' 2 - at' 0)
    let C : (Fin 3 → Space) →L[ℝ] Space := ε • (m • at' 0 + at' 1 + at' 2)
    obtain ⟨e, he⟩ : ∃ e : (Fin 3 → Space) ≃L[ℝ] E × Space, ∀ x, e x = (L x, C x) := by
      refine ⟨((L.prod C).toLinearMap.linearEquivOfInjective ((injective_iff_map_eq_zero _).2 fun x h => ?_) (by simp [Module.finrank_pi_fintype])).toContinuousLinearEquiv, fun _ => rfl⟩
      --> x : Fin 3 → Space;  h : ↑(L.prod C) x = 0  ⊢ x = 0
      simp [L, C, at', sub_eq_zero, hε.ne', -smul_add] at h
      --> h : (x 1 = x 0 ∧ x 2 = x 0) ∧ m • x 0 + x 1 + x 2 = 0
      obtain ⟨⟨a, b⟩, c⟩ := h
      --> c : m • x 0 + x 1 + x 2 = 0;  a : x 1 = x 0;  b : x 2 = x 0
      have : x 0 = 0 := (smul_eq_zero_iff_right (show m + 2 ≠ 0 by positivity)).1 (by rw [← c, a, b]; /-> ⊢ (m + 2) • x 0 = m • x 0 + x 0 + x 0 -/ module)
      exact funext (all3.2 ⟨this, a.trans this, b.trans this⟩)
    have sψ : ContDiff ℝ (⊤ : ℕ∞) fun x => f (L x) * β (C x) := (s.comp L.contDiff).mul (sβ.comp C.contDiff)
    have := H _ sψ (.intro ((hc.isCompact.prod β.hasCompactSupport).image e.symm.continuous) fun x hx => by_contra fun h =>
      hx ⟨e x, by rw [he]; exact ⟨subset_tsupport _ (left_ne_zero_of_mul h), subset_tsupport _ (right_ne_zero_of_mul h)⟩, by simp⟩)
    --> this : 0 * ∫ (x : Fin 3 → Space), (f (L x) * ↑β (C x)) ^ 2 ≤ ∫ (x : Fin 3 → Space), kinetic (fun i => if ↑i = 0 then m else 1) (fun x => f (L x) * ↑β (C x)) x + pairSum (fun r => -g * Real.exp (-r) / r) x * (f (L x) * ↑β (C x)) ^ 2
    have haar := Measure.prod.instIsAddHaarMeasure (volume : Measure E) (volume : Measure Space)
    --> haar : (volume.prod volume).IsAddHaarMeasure
    obtain ⟨c, c0, T⟩ := transport ((volume : Measure E).prod (volume : Measure Space)) volume e
    --> c : ℝ;  c0 : 0 < c
    --> T : ∀ (f : E × Space → ℝ), ∫ (x : E × Space), f x ∂volume.prod volume = c * ∫ (y : Fin 3 → Space), f (e y) ∧ (Integrable f (volume.prod volume) ↔ Integrable (fun y => f (e y)) volume)
    rw [← integral_prod_mul, ← integral_prod_mul, ← integral_const_mul, ← integral_add (by exact (i1.sub i2).mul_prod j1) ((i3.mul_prod j2).const_mul _), (T _).1]
    --> ⊢ 0 ≤ c * ∫ (y : Fin 3 → Space), (kin6 ![1 / (2 * m), 1 / 2, 1 / 2] (fderiv ℝ f (e y).1) - g * (yuk3 (sides (e y).1) * f (e y).1 ^ 2)) * ↑β (e y).2 ^ 2 + ε ^ 2 * (m + 2) / 2 * (f (e y).1 ^ 2 * sq3 ⇑(fderiv ℝ (↑β) (e y).2))
    rw [zero_mul] at this
    --> this : 0 ≤ ∫ (x : Fin 3 → Space), kinetic (fun i => if ↑i = 0 then m else 1) (fun x => f (L x) * ↑β (C x)) x + pairSum (fun r => -g * Real.exp (-r) / r) x * (f (L x) * ↑β (C x)) ^ 2
    refine mul_nonneg c0.le (this.trans_eq ?_)
    --> ⊢ ∫ (x : Fin 3 → Space), kinetic (fun i => if ↑i = 0 then m else 1) (fun x => f (L x) * ↑β (C x)) x + pairSum (fun r => -g * Real.exp (-r) / r) x * (f (L x) * ↑β (C x)) ^ 2 = …
    congr; ext x
    --> x : Fin 3 → Space
    --> ⊢ … = (kin6 ![1 / (2 * m), 1 / 2, 1 / 2] (fderiv ℝ f (e x).1) - g * (yuk3 (sides (e x).1) * f (e x).1 ^ 2)) * ↑β (e x).2 ^ 2 + ε ^ 2 * (m + 2) / 2 * (f (e x).1 ^ 2 * sq3 ⇑(fderiv ℝ (↑β) (e x).2))
    have d : HasFDerivAt (fun x => f (L x) * β (C x)) _ x := ((s.differentiable (by simp) _).hasFDerivAt.comp x L.hasFDerivAt).mul
      ((sβ.differentiable (by simp) _).hasFDerivAt.comp x C.hasFDerivAt)
    --> d : HasFDerivAt (fun x => f (L x) * ↑β (C x)) ((f ∘ ⇑L) x • fderiv ℝ (↑β) (C x) ∘SL C + ↑β (C x) • fderiv ℝ f (L x) ∘SL L) x
    have y : pairSum (fun r => -g * Real.exp (-r) / r) x = -g * yuk3 (sides (L x)) := by
      simp only [pairSum, ← Finset.filter_gt_eq_Iio, Finset.sum_filter, Fin.sum_univ_three]
      simp [yuk3, yuk, sides, L, at', norm_sub_rev (x 1) (x 2)]; /-> ⊢ -(g * Real.exp (-‖x 1 - x 0‖)) / ‖x 1 - x 0‖ + (-(g * Real.exp (-‖x 2 - x 0‖)) / ‖x 2 - x 0‖ + -(g * Real.exp (-‖x 2 - x 1‖)) / ‖x 2 - x 1‖) = -(g * (Real.exp (-‖x 2 - x 1‖) / ‖x 2 - x 1‖ + Real.exp (-‖x 2 - x 0‖) / ‖x 2 - x 0‖ + Real.exp (-‖x 1 - x 0‖) / ‖x 1 - x 0‖)) -/ ring
    have l (v : Space) : L (Pi.single 0 v) = -(v, v) ∧ L (Pi.single 1 v) = (v, 0) ∧ L (Pi.single 2 v) = (0, v) ∧
        C (Pi.single 0 v) = ε • m • v ∧ C (Pi.single 1 v) = ε • v ∧ C (Pi.single 2 v) = ε • v := by simp [L, C, at']
    clear_value L C
    simp only [kinetic, y, d.fderiv, he, kin6, sq3, Fin.sum_univ_three, ContinuousLinearMap.add_apply, ContinuousLinearMap.smul_apply, ContinuousLinearMap.comp_apply, l, map_neg, map_smul]
    have both (v : Space) : fderiv ℝ f (L x) (v, v) = fderiv ℝ f (L x) (v, 0) + fderiv ℝ f (L x) (0, v) := by simp [← map_add]
    simp only [both]; simp; field_simp; ring
  have := ge_of_tendsto (x := 𝓝[>] (0 : ℝ)) ((Continuous.tendsto (by fun_prop) 0).mono_left nhdsWithin_le_nhds) (eventually_mem_nhdsWithin.mono step)
  --> this : 0 ≤ ((∫ (y : E), kin6 ![1 / (2 * m), 1 / 2, 1 / 2] (fderiv ℝ f y) - g * (yuk3 (sides y) * f y ^ 2)) * ∫ (v : Space), ↑β v ^ 2) + 0 ^ 2 * (m + 2) / 2 * ((∫ (y : E), f y ^ 2) * ∫ (v : Space), sq3 ⇑(fderiv ℝ (↑β) v))
  rw [integral_sub i1 i2, integral_const_mul] at this
  --> this : 0 ≤ (((∫ (a : E), kin6 ![1 / (2 * m), 1 / 2, 1 / 2] (fderiv ℝ f a)) - g * ∫ (a : E), yuk3 (sides a) * f a ^ 2) * ∫ (v : Space), ↑β v ^ 2) + …
  nlinarith
lemma Claim6.scale {a b g a' b' g' : ℝ} (H : Claim6 ![a, b, b] g) (c : ℝ) (h : 0 ≤ c ∧ a' = c * a ∧ b' = c * b ∧ g' ≤ c * g) : Claim6 ![a', b', b'] g' := by
  obtain ⟨c0, rfl, rfl, le⟩ := h
  --> c0 : 0 ≤ c;  le : g' ≤ c * g  ⊢ Claim6 ![c * a, c * b, c * b] g'
  intro f s hc
  --> f : E → ℝ;  s : ContDiff ℝ (↑⊤) f;  hc : HasCompactSupport f
  --> ⊢ g' * ∫ (x : E), yuk3 (sides x) * f x ^ 2 ≤ ∫ (x : E), kin6 ![c * a, c * b, c * b] (fderiv ℝ f x)
  have : 0 ≤ ∫ x, yuk3 (sides x) * f x ^ 2 := by simp only [yuk3, yuk, sides, Matrix.cons_val]; /-> ⊢ 0 ≤ ∫ (x : E), (Real.exp (-‖x.1 - x.2‖) / ‖x.1 - x.2‖ + Real.exp (-‖x.2‖) / ‖x.2‖ + Real.exp (-‖x.1‖) / ‖x.1‖) * f x ^ 2 -/ positivity
  grw [le, mul_assoc, H f s hc, ← integral_const_mul]
  --> ⊢ ∫ (a_1 : E), c * kin6 ![a, b, b] (fderiv ℝ f a_1) ≤ ∫ (x : E), kin6 ![c * a, c * b, c * b] (fderiv ℝ f x)
  apply le_of_eq; congr; ext; simp [kin6]; /-> x✝ : E  ⊢ c * (((a * sq3 fun v => (fderiv ℝ f x✝) (v, v)) + b * sq3 fun v => (fderiv ℝ f x✝) (v, 0)) + b * sq3 fun v => (fderiv ℝ f x✝) (0, v)) = ((c * a * sq3 fun v => (fderiv ℝ f x✝) (v, v)) + c * b * sq3 fun v => (fderiv ℝ f x✝) (v, 0)) + c * b * sq3 fun v => (fderiv ℝ f x✝) (0, v) -/ ring
end Y
end
/-! # Averaging the density over rotations lowers the energy, so functions of the three sides suffice -/
noncomputable section
namespace Y
open MeasureTheory Set Filter Topology

instance : ContinuousStar (Space →L[ℝ] Space) := ⟨(ContinuousLinearMap.adjoint (𝕜 := ℝ) (E := Space) (F := Space)).continuous⟩
def Rot : Type := unitary (Space →L[ℝ] Space)
instance : Group Rot := inferInstanceAs (Group (unitary (Space →L[ℝ] Space)))
instance : TopologicalSpace Rot := inferInstanceAs (TopologicalSpace (unitary (Space →L[ℝ] Space)))
instance : T2Space Rot := inferInstanceAs (T2Space (unitary (Space →L[ℝ] Space)))
instance : SecondCountableTopology Rot := TopologicalSpace.Subtype.secondCountableTopology (unitary (Space →L[ℝ] Space) : Set (Space →L[ℝ] Space))
instance : IsTopologicalGroup Rot := inferInstanceAs (IsTopologicalGroup (unitary (Space →L[ℝ] Space)))
instance : CompactSpace Rot := isCompact_iff_compactSpace.1 <|
  (isCompact_closedBall (0 : Space →L[ℝ] Space) 1).of_isClosed_subset isClosed_unitary fun u hu => by
    --> ⊢ u ∈ Metric.closedBall 0 1
    simp [CStarRing.norm_of_mem_unitary hu]
instance : MeasurableSpace Rot := borel _
instance : BorelSpace Rot := ⟨rfl⟩
def haar : Measure Rot := Measure.haarMeasure ⊤
instance : haar.IsHaarMeasure := by unfold haar; /-> ⊢ (Measure.haarMeasure ⊤).IsHaarMeasure -/ infer_instance
instance : IsProbabilityMeasure haar := ⟨Measure.haarMeasure_self⟩
def Rot.iso (R : Rot) : Space ≃ₗᵢ[ℝ] Space := Unitary.linearIsometryEquiv (R⁻¹ : Rot)
def act (R : Rot) : E →L[ℝ] E := (R.iso : Space →L[ℝ] Space).prodMap (R.iso : Space →L[ℝ] Space)
lemma act_apply (R : Rot) (x : E) : act R x = (R.iso x.1, R.iso x.2) := rfl
@[fun_prop] lemma continuous_act : Continuous act := by
  have : Continuous fun R : Rot => (R.iso : Space →L[ℝ] Space) := continuous_subtype_val.comp (continuous_inv (G := Rot))
  exact Continuous.prod_mapL ℝ this this
lemma act_mul (R S : Rot) (x : E) : act (R * S) x = act S (act R x) := by
  simp only [act_apply, Rot.iso, mul_inv_rev]; /-> ⊢ ((Unitary.linearIsometryEquiv (S⁻¹ * R⁻¹)) x.1, (Unitary.linearIsometryEquiv (S⁻¹ * R⁻¹)) x.2) = ((Unitary.linearIsometryEquiv S⁻¹) ((Unitary.linearIsometryEquiv R⁻¹) x.1), (Unitary.linearIsometryEquiv S⁻¹) ((Unitary.linearIsometryEquiv R⁻¹) x.2)) -/ rfl
lemma norm_act (R : Rot) (x : E) : ‖act R x‖ = ‖x‖ := by simp [act_apply, Prod.norm_def]
lemma sides_act (R : Rot) (x : E) : sides (act R x) = sides x := by simp [act_apply, sides, ← map_sub]
lemma exists_act {x y : E} (h : sides x = sides y) : ∃ R, act R x = y := by
  have h0 : ‖x.1 - x.2‖ = ‖y.1 - y.2‖ := congrFun h 0
  have h1 : ‖x.2‖ = ‖y.2‖ := congrFun h 1
  have hR := Submodule.reflection_sub (show ‖x.1‖ = ‖y.1‖ from congrFun h 2)
  --> hR : (ℝ ∙ (x.1 - y.1))ᗮ.reflection x.1 = y.1
  generalize Submodule.reflection (ℝ ∙ (x.1 - y.1))ᗮ = R at hR
  --> R : Space ≃ₗᵢ[ℝ] Space;  hR : R x.1 = y.1
  rw [← R.norm_map] at h0 h1
  --> h1 : ‖R x.2‖ = ‖y.2‖;  h0 : ‖R (x.1 - x.2)‖ = ‖y.1 - y.2‖
  rw [map_sub, hR] at h0
  --> h0 : ‖y.1 - R x.2‖ = ‖y.1 - y.2‖
  have hS := Submodule.reflection_sub h1
  --> hS : (ℝ ∙ (R x.2 - y.2))ᗮ.reflection (R x.2) = y.2
  have hT : Submodule.reflection (ℝ ∙ (R x.2 - y.2))ᗮ y.1 = y.1 := by
    apply Submodule.reflection_mem_subspace_eq_self
    --> ⊢ y.1 ∈ (ℝ ∙ (R x.2 - y.2))ᗮ
    rw [Submodule.mem_orthogonal_singleton_iff_inner_left, inner_sub_right]
    --> ⊢ inner ℝ y.1 (R x.2) - inner ℝ y.1 y.2 = 0
    have := congrArg (· ^ 2) h0
    --> this : ‖y.1 - R x.2‖ ^ 2 = ‖y.1 - y.2‖ ^ 2
    simp only [norm_sub_sq_real, h1] at this; /-> this : ‖y.1‖ ^ 2 - 2 * inner ℝ y.1 (R x.2) + ‖y.2‖ ^ 2 = ‖y.1‖ ^ 2 - 2 * inner ℝ y.1 y.2 + ‖y.2‖ ^ 2 -/ linarith
  generalize Submodule.reflection (ℝ ∙ (R x.2 - y.2))ᗮ = S at hS hT
  --> S : Space ≃ₗᵢ[ℝ] Space;  hS : S (R x.2) = y.2;  hT : S y.1 = y.1
  let U : Rot := Unitary.linearIsometryEquiv.symm (R.trans S)
  have : Rot.iso U⁻¹ = R.trans S := by rw [Rot.iso, inv_inv]; /-> ⊢ Unitary.linearIsometryEquiv U = R.trans S -/ exact MulEquiv.apply_symm_apply _ _
  exact ⟨U⁻¹, by simp [act_apply, this, hR, hS, hT]⟩

def avg (F : E → ℝ) (x : E) : ℝ := ∫ R, F (act R x) ∂haar
lemma rot_int {X : Type*} [NormedAddCommGroup X] {F : Rot → X} (h : Continuous F) : Integrable F haar :=
  h.integrable_of_hasCompactSupport (.of_compactSpace _)
lemma avg_sides (F : E → ℝ) {x y : E} (h : sides x = sides y) : avg F x = avg F y := by
  obtain ⟨R, rfl⟩ := exists_act h
  --> R : Rot;  h : sides x = sides ((act R) x)  ⊢ avg F x = avg F ((act R) x)
  simp only [avg, ← act_mul]
  --> ⊢ ∫ (R : Rot), F ((act R) x) ∂haar = ∫ (R_1 : Rot), F ((act (R * R_1)) x) ∂haar
  exact (integral_mul_left_eq_self (fun S => F (act S x)) R).symm
lemma integral_avg {F : E → ℝ} (hm : Measurable F) (h : Integrable F) : Integrable (avg F) ∧ ∫ x, avg F x = ∫ x, F x := by
  have mp (R : Rot) : MeasurePreserving (R.iso.toMeasurableEquiv.prodCongr R.iso.toMeasurableEquiv) :=
    R.iso.measurePreserving.prod R.iso.measurePreserving
  have e (F : E → ℝ) (R : Rot) : ∫ x, F (act R x) = ∫ x, F x := (mp R).integral_comp' F
  have : Integrable (Function.uncurry fun R x => F (act R x)) (haar.prod volume) := by
    refine (integrable_prod_iff (hm.comp (Continuous.measurable (by fun_prop))).aestronglyMeasurable).2
      ⟨.of_forall fun R => (mp R).integrable_comp_of_integrable h, ?_⟩
    --> ⊢ Integrable (fun x => ∫ (y : E), ‖(F ∘ fun a => (act a.1) a.2) (x, y)‖) haar
    simp only [Function.comp, e fun x => ‖F x‖, integrable_const]
  refine ⟨this.integral_prod_right, ?_⟩
  --> ⊢ ∫ (x : E), avg F x = ∫ (x : E), F x
  simp only [avg]; rw [← integral_integral_swap this]; /-> ⊢ ∫ (x : Rot), ∫ (y : E), F ((act x) y) ∂haar = ∫ (x : E), F x -/ simp [e]
lemma continuous_rot {X : Type*} [NormedAddCommGroup X] [NormedSpace ℝ X] {F : E → Rot → X} (h : Continuous F.uncurry) :
    Continuous fun x => ∫ R, F x R ∂haar := by
  simpa using continuous_parametric_integral_of_continuous (μ := haar) h isCompact_univ
lemma avg_smooth {F : E → ℝ} (h : ContDiff ℝ 1 F) (hc : HasCompactSupport F) :
    ContDiff ℝ 1 (avg F) ∧ ∀ x v, fderiv ℝ (avg F) x v = ∫ R, fderiv ℝ F (act R x) (act R v) ∂haar := by
  have c := h.continuous
  --> c : Continuous F
  have c' := h.continuous_fderiv one_ne_zero
  --> c' : Continuous (fderiv ℝ F)
  obtain ⟨C, hC⟩ := c'.bounded_above_of_compact_support (hc.fderiv ℝ)
  --> C : ℝ;  hC : ∀ (x : E), ‖fderiv ℝ F x‖ ≤ C
  have d (x : E) : HasFDerivAt (avg F) (∫ R, (fderiv ℝ F (act R x)).comp (act R) ∂haar) x := by
    refine hasFDerivAt_integral_of_dominated_of_fderiv_le (F' := fun x R => (fderiv ℝ F (act R x)).comp (act R)) (bound := fun _ => C) univ_mem
      (.of_forall fun x => (rot_int (by fun_prop)).1) (rot_int (by fun_prop)) (rot_int (by fun_prop)).1 (.of_forall fun R x _ => ?_) (integrable_const _)
      (.of_forall fun R x _ => (h.differentiable one_ne_zero _).hasFDerivAt.comp x (act R).hasFDerivAt)
    --> R : Rot;  x✝ : x ∈ univ  ⊢ ‖fderiv ℝ F ((act R) x) ∘SL act R‖ ≤ C
    refine ContinuousLinearMap.opNorm_le_bound _ ((norm_nonneg _).trans (hC 0)) fun v => ?_
    --> v : E  ⊢ ‖(fderiv ℝ F ((act R) x) ∘SL act R) v‖ ≤ C * ‖v‖
    rw [← norm_act R v]; /-> ⊢ ‖(fderiv ℝ F ((act R) x) ∘SL act R) v‖ ≤ C * ‖(act R) v‖ -/ exact (fderiv ℝ F (act R x)).le_of_opNorm_le (hC _) _
  refine ⟨contDiff_one_iff_hasFDerivAt.2 ⟨_, continuous_rot (by fun_prop), d⟩, fun x v => ?_⟩
  --> x v : E
  rw [(d x).fderiv, ContinuousLinearMap.integral_apply (rot_int (by fun_prop))]; /-> ⊢ ∫ (x_1 : Rot), (fderiv ℝ F ((act x_1) x) ∘SL act x_1) v ∂haar = … -/ rfl

lemma sq3_iso (l : Space →L[ℝ] ℝ) (R : Space ≃ₗᵢ[ℝ] Space) : sq3 (fun v => l (R v)) = sq3 l := by
  have a := (EuclideanSpace.basisFun (Fin 3) ℝ).norm_dual l
  --> a : ‖l‖ ^ 2 = ∑ i, l ((EuclideanSpace.basisFun (Fin 3) ℝ) i) ^ 2
  have b := ((EuclideanSpace.basisFun (Fin 3) ℝ).map R).norm_dual l
  --> b : ‖l‖ ^ 2 = ∑ i, l (((EuclideanSpace.basisFun (Fin 3) ℝ).map R) i) ^ 2
  simpa [sq3] using b.symm.trans a
lemma kin6_act (w : V) (l : E →L[ℝ] ℝ) (R : Rot) : kin6 w (l.comp (act R)) = kin6 w l := by
  unfold kin6
  --> ⊢ (((w 0 * sq3 fun v => (l ∘SL act R) (v, v)) + w 1 * sq3 fun v => (l ∘SL act R) (v, 0)) + w 2 * sq3 fun v => (l ∘SL act R) (0, v)) = ((w 0 * sq3 fun v => l (v, v)) + w 1 * sq3 fun v => l (v, 0)) + w 2 * sq3 fun v => l (0, v)
  congr 2
  --> ⊢ (w 0 * sq3 fun v => (l ∘SL act R) (v, v)) = w 0 * sq3 fun v => l (v, v)
  · congr 1; /-> ⊢ (sq3 fun v => (l ∘SL act R) (v, v)) = sq3 fun v => l (v, v) -/ exact sq3_iso (l.comp ((ContinuousLinearMap.id ℝ Space).prod (.id ℝ Space))) R.iso
  --> ⊢ (w 1 * sq3 fun v => (l ∘SL act R) (v, 0)) = w 1 * sq3 fun v => l (v, 0)
  · congr 1; /-> ⊢ (sq3 fun v => (l ∘SL act R) (v, 0)) = sq3 fun v => l (v, 0) -/ simpa [act_apply, sq3] using sq3_iso (l.comp (.inl ℝ Space Space)) R.iso
  --> ⊢ (sq3 fun v => (l ∘SL act R) (0, v)) = sq3 fun v => l (0, v)
  · simpa [act_apply, sq3] using sq3_iso (l.comp (.inr ℝ Space Space)) R.iso

def root (ψ : E → ℝ) (d : ℝ) (x : E) : ℝ := √(avg (fun x => ψ x * ψ x) x + d ^ 2) - d
lemma avg_nonneg (ψ : E → ℝ) (x : E) : 0 ≤ avg (fun x => ψ x * ψ x) x := integral_nonneg fun _ => mul_self_nonneg _
lemma root_smooth {ψ : E → ℝ} (h : ContDiff ℝ 1 ψ) (hc : HasCompactSupport ψ) {d : ℝ} (hd : 0 < d) : ContDiff ℝ 1 (root ψ d) :=
  (((avg_smooth (h.mul h) hc.mul_left).1.add contDiff_const).sqrt fun x => by have := avg_nonneg ψ x; positivity).sub contDiff_const
lemma root_kin {w : V} (hw : w ∈ Pos) {ψ : E → ℝ} (h : ContDiff ℝ 1 ψ) (hc : HasCompactSupport ψ) {d : ℝ} (hd : 0 < d) (x : E) :
    kin6 w (fderiv ℝ (root ψ d) x) ≤ avg (fun x => kin6 w (fderiv ℝ ψ x)) x := by
  have c := h.continuous
  --> c : Continuous ψ
  have c' := h.continuous_fderiv one_ne_zero
  --> c' : Continuous (fderiv ℝ ψ)
  obtain ⟨s, e⟩ := avg_smooth (h.mul h) hc.mul_left
  --> s : ContDiff ℝ 1 (avg fun x => ψ x * ψ x)
  --> e : ∀ (x v : E), (fderiv ℝ (avg fun x => ψ x * ψ x) x) v = ∫ (R : Rot), (fderiv ℝ (fun x => ψ x * ψ x) ((act R) x)) ((act R) v) ∂haar
  have n := avg_nonneg ψ x
  --> n : 0 ≤ avg (fun x => ψ x * ψ x) x
  have key (v : E) : fderiv ℝ (root ψ d) x v ^ 2 ≤ ∫ R, fderiv ℝ ψ (act R x) (act R v) ^ 2 ∂haar := by
    have D : HasFDerivAt (root ψ d) _ x := (((s.differentiable one_ne_zero x).hasFDerivAt.add_const (d ^ 2)).sqrt (by positivity)).sub_const d
    --> D : HasFDerivAt (root ψ d) ((1 / (2 * √(avg (fun x => ψ x * ψ x) x + d ^ 2))) • fderiv ℝ (avg fun x => ψ x * ψ x) x) x
    rw [D.fderiv]
    --> ⊢ ((1 / (2 * √(avg (fun x => ψ x * ψ x) x + d ^ 2))) • fderiv ℝ (avg fun x => ψ x * ψ x) x) v ^ 2 ≤ …
    simp only [ContinuousLinearMap.smul_apply, smul_eq_mul]
    --> ⊢ (1 / … * (fderiv ℝ (avg fun x => ψ x * ψ x) x) v) ^ 2 ≤ …
    have cs (t : ℝ) : t * fderiv ℝ (avg fun x => ψ x * ψ x) x v - t ^ 2 * avg (fun x => ψ x * ψ x) x ≤ ∫ R, fderiv ℝ ψ (act R x) (act R v) ^ 2 ∂haar := by
      rw [e, avg]
      --> ⊢ t * ∫ (R : Rot), (fderiv ℝ (fun x => ψ x * ψ x) ((act R) x)) ((act R) v) ∂haar - t ^ 2 * ∫ (R : Rot), ψ ((act R) x) * ψ ((act R) x) ∂haar ≤ …
      simp only [fderiv_fun_mul (h.differentiable one_ne_zero _) (h.differentiable one_ne_zero _), ContinuousLinearMap.add_apply,
        ContinuousLinearMap.smul_apply, smul_eq_mul, ← integral_const_mul]
      --> ⊢ ∫ (a : Rot), t * (ψ ((act a) x) * (fderiv ℝ ψ ((act a) x)) ((act a) v) + ψ ((act a) x) * (fderiv ℝ ψ ((act a) x)) ((act a) v)) ∂haar - ∫ (a : Rot), t ^ 2 * (ψ ((act a) x) * ψ ((act a) x)) ∂haar ≤ …
      rw [← integral_sub (rot_int (by fun_prop)) (rot_int (by fun_prop))]
      --> ⊢ ∫ (a : Rot), … - … ∂haar ≤ …
      refine integral_mono (rot_int (by fun_prop)) (rot_int (by fun_prop)) fun R => ?_
      --> R : Rot
      --> ⊢ t * (ψ ((act R) x) * … + ψ ((act R) x) * (fderiv ℝ ψ ((act R) x)) ((act R) v)) - t ^ 2 * (ψ ((act R) x) * ψ ((act R) x)) ≤ (fderiv ℝ ψ ((act R) x)) ((act R) v) ^ 2
      have := sq_nonneg (fderiv ℝ ψ (act R x) (act R v) - t * ψ (act R x))
      --> this : 0 ≤ ((fderiv ℝ ψ ((act R) x)) ((act R) v) - t * ψ ((act R) x)) ^ 2
      dsimp only; linarith
    generalize fderiv ℝ (avg fun x => ψ x * ψ x) x v = b at cs
    --> b : ℝ;  cs : ∀ (t : ℝ), t * b - t ^ 2 * avg (fun x => ψ x * ψ x) x ≤ …
    --> ⊢ (1 / (2 * √(avg (fun x => ψ x * ψ x) x + d ^ 2)) * b) ^ 2 ≤ ∫ (R : Rot), (fderiv ℝ ψ ((act R) x)) ((act R) v) ^ 2 ∂haar
    generalize avg (fun x => ψ x * ψ x) x = a at cs n
    --> a : ℝ
    --> cs : ∀ (t : ℝ), t * b - t ^ 2 * a ≤ ∫ (R : Rot), (fderiv ℝ ψ ((act R) x)) ((act R) v) ^ 2 ∂haar
    --> n : 0 ≤ a
    --> ⊢ (1 / (2 * √(a + d ^ 2)) * b) ^ 2 ≤ ∫ (R : Rot), (fderiv ℝ ψ ((act R) x)) ((act R) v) ^ 2 ∂haar
    have q := Real.sq_sqrt (x := a + d ^ 2) (by positivity)
    --> q : √(a + d ^ 2) ^ 2 = a + d ^ 2
    have q0 : 0 < √(a + d ^ 2) := by positivity
    generalize √(a + d ^ 2) = y at q q0
    --> y : ℝ;  q : y ^ 2 = a + d ^ 2;  q0 : 0 < y
    --> ⊢ (1 / (2 * y) * b) ^ 2 ≤ ∫ (R : Rot), (fderiv ℝ ψ ((act R) x)) ((act R) v) ^ 2 ∂haar
    refine le_trans ?_ (cs (b / (2 * y ^ 2)))
    --> ⊢ (1 / (2 * y) * b) ^ 2 ≤ b / (2 * y ^ 2) * b - (b / (2 * y ^ 2)) ^ 2 * a
    calc _ = b / (2 * y ^ 2) * b - (b / (2 * y ^ 2)) ^ 2 * y ^ 2 := by field_simp; /-> ⊢ b ^ 2 = b ^ 2 * (2 - 1) -/ ring
      _ ≤ _ := by gcongr; /-> ⊢ a ≤ y ^ 2 -/ nlinarith
  have : avg (fun x => kin6 w (fderiv ℝ ψ x)) x = ∫ R, kin6 w ((fderiv ℝ ψ (act R x)).comp (act R)) ∂haar := by simp only [avg, kin6_act]
  rw [this]
  --> ⊢ kin6 w (fderiv ℝ (root ψ d) x) ≤ ∫ (R : Rot), kin6 w (fderiv ℝ ψ ((act R) x) ∘SL act R) ∂haar
  simp only [kin6, sq3, ContinuousLinearMap.comp_apply]
  rw [integral_add, integral_add, integral_const_mul, integral_const_mul, integral_const_mul, integral_finsetSum, integral_finsetSum, integral_finsetSum]
  · gcongr <;> first | exact (hw _).le | exact key _
  --> ⊢ ∀ i ∈ Finset.univ, Integrable (fun a => (fderiv ℝ ψ ((act a) x)) ((act a) (0, EuclideanSpace.single i 1)) ^ 2) haar
  all_goals intros; exact rot_int (by fun_prop)

def foot (r : V) : ℝ := (r 1 ^ 2 + r 2 ^ 2 - r 0 ^ 2) / (2 * r 2)
def place (r : V) : E := (!₂[r 2, 0, 0], !₂[foot r, √(r 1 ^ 2 - foot r ^ 2), 0])
lemma height_pos {r : V} (h : r ∈ Tri) : 0 < r 1 ^ 2 - foot r ^ 2 := by
  obtain ⟨a, b, c⟩ := all3.1 (Tri.pos h)
  --> a : 0 < r 0;  b : 0 < r 1;  c : 0 < r 2
  have : r 1 ^ 2 - foot r ^ 2 = (r 1 + r 2 - r 0) * (r 0 + r 2 - r 1) * (r 0 + r 1 - r 2) * (r 0 + r 1 + r 2) / (2 * r 2) ^ 2 := by
    unfold foot; field_simp; /-> ⊢ r 1 ^ 2 * r 2 ^ 2 * 2 ^ 2 - (r 1 ^ 2 + r 2 ^ 2 - r 0 ^ 2) ^ 2 = … -/ ring
  rw [this]
  --> ⊢ 0 < (r 1 + r 2 - r 0) * (r 0 + r 2 - r 1) * (r 0 + r 1 - r 2) * (r 0 + r 1 + r 2) / (2 * r 2) ^ 2
  have := sub_pos.2 h.1; have := sub_pos.2 h.2.1; have := sub_pos.2 h.2.2
  --> this✝¹ : 0 < r 1 + r 2 - r 0;  this✝ : 0 < r 0 + r 2 - r 1;  this : 0 < r 0 + r 1 - r 2
  positivity
lemma sides_place {r : V} (h : r ∈ Tri) : sides (place r) = r := by
  obtain ⟨a, b, c⟩ := all3.1 (Tri.pos h)
  --> a : 0 < r 0;  b : 0 < r 1;  c : 0 < r 2
  apply ext3 <;> simp [sides, place, norm3, Real.sq_sqrt (height_pos h).le, b.le, c.le]
  --> ⊢ √((r 2 - foot r) ^ 2 + (r 1 ^ 2 - foot r ^ 2)) = r 0
  rw [← Real.sqrt_sq a.le]; congr 1; unfold foot; field_simp; /-> ⊢ (r 2 ^ 2 * 2 - (r 1 ^ 2 + r 2 ^ 2 - r 0 ^ 2)) ^ 2 + (r 2 ^ 2 * r 1 ^ 2 * 2 ^ 2 - (r 1 ^ 2 + r 2 ^ 2 - r 0 ^ 2) ^ 2) = r 2 ^ 2 * r 0 ^ 2 * 2 ^ 2 -/ ring
lemma place_smooth {r : V} (h : r ∈ Tri) : ContDiffAt ℝ 1 place r := by
  have c := Tri.pos h 2
  --> c : 0 < r 2
  have f : ContDiffAt ℝ 1 foot r := by unfold foot; /-> ⊢ ContDiffAt ℝ 1 (fun r => (r 1 ^ 2 + r 2 ^ 2 - r 0 ^ 2) / (2 * r 2)) r -/ fun_prop (disch := positivity)
  have g : ContDiffAt ℝ 1 (fun r : V => √(r 1 ^ 2 - foot r ^ 2)) r := ContDiffAt.sqrt (by fun_prop) (height_pos h).ne'
  have k : ContDiffAt ℝ 1 (fun r : V => r 2) r := by fun_prop
  have z : ContDiffAt ℝ 1 (fun r : V => (0 : ℝ)) r := by fun_prop
  exact .prodMk (contDiffAt_euclidean.2 (all3.2 ⟨k, z, z⟩)) (contDiffAt_euclidean.2 (all3.2 ⟨f, g, z⟩))
lemma Tri.shift {r : V} (h : r ∈ Tri) {d : ℝ} (hd : 0 ≤ d) : (r + fun _ => d) ∈ Tri := by
  obtain ⟨a, b, c⟩ := h
  --> a : r 0 < r 1 + r 2;  b : r 1 < r 0 + r 2;  c : r 2 < r 0 + r 1
  refine ⟨?_, ?_, ?_⟩ <;> simp only [Pi.add_apply] <;> linarith

/-- A cutoff turns a function that is smooth near the closed cone of triangles into one that is smooth everywhere. -/
lemma extend {F : E → ℝ} (h : ContDiff ℝ 1 F) {M : ℝ} (hM : ∀ x, M < ‖sides x‖ → F x = 0) {d : ℝ} (hd : 0 < d) :
    ∃ f : V → ℝ, ContDiff ℝ 1 f ∧ HasCompactSupport f ∧ ∀ r ∈ Tri, f r = F (place (r + fun _ => d)) := by
  let c (r : V) : ℝ := Real.smoothTransition (1 + (r 1 + r 2 - r 0) * (2 / d)) * Real.smoothTransition (1 + (r 0 + r 2 - r 1) * (2 / d)) *
    Real.smoothTransition (1 + (r 0 + r 1 - r 2) * (2 / d))
  have sm := Real.smoothTransition.contDiff (n := 1)
  --> sm : ContDiff ℝ (↑1) Real.smoothTransition
  have cs : ContDiff ℝ 1 c := by refine ((sm.comp ?_).mul (sm.comp ?_)).mul (sm.comp ?_) <;> fun_prop
  have z (r : V) (hr : (r + fun _ => d) ∉ Tri) : ∀ᶠ s in 𝓝 r, c s = 0 := by
    have k (l : V → ℝ) (hl : Continuous l) (h : l r ≤ -d) : ∀ᶠ s in 𝓝 r, Real.smoothTransition (1 + l s * (2 / d)) = 0 := by
      filter_upwards [hl.continuousAt.eventually (gt_mem_nhds (show l r < -d / 2 by linarith))] with s hs
      --> s : V;  hs : l s < -d / 2
      apply Real.smoothTransition.zero_of_nonpos; field_simp; /-> ⊢ d + l s * 2 ≤ d * 0 -/ linarith
    simp only [Tri, mem_setOf_eq, Pi.add_apply, not_and_or, not_lt] at hr
    --> hr : r 1 + d + (r 2 + d) ≤ r 0 + d ∨ r 0 + d + (r 2 + d) ≤ r 1 + d ∨ r 0 + d + (r 1 + d) ≤ r 2 + d
    rcases hr with h | h | h
    --> h : r 1 + d + (r 2 + d) ≤ r 0 + d
    · filter_upwards [k (fun r => r 1 + r 2 - r 0) (by fun_prop) (by linarith)] with s hs; /-> s : V;  hs : (1 + (s 1 + s 2 - s 0) * (2 / d)).smoothTransition = 0 -/ simp only [c, hs, mul_zero, zero_mul]
    --> h : r 0 + d + (r 2 + d) ≤ r 1 + d
    · filter_upwards [k (fun r => r 0 + r 2 - r 1) (by fun_prop) (by linarith)] with s hs; /-> s : V;  hs : (1 + (s 0 + s 2 - s 1) * (2 / d)).smoothTransition = 0 -/ simp only [c, hs, mul_zero, zero_mul]
    --> h : r 0 + d + (r 1 + d) ≤ r 2 + d
    · filter_upwards [k (fun r => r 0 + r 1 - r 2) (by fun_prop) (by linarith)] with s hs; /-> s : V;  hs : (1 + (s 0 + s 1 - s 2) * (2 / d)).smoothTransition = 0 -/ simp only [c, hs, mul_zero, zero_mul]
  refine ⟨fun r => c r * F (place (r + fun _ => d)), contDiff_iff_contDiffAt.2 fun r => ?_, ?_, fun r hr => ?_⟩
  --> r : V  ⊢ ContDiffAt ℝ 1 (fun r => c r * F (place (r + fun x => d))) r
  · by_cases hr : (r + fun _ => d) ∈ Tri
    --> hr : (r + fun x => d) ∈ Tri
    · exact cs.contDiffAt.mul (h.contDiffAt.comp r ((place_smooth hr).comp (f := fun r : V => r + fun _ => d) r (by fun_prop)))
    --> hr : (r + fun x => d) ∉ Tri
    · exact (contDiffAt_const (c := 0)).congr_of_eventuallyEq ((z r hr).mono fun s hs => by simp only [hs, zero_mul])
  --> ⊢ HasCompactSupport fun r => c r * F (place (r + fun x => d))
  · refine .intro (isCompact_closedBall (-fun _ => d) M) fun r hr' => ?_
    --> r : V;  hr' : r ∉ Metric.closedBall (-fun x => d) M  ⊢ c r * F (place (r + fun x => d)) = 0
    by_cases hr : (r + fun _ => d) ∈ Tri
    --> hr : (r + fun x => d) ∈ Tri
    · rw [hM _ (by simpa [sides_place hr, dist_eq_norm] using hr'), mul_zero]
    --> hr : (r + fun x => d) ∉ Tri
    · rw [(z r hr).self_of_nhds, zero_mul]
  --> r : V;  hr : r ∈ Tri  ⊢ (fun r => c r * F (place (r + fun x => d))) r = F (place (r + fun x => d))
  · have k (a b : ℝ) (h : b < a) : Real.smoothTransition (1 + (a - b) * (2 / d)) = 1 :=
      Real.smoothTransition.one_of_one_le (le_add_of_nonneg_right (mul_nonneg (by linarith) (by positivity)))
    simp only [c, k _ _ hr.1, k _ _ hr.2.1, k _ _ hr.2.2, one_mul]

theorem reduce {w : V} (hw : w ∈ Pos) {g : ℝ}
    (H : ∀ f, ContDiff ℝ 1 f → HasCompactSupport f → g * PP pot f f ≤ TT w f f) : Claim6 w g := by
  intro ψ hψ hc
  --> ψ : E → ℝ;  hψ : ContDiff ℝ (↑⊤) ψ;  hc : HasCompactSupport ψ
  --> ⊢ g * ∫ (x : E), yuk3 (sides x) * ψ x ^ 2 ≤ ∫ (x : E), kin6 w (fderiv ℝ ψ x)
  have h : ContDiff ℝ 1 ψ := hψ.of_le (by simp)
  have c := h.continuous
  --> c : Continuous ψ
  have c' := h.continuous_fderiv one_ne_zero
  --> c' : Continuous (fderiv ℝ ψ)
  have mp : Measurable place := by unfold place foot; /-> ⊢ Measurable fun r => (!₂[r 2, 0, 0], !₂[(r 1 ^ 2 + r 2 ^ 2 - r 0 ^ 2) / (2 * r 2), √(r 1 ^ 2 - ((r 1 ^ 2 + r 2 ^ 2 - r 0 ^ 2) / (2 * r 2)) ^ 2), 0]) -/ fun_prop
  have down (F : E → ℝ) (hm : Measurable F) (hi : Integrable F) :
      IntegrableOn (fun r => vol r * avg F (place r)) Tri ∧ ∫ x, F x = KK * ∫ r in Tri, vol r * avg F (place r) := by
    obtain ⟨a, b⟩ := integral_avg hm hi
    --> a : Integrable (avg F) volume;  b : ∫ (x : E), avg F x = ∫ (x : E), F x
    have m : Measurable (avg F) := (StronglyMeasurable.integral_prod_right (f := fun x R => F (act R x))
      (hm.comp (Continuous.measurable (by fun_prop))).stronglyMeasurable).measurable
    have e : avg F =ᵐ[volume] fun x => avg F (place (sides x)) := ae_sides.mono fun x hx => avg_sides F (sides_place hx).symm
    exact ⟨(integrable_sides (m.comp mp) fun _ _ => rfl).1 (a.congr e),
      b.symm.trans ((integral_congr_ae e).trans (integral_sides (m.comp mp) fun _ _ => rfl))⟩
  obtain ⟨ik, ek⟩ := down (fun x => kin6 w (fderiv ℝ ψ x)) (Continuous.measurable (by fun_prop)) (integrable_kin6 w h hc)
  --> ik : IntegrableOn (fun r => vol r * avg (fun x => kin6 w (fderiv ℝ ψ x)) (place r)) Tri volume
  --> ek : ∫ (x : E), kin6 w (fderiv ℝ ψ x) = KK * ∫ (r : V) in Tri, vol r * avg (fun x => kin6 w (fderiv ℝ ψ x)) (place r)
  obtain ⟨ip, ep⟩ := down (fun x => yuk3 (sides x) * (ψ x * ψ x)) (by fun_prop) (integrable_yuk3 (c.mul c) hc.mul_left)
  --> ip : IntegrableOn (fun r => vol r * avg (fun x => yuk3 (sides x) * (ψ x * ψ x)) (place r)) Tri volume
  --> ep : ∫ (x : E), yuk3 (sides x) * (ψ x * ψ x) = KK * ∫ (r : V) in Tri, vol r * avg (fun x => yuk3 (sides x) * (ψ x * ψ x)) (place r)
  have e : EqOn (fun r => vol r * avg (fun x => yuk3 (sides x) * (ψ x * ψ x)) (place r)) (fun r => pot r * avg (fun x => ψ x * ψ x) (place r)) Tri := by
    intro r hr; simp only [avg, sides_act, integral_const_mul, sides_place hr, ← vol_yuk3 (Tri.pos hr)]; /-> r : V;  hr : r ∈ Tri  ⊢ vol r * (yuk3 r * ∫ (a : Rot), ψ ((act a) (place r)) * ψ ((act a) (place r)) ∂haar) = vol r * yuk3 r * ∫ (a : Rot), ψ ((act a) (place r)) * ψ ((act a) (place r)) ∂haar -/ ring
  simp only [sq]
  --> ⊢ g * ∫ (x : E), yuk3 (sides x) * (ψ x * ψ x) ≤ ∫ (x : E), kin6 w (fderiv ℝ ψ x)
  rw [ek, ep, mul_left_comm, setIntegral_congr_fun mTri e]
  --> ⊢ KK * (g * ∫ (x : V) in Tri, pot x * avg (fun x => ψ x * ψ x) (place x) ∂volume) ≤ KK * ∫ (r : V) in Tri, vol r * avg (fun x => kin6 w (fderiv ℝ ψ x)) (place r)
  refine mul_le_mul_of_nonneg_left ?_ KK_pos.le
  --> ⊢ g * ∫ (x : V) in Tri, pot x * avg (fun x => ψ x * ψ x) (place x) ∂volume ≤ ∫ (r : V) in Tri, vol r * avg (fun x => kin6 w (fderiv ℝ ψ x)) (place r)
  obtain ⟨M, hM⟩ := (hc.isCompact.image continuous_sides).isBounded.exists_norm_le
  --> M : ℝ;  hM : ∀ x ∈ sides '' tsupport ψ, ‖x‖ ≤ M
  have zero (d : ℝ) (hd : 0 < d) (x : E) (hx : M < ‖sides x‖) : root ψ d x = 0 := by
    have (R : Rot) : ψ (act R x) = 0 := image_eq_zero_of_notMem_tsupport fun h => hx.not_ge (hM _ ⟨_, h, sides_act R x⟩)
    simp [root, avg, this, hd.le]
  have ca := (avg_smooth (h.mul h) hc.mul_left).1.continuous
  --> ca : Continuous (avg fun x => ψ x * ψ x)
  have step (d : ℝ) (hd : 0 < d) : g * ∫ r in Tri, pot r * root ψ d (place (r + fun _ => d)) ^ 2 ≤
      ∫ r in Tri, vol r * avg (fun x => kin6 w (fderiv ℝ ψ x)) (place r) := by
    have rs := root_smooth h hc hd
    --> rs : ContDiff ℝ 1 (root ψ d)
    obtain ⟨f, f1, f2, f3⟩ := extend rs (zero d hd) hd
    --> f : V → ℝ;  f1 : ContDiff ℝ 1 f;  f2 : HasCompactSupport f
    --> f3 : ∀ r ∈ Tri, f r = root ψ d (place (r + fun x => d))
    have pt (r : V) (hr : r ∈ Tri) : kin w r (grad (fun r => root ψ d (place r)) r) (grad (fun r => root ψ d (place r)) r) ≤
        vol r * avg (fun x => kin6 w (fderiv ℝ ψ x)) (place r) := by
      have hs : sides (place r) ∈ Tri := by rwa [sides_place hr]
      have k := kin6_sides w (f := fun r => root ψ d (place r)) (Tri.pos hs) ((rs.contDiffAt.comp _ (place_smooth hs)).differentiableAt one_ne_zero)
      --> k : kin6 w (fderiv ℝ (fun x => root ψ d (place (sides x))) (place r)) = kin w (sides (place r)) (grad (fun r => root ψ d (place r)) (sides (place r))) (grad (fun r => root ψ d (place r)) (sides (place r))) / vol (sides (place r))
      have : (fun x => root ψ d (place (sides x))) =ᶠ[𝓝 (place r)] root ψ d := by
        filter_upwards [continuous_sides.continuousAt.eventually (isOpen_Tri.mem_nhds hs)] with x hx
        --> x : E
        --> hx : sides x 0 < sides x 1 + sides x 2 ∧ sides x 1 < sides x 0 + sides x 2 ∧ sides x 2 < sides x 0 + sides x 1
        --> ⊢ root ψ d (place (sides x)) = root ψ d x
        simp only [root, avg_sides _ (sides_place hx)]
      rw [this.fderiv_eq, sides_place hr] at k
      --> k : kin6 w (fderiv ℝ (root ψ d) (place r)) = kin w r (grad (fun r => root ψ d (place r)) r) (grad (fun r => root ψ d (place r)) r) / vol r
      rw [← div_le_iff₀' (vol_pos (Tri.pos hr)), ← k]
      --> ⊢ kin6 w (fderiv ℝ (root ψ d) (place r)) ≤ avg (fun x => kin6 w (fderiv ℝ ψ x)) (place r)
      exact root_kin hw h hc hd _
    refine le_trans (le_of_eq ?_) ((H f f1 f2).trans ?_)
    --> ⊢ g * ∫ (r : V) in Tri, pot r * root ψ d (place (r + fun x => d)) ^ 2 = g * PP pot f f
    · congr 1; /-> ⊢ ∫ (r : V) in Tri, pot r * root ψ d (place (r + fun x => d)) ^ 2 = PP pot f f -/ exact setIntegral_congr_fun mTri fun r hr => by rw [f3 r hr, sq]
    --> ⊢ TT w f f ≤ ∫ (r : V) in Tri, vol r * avg (fun x => kin6 w (fderiv ℝ ψ x)) (place r)
    rw [TT, ← integral_indicator mTri, ← integral_indicator mTri]
    --> ⊢ ∫ (x : V), Tri.indicator (fun r => kin w r (grad f r) (grad f r)) x ∂volume ≤ ∫ (x : V), Tri.indicator (fun r => …) x ∂volume
    conv_rhs => rw [← integral_add_right_eq_self _ fun _ => d]
    --> ⊢ … ≤ ∫ (x : Fin 3 → ℝ), Tri.indicator … (x + fun x => d) ∂volume
    refine integral_mono ((integrable_kin w f1 f2).integrable_indicator mTri) ((ik.integrable_indicator mTri).comp_add_right _) fun r => ?_
    --> r : V  ⊢ Tri.indicator … r ≤ Tri.indicator … (r + fun x => d)
    dsimp only
    by_cases hr : r ∈ Tri
    --> hr : r ∈ Tri
    · have hs := Tri.shift hr hd.le
      --> hs : (r + fun x => d) ∈ Tri
      rw [indicator_of_mem hr, indicator_of_mem hs]
      --> ⊢ kin w r (grad f r) (grad f r) ≤ vol (r + fun x => d) * avg (fun x => kin6 w (fderiv ℝ ψ x)) (place (r + fun x => d))
      have : grad f r = grad (fun r => root ψ d (place r)) (r + fun _ => d) := by
        unfold grad
        --> ⊢ (fun i => (fderiv ℝ f r) (Pi.single i 1)) = fun i => (fderiv ℝ (fun r => root ψ d (place r)) (r + fun x => d)) (Pi.single i 1)
        rw [(eventuallyEq_of_mem (isOpen_Tri.mem_nhds hr) f3).fderiv_eq, fderiv_comp_add_right (f := fun r => root ψ d (place r))]
      --> this : grad f r = grad (fun r => root ψ d (place r)) (r + fun x => d)
      rw [this]
      --> ⊢ kin w r (grad (fun r => root ψ d (place r)) (r + fun x => d)) (grad (fun r => root ψ d (place r)) (r + fun x => d)) ≤ …
      exact (kin_mono hw hr _ hd.le).trans (pt _ hs)
    --> hr : r ∉ Tri
    · rw [indicator_of_notMem hr]
      --> ⊢ 0 ≤ Tri.indicator (fun r => vol r * avg (fun x => kin6 w (fderiv ℝ ψ x)) (place r)) (r + fun x => d)
      exact indicator_nonneg (fun r hr => (kin_nonneg hw hr _).trans (pt r hr)) _
  --> step : ∀ (d : ℝ), 0 < d → g * ∫ (r : V) in Tri, pot r * root ψ d (place (r + fun x => d)) ^ 2 ≤ ∫ (r : V) in Tri, vol r * avg (fun x => kin6 w (fderiv ℝ ψ x)) (place r)
  refine le_of_tendsto (x := 𝓝[>] (0 : ℝ)) (Tendsto.const_mul g ?_) (eventually_mem_nhdsWithin.mono step)
  --> ⊢ Tendsto (fun x => ∫ (r : V) in Tri, pot r * root ψ x (place (r + fun x_1 => x)) ^ 2) (𝓝[>] 0) (𝓝 (∫ (x : V) in Tri, … ∂volume))
  obtain ⟨C, hC⟩ := (c.mul c).bounded_above_of_compact_support hc.mul_left
  --> C : ℝ;  hC : ∀ (x : E), ‖(ψ * ψ) x‖ ≤ C
  refine tendsto_integral_filter_of_dominated_convergence ((Metric.closedBall 0 M).indicator fun r => |pot r| * C)
    (.of_forall fun d => Measurable.aestronglyMeasurable (by unfold root; fun_prop)) ?_
    ((ContinuousOn.integrableOn_compact (isCompact_closedBall _ _) (by fun_prop)).integrable_indicator Metric.isClosed_closedBall.measurableSet) ?_
  --> ⊢ ∀ᶠ (n : ℝ) in 𝓝[>] 0, ∀ᵐ (a : V) ∂volume.restrict Tri, ‖pot a * root ψ n (place (a + fun x => n)) ^ 2‖ ≤ (Metric.closedBall 0 M).indicator (fun r => |pot r| * C) a
  · filter_upwards [eventually_mem_nhdsWithin] with d (hd : 0 < d)
    --> d : ℝ;  hd : 0 < d
    --> ⊢ ∀ᵐ (a : V) ∂volume.restrict Tri, ‖pot a * root ψ d (place (a + fun x => d)) ^ 2‖ ≤ …
    filter_upwards [ae_restrict_mem mTri] with r hr
    --> r : V;  hr : r ∈ Tri
    --> ⊢ ‖pot r * root ψ d (place (r + fun x => d)) ^ 2‖ ≤ (Metric.closedBall 0 M).indicator (fun r => |pot r| * C) r
    by_cases hb : r ∈ Metric.closedBall 0 M
    --> hb : r ∈ Metric.closedBall 0 M
    · rw [indicator_of_mem hb, norm_mul, Real.norm_of_nonneg (sq_nonneg _)]
      --> ⊢ ‖pot r‖ * root ψ d (place (r + fun x => d)) ^ 2 ≤ |pot r| * C
      refine mul_le_mul_of_nonneg_left ?_ (abs_nonneg _)
      --> ⊢ root ψ d (place (r + fun x => d)) ^ 2 ≤ C
      generalize place _ = x
      --> x : E  ⊢ root ψ d x ^ 2 ≤ C
      have b : ‖avg (fun x => ψ x * ψ x) x‖ ≤ C * haar.real univ := norm_integral_le_of_norm_le_const (.of_forall fun _ => hC _)
      have n := avg_nonneg ψ x
      --> n : 0 ≤ avg (fun x => ψ x * ψ x) x
      simp only [Real.norm_of_nonneg n, probReal_univ] at b
      --> b : avg (fun x => ψ x * ψ x) x ≤ C * 1
      have q := Real.sq_sqrt (add_nonneg n (sq_nonneg d))
      --> q : √(avg (fun x => ψ x * ψ x) x + d ^ 2) ^ 2 = avg (fun x => ψ x * ψ x) x + d ^ 2
      have := Real.le_sqrt_of_sq_le (le_add_of_nonneg_left (a := d ^ 2) n)
      --> this : d ≤ √(avg (fun x => ψ x * ψ x) x + d ^ 2)
      unfold root; /-> ⊢ (√(avg (fun x => ψ x * ψ x) x + d ^ 2) - d) ^ 2 ≤ C -/ nlinarith
    --> hb : r ∉ Metric.closedBall 0 M
    · rw [indicator_of_notMem hb, zero d hd]; /-> ⊢ ‖pot r * 0 ^ 2‖ ≤ 0 -/ · simp
      --> ⊢ M < ‖sides (place (r + fun x => d))‖
      rw [sides_place (Tri.shift hr hd.le)]
      --> ⊢ M < ‖r + fun x => d‖
      refine lt_of_lt_of_le (b := ‖r‖) (by simpa using hb) ((pi_norm_le_iff_of_nonneg (norm_nonneg _)).2 fun i => le_trans ?_ (norm_le_pi_norm _ i))
      --> i : Fin 3  ⊢ ‖r i‖ ≤ ‖(r + fun x => d) i‖
      have := Tri.pos hr i
      --> this : 0 < r i
      simp only [Pi.add_apply, Real.norm_eq_abs]; /-> ⊢ |r i| ≤ |r i + d| -/ apply abs_le_abs <;> linarith
  --> ⊢ ∀ᵐ (a : V) ∂volume.restrict Tri, Tendsto (fun n => pot a * root ψ n (place (a + fun x => n)) ^ 2) (𝓝[>] 0) (𝓝 (pot a * avg (fun x => ψ x * ψ x) (place a)))
  · filter_upwards [ae_restrict_mem mTri] with r hr
    --> r : V;  hr : r ∈ Tri
    --> ⊢ Tendsto (fun n => pot r * root ψ n (place (r + fun x => n)) ^ 2) (𝓝[>] 0) (𝓝 (pot r * avg (fun x => ψ x * ψ x) (place r)))
    have z : (r + fun _ => (0 : ℝ)) = r := add_zero r
    --> z : (r + fun x => 0) = r
    have a : ContinuousAt (fun d : ℝ => avg (fun x => ψ x * ψ x) (place (r + fun _ => d))) 0 :=
      ca.continuousAt.comp ((place_smooth hr).continuousAt.comp_of_eq (by fun_prop) z)
    --> a : ContinuousAt (fun d => avg (fun x => ψ x * ψ x) (place (r + fun x => d))) 0
    have b : ContinuousAt (fun d : ℝ => pot r * root ψ d (place (r + fun _ => d)) ^ 2) 0 :=
      continuousAt_const.mul (((a.add (continuousAt_id.pow 2)).sqrt.sub continuousAt_id).pow 2)
    --> b : ContinuousAt (fun d => pot r * root ψ d (place (r + fun x => d)) ^ 2) 0
    convert b.tendsto.mono_left nhdsWithin_le_nhds using 2
    --> ⊢ pot r * avg (fun x => ψ x * ψ x) (place r) = pot r * root ψ 0 (place (r + fun x => 0)) ^ 2
    simp [root, z, avg_nonneg]
end Y
end
/-! # Locally Lipschitz functions of finite energy are limits of test functions. Temple's inequality. -/
noncomputable section
namespace Y
open MeasureTheory Set Filter Topology Convolution

def LipAt (f : V → ℝ) (r : V) : Prop := ∃ K, ∃ s ∈ 𝓝 r, LipschitzOnWith K f s
lemma LipAt.of {f : V → ℝ} {r : V} (h : ContDiffAt ℝ 1 f r) : LipAt f r := h.exists_lipschitzOnWith
lemma LipAt.comp {f g : V → ℝ} {r : V} (hf : LipAt f r) (hg : LipAt g r) (Φ : ℝ × ℝ → ℝ) (h : ContDiff ℝ 1 Φ) :
    LipAt (fun r => Φ (f r, g r)) r := by
  obtain ⟨K, s, hs, a⟩ := hf
  --> K : NNReal;  s : Set V;  hs : s ∈ 𝓝 r;  a : LipschitzOnWith K f s
  obtain ⟨L, t, ht, b⟩ := hg
  --> L : NNReal;  t : Set V;  ht : t ∈ 𝓝 r;  b : LipschitzOnWith L g t
  obtain ⟨M, u, hu, c⟩ := (h.contDiffAt (x := (f r, g r))).exists_lipschitzOnWith
  --> M : NNReal;  u : Set (ℝ × ℝ);  hu : u ∈ 𝓝 (f r, g r);  c : LipschitzOnWith M Φ u
  have p := (a.mono inter_subset_left).prodMk (b.mono inter_subset_right)
  --> p : LipschitzOnWith (max K L) (fun x => (f x, g x)) (s ∩ t)
  exact ⟨_, _, inter_mem (inter_mem hs ht) (p.continuousOn.continuousAt (inter_mem hs ht) hu),
    c.comp (p.mono inter_subset_left) fun _ h => h.2⟩
lemma lip_of_pointwise {f : V → ℝ} {s : Set V} {K : NNReal} (hs : Convex ℝ s)
    (h : ∀ x ∈ s, ∀ᶠ y in 𝓝 x, dist (f y) (f x) ≤ K * dist y x) : LipschitzOnWith K f s := by
  refine .of_dist_le_mul fun y hy x hx => ?_
  --> y : V;  hy : y ∈ s;  x : V;  hx : x ∈ s  ⊢ dist (f y) (f x) ≤ ↑K * dist y x
  have m (t : ℝ) (ht : t ∈ Icc 0 1) := hs.lineMap_mem hx hy ht
  --> m : ∀ t ∈ Icc 0 1, (AffineMap.lineMap x y) t ∈ s
  have l : Continuous (AffineMap.lineMap x y : ℝ → V) := AffineMap.lineMap_continuous
  have c : ContinuousOn (fun t : ℝ => f (AffineMap.lineMap x y t)) (Icc 0 1) := fun t ht => by
    --> t : ℝ;  ht : t ∈ Icc 0 1  ⊢ ContinuousWithinAt (fun t => f ((AffineMap.lineMap x y) t)) (Icc 0 1) t
    obtain ⟨e, he, k⟩ := Metric.eventually_nhds_iff.1 (h _ (m t ht))
    --> e : ℝ;  he : e > 0
    --> k : ∀ ⦃y_1 : V⦄, dist y_1 ((AffineMap.lineMap x y) t) < e → dist (f y_1) (f ((AffineMap.lineMap x y) t)) ≤ ↑K * dist y_1 ((AffineMap.lineMap x y) t)
    exact ((continuousAt_of_locally_lipschitz he K k).comp l.continuousAt).continuousWithinAt
  have : Icc (0 : ℝ) 1 ⊆ {t | dist (f (AffineMap.lineMap x y t)) (f x) ≤ K * (t * dist x y)} := by
    apply IsClosed.Icc_subset_of_forall_mem_nhdsWithin
    --> ⊢ IsClosed ({t | dist (f ((AffineMap.lineMap x y) t)) (f x) ≤ ↑K * (t * dist x y)} ∩ Icc 0 1)
    · rw [inter_comm]; /-> ⊢ IsClosed (Icc 0 1 ∩ {t | dist (f ((AffineMap.lineMap x y) t)) (f x) ≤ ↑K * (t * dist x y)}) -/ exact isClosed_Icc.isClosed_le (fun t ht => (c t ht).dist continuousWithinAt_const) (by fun_prop)
    --> ⊢ 0 ∈ {t | dist (f ((AffineMap.lineMap x y) t)) (f x) ≤ ↑K * (t * dist x y)}
    · simp
    --> ⊢ ∀ x_1 ∈ … ∩ Ico 0 1, {t | dist (f ((AffineMap.lineMap x y) t)) (f x) ≤ ↑K * (t * dist x y)} ∈ 𝓝[>] x_1
    rintro t ⟨a, b⟩
    --> t : ℝ;  a : t ∈ {t | dist (f ((AffineMap.lineMap x y) t)) (f x) ≤ ↑K * (t * dist x y)}
    --> b : t ∈ Ico 0 1  ⊢ {t | dist (f ((AffineMap.lineMap x y) t)) (f x) ≤ ↑K * (t * dist x y)} ∈ 𝓝[>] t
    filter_upwards [self_mem_nhdsWithin, nhdsWithin_le_nhds (l.continuousAt.eventually (h _ (m t (Ico_subset_Icc_self b))))] with u (hu : t < u) k
    --> u : ℝ;  hu : t < u
    --> k : dist (f ((AffineMap.lineMap x y) u)) (f ((AffineMap.lineMap x y) t)) ≤ ↑K * dist ((AffineMap.lineMap x y) u) ((AffineMap.lineMap x y) t)
    --> ⊢ dist (f ((AffineMap.lineMap x y) u)) (f x) ≤ ↑K * (u * dist x y)
    simp only [mem_setOf_eq, dist_lineMap_lineMap, Real.dist_eq u t, abs_of_pos (sub_pos.2 hu)] at k a ⊢
    --> k : dist (f ((AffineMap.lineMap x y) u)) (f ((AffineMap.lineMap x y) t)) ≤ ↑K * ((u - t) * dist x y)
    --> a : dist (f ((AffineMap.lineMap x y) t)) (f x) ≤ ↑K * (t * dist x y)
    linarith [dist_triangle (f (AffineMap.lineMap x y u)) (f (AffineMap.lineMap x y t)) (f x)]
  simpa [dist_comm x y] using this (right_mem_Icc.2 zero_le_one)

lemma smooth_indicator {U K : Set V} {g : V → ℝ} (hU : IsOpen U) (hK : IsClosed K) (sub : K ⊆ U)
    (hg : ∀ r ∈ U, ContDiffAt ℝ 1 g r) (z : ∀ r ∈ U, g r ≠ 0 → r ∈ K) : ContDiff ℝ 1 (U.indicator g) ∧ tsupport (U.indicator g) ⊆ K := by
  have : tsupport (U.indicator g) ⊆ K := closure_minimal (by rw [support_indicator]; exact fun r h => z r h.1 h.2) hK
  refine ⟨contDiff_iff_contDiffAt.2 fun r => ?_, this⟩
  --> r : V  ⊢ ContDiffAt ℝ 1 (U.indicator g) r
  by_cases hr : r ∈ U
  --> hr : r ∈ U
  · exact (hg r hr).congr_of_eventuallyEq (eventuallyEq_of_mem (hU.mem_nhds hr) fun _ h => indicator_of_mem h _)
  --> hr : r ∉ U
  · exact (contDiffAt_const (c := 0)).congr_of_eventuallyEq (notMem_tsupport_iff_eventuallyEq.1 fun h => hr (sub (this h)))

variable {w : V} {f g : V → ℝ}
lemma kin_comb (w r p q : V) (a b : ℝ) : kin w r (a • p + b • q) (a • p + b • q) =
    a ^ 2 * kin w r p p + 2 * a * b * kin w r p q + b ^ 2 * kin w r q q := by simp [kin]; ring
lemma kin_abs (hw : w ∈ Pos) {r : V} (hr : r ∈ Tri) (p q : V) : |kin w r p q| ≤ kin w r p p + kin w r q q := by
  have a := kin_nonneg hw hr ((1 : ℝ) • p + (1 : ℝ) • q)
  --> a : 0 ≤ kin w r (1 • p + 1 • q) (1 • p + 1 • q)
  have b := kin_nonneg hw hr ((1 : ℝ) • p + (-1 : ℝ) • q)
  --> b : 0 ≤ kin w r (1 • p + -1 • q) (1 • p + -1 • q)
  rw [kin_comb] at a b
  --> a : 0 ≤ 1 ^ 2 * kin w r p p + 2 * 1 * 1 * kin w r p q + 1 ^ 2 * kin w r q q
  --> b : 0 ≤ 1 ^ 2 * kin w r p p + 2 * 1 * -1 * kin w r p q + (-1) ^ 2 * kin w r q q
  rw [abs_le]; /-> ⊢ -(kin w r p p + kin w r q q) ≤ kin w r p q ∧ kin w r p q ≤ kin w r p p + kin w r q q -/ constructor <;> linarith
lemma kin_le_dens {r : V} (hr : r ∈ Tri) (a : ℝ) (p : V) : kin w r p p ≤ dens w r a p :=
  le_add_of_nonneg_right (mul_nonneg (hardy_pos (Tri.pos hr)).le (sq_nonneg _))
lemma hardy_le_dens (hw : w ∈ Pos) {r : V} (hr : r ∈ Tri) (a : ℝ) (p : V) : hardy r * a ^ 2 ≤ dens w r a p :=
  le_add_of_nonneg_left (kin_nonneg hw hr p)
lemma dens_nonneg (hw : w ∈ Pos) {r : V} (hr : r ∈ Tri) (a : ℝ) (p : V) : 0 ≤ dens w r a p :=
  (kin_nonneg hw hr p).trans (kin_le_dens hr a p)
lemma tri_mono {F B : V → ℝ} (hB : IntegrableOn B Tri) (m : AEMeasurable F (volume.restrict Tri)) (h : ∀ r ∈ Tri, |F r| ≤ B r) :
    Integrable F (volume.restrict Tri) := hB.mono' m.aestronglyMeasurable ((ae_restrict_mem mTri).mono h)
lemma lip_meas (h : ∀ r ∈ Pos, LipAt f r) : AEMeasurable f (volume.restrict Tri) :=
  ContinuousOn.aemeasurable (fun r hr => let ⟨_, _, a, b⟩ := h r (Tri.pos hr); (b.continuousOn.continuousAt a).continuousWithinAt) mTri
lemma Good.of_le (hw : w ∈ Pos) (h : ∀ r ∈ Pos, LipAt f r) {B : V → ℝ} (hB : IntegrableOn B Tri)
    (le : ∀ᵐ r ∂volume.restrict Tri, dens w r (f r) (grad f r) ≤ B r) : Good w f := by
  have := lip_meas h
  --> this : AEMeasurable f (volume.restrict Tri)
  refine ⟨h, hB.mono' (AEMeasurable.aestronglyMeasurable (.add (Measurable.aemeasurable (by unfold kin; fun_prop)) (by fun_prop))) ?_⟩
  --> ⊢ ∀ᵐ (a : V) ∂volume.restrict Tri, ‖dens w a (f a) (grad f a)‖ ≤ B a
  filter_upwards [le, ae_restrict_mem mTri] with r a b
  --> r : V;  a : dens w r (f r) (grad f r) ≤ B r;  b : r ∈ Tri  ⊢ ‖dens w r (f r) (grad f r)‖ ≤ B r
  rwa [Real.norm_of_nonneg (dens_nonneg hw b _ _)]
lemma Good.diff (h : Good w f) : ∀ᵐ r ∂volume.restrict Tri, DifferentiableAt ℝ f r := by
  rw [ae_restrict_iff' mTri, ae_iff]
  --> ⊢ volume {a | ¬(a ∈ Tri → DifferentiableAt ℝ f a)} = 0
  refine measure_null_of_locally_null _ fun r hr => ?_
  --> r : V;  hr : r ∈ {a | ¬(a ∈ Tri → DifferentiableAt ℝ f a)}
  --> ⊢ ∃ u ∈ 𝓝[{a | ¬(a ∈ Tri → DifferentiableAt ℝ f a)}] r, volume u = 0
  obtain ⟨K, s, hs, l⟩ := h.lip r (Tri.pos (Classical.not_imp.1 hr).1)
  --> K : NNReal;  s : Set V;  hs : s ∈ 𝓝 r;  l : LipschitzOnWith K f s
  refine ⟨_, inter_mem_nhdsWithin _ (interior_mem_nhds.2 hs), measure_mono_null ?_ (ae_iff.1 (l.ae_differentiableWithinAt_of_mem (μ := volume)))⟩
  --> ⊢ {a | ¬(a ∈ Tri → DifferentiableAt ℝ f a)} ∩ interior s ⊆ {a | ¬(a ∈ s → DifferentiableWithinAt ℝ f s a)}
  exact fun x hx k => hx.1 fun _ => (k (interior_subset hx.2)).differentiableAt (mem_interior_iff_mem_nhds.1 hx.2)

structure L2 (f : V → ℝ) : Prop where
  meas : AEMeasurable f (volume.restrict Tri)
  int : IntegrableOn (fun r => hardy r * f r ^ 2) Tri
structure Weight (W : V → ℝ) : Prop where
  meas : Measurable W
  le : ∀ r ∈ Tri, 0 ≤ W r ∧ W r ≤ 3 * hardy r
lemma Good.l2 (hw : w ∈ Pos) (h : Good w f) : L2 f :=
  have := lip_meas h.lip
  ⟨this, tri_mono h.int (by fun_prop) fun r hr => by
    --> ⊢ |hardy r * f r ^ 2| ≤ dens w r (f r) (grad f r)
    rw [abs_of_nonneg (mul_nonneg (hardy_pos (Tri.pos hr)).le (sq_nonneg _))]; /-> ⊢ hardy r * f r ^ 2 ≤ dens w r (f r) (grad f r) -/ exact hardy_le_dens hw hr _ _⟩
lemma Weight.abs {W} (h : Weight W) {r : V} (hr : r ∈ Tri) (a b : ℝ) : |W r * (a * b)| ≤ 3 * (hardy r * a ^ 2 + hardy r * b ^ 2) := by
  obtain ⟨x, y⟩ := h.le r hr
  --> x : 0 ≤ W r;  y : W r ≤ 3 * hardy r
  have : |a * b| ≤ a ^ 2 + b ^ 2 := by rw [abs_le]; /-> ⊢ -(a ^ 2 + b ^ 2) ≤ a * b ∧ a * b ≤ a ^ 2 + b ^ 2 -/ constructor <;> nlinarith [sq_nonneg (a + b), sq_nonneg (a - b)]
  rw [abs_mul, abs_of_nonneg x]; /-> ⊢ W r * |a * b| ≤ 3 * (hardy r * a ^ 2 + hardy r * b ^ 2) -/ linarith [mul_le_mul y this (abs_nonneg _) (x.trans y)]
lemma Weight.int {W} (h : Weight W) (a : L2 f) (b : L2 g) : Integrable (fun r => W r * (f r * g r)) (volume.restrict Tri) :=
  tri_mono ((a.int.add b.int).const_mul 3) (h.meas.aemeasurable.mul (a.meas.mul b.meas)) fun _ hr => h.abs hr _ _
lemma Good.kinInt (hw : w ∈ Pos) (a : Good w f) (b : Good w g) : Integrable (fun r => kin w r (grad f r) (grad g r)) (volume.restrict Tri) :=
  tri_mono (a.int.add b.int) (Measurable.aemeasurable (by unfold kin; fun_prop))
    fun _ hr => (kin_abs hw hr _ _).trans (add_le_add (kin_le_dens hr _ _) (kin_le_dens hr _ _))
lemma weight_hardy : Weight hardy := ⟨by fun_prop, fun r hr => by have := hardy_pos (Tri.pos hr); /-> this : 0 < hardy r  ⊢ 0 ≤ hardy r ∧ hardy r ≤ 3 * hardy r -/ constructor <;> linarith⟩
lemma yuk_le {r : V} (h : r ∈ Pos) (i : Fin 3) {c : ℝ} (hc : r i * Real.exp (-r i) ≤ c) : 0 ≤ vol r * yuk (r i) ∧ vol r * yuk (r i) ≤ c * hardy r := by
  have := h i; have := vol_pos h; have := least_pos h
  --> this✝¹ : 0 < r i;  this✝ : 0 < vol r;  this : 0 < least r
  refine ⟨by unfold yuk; positivity, le_trans ?_ (mul_le_mul_of_nonneg_right hc (hardy_pos h).le)⟩
  --> ⊢ vol r * yuk (r i) ≤ r i * Real.exp (-r i) * hardy r
  calc _ = r i * Real.exp (-r i) * (vol r / r i ^ 2) := by unfold yuk; /-> ⊢ vol r * (Real.exp (-r i) / r i) = r i * Real.exp (-r i) * (vol r / r i ^ 2) -/ field_simp
    _ ≤ _ := by unfold hardy; gcongr; /-> ⊢ least r ≤ r i -/ exact least_le r i
lemma weight_pot : Weight pot := by
  refine ⟨by fun_prop, fun r hr => ?_⟩
  --> r : V;  hr : r ∈ Tri  ⊢ 0 ≤ pot r ∧ pot r ≤ 3 * hardy r
  have k (i : Fin 3) := yuk_le (Tri.pos hr) i (c := 1) (by rw [Real.exp_neg]; field_simp; /-> i : Fin 3  ⊢ r i ≤ Real.exp (r i) -/ linarith [Real.add_one_le_exp (r i)])
  --> k : ∀ (i : Fin 3), 0 ≤ vol r * yuk (r i) ∧ vol r * yuk (r i) ≤ 1 * hardy r
  obtain ⟨⟨_, _⟩, ⟨_, _⟩, _, _⟩ := all3.1 k
  --> left✝² : 0 ≤ vol r * yuk (r 0);  right✝² : vol r * yuk (r 0) ≤ 1 * hardy r
  --> left✝¹ : 0 ≤ vol r * yuk (r 1);  right✝¹ : vol r * yuk (r 1) ≤ 1 * hardy r
  --> left✝ : 0 ≤ vol r * yuk (r 2);  right✝ : vol r * yuk (r 2) ≤ 1 * hardy r
  rw [← vol_yuk3 (Tri.pos hr), yuk3]; /-> ⊢ 0 ≤ vol r * (yuk (r 0) + yuk (r 1) + yuk (r 2)) ∧ vol r * (yuk (r 0) + yuk (r 1) + yuk (r 2)) ≤ 3 * hardy r -/ constructor <;> linarith
lemma Good.of_c1 (h : ContDiff ℝ 1 f) (hc : HasCompactSupport f) (i : IntegrableOn (fun r => hardy r * f r ^ 2) Tri) : Good w f :=
  ⟨fun _ _ => LipAt.of h.contDiffAt, (integrable_kin w h hc).add i⟩

structure Conv (w : V) (F : ℕ → V → ℝ) (f : V → ℝ) : Prop where
  good : ∀ n, Good w (F n)
  dom : ∃ B, IntegrableOn B Tri ∧ ∀ n, ∀ᵐ r ∂volume.restrict Tri, dens w r (F n r) (grad (F n) r) ≤ B r
  lim : ∀ᵐ r ∂volume.restrict Tri, Tendsto (fun n => (F n r, grad (F n) r)) atTop (𝓝 (f r, grad f r))
lemma Conv.tendsto {F} (h : Conv w F f) (I : V → ℝ × V → ℝ) (c : ∀ r, Continuous (I r)) {b : V → ℝ} (hb : IntegrableOn b Tri)
    (m : ∀ f, Good w f → Integrable (fun r => I r (f r, grad f r)) (volume.restrict Tri))
    (le : ∀ r ∈ Tri, ∀ a p, |I r (a, p)| ≤ 6 * dens w r a p + b r) :
    Tendsto (fun n => ∫ r in Tri, I r (F n r, grad (F n) r)) atTop (𝓝 (∫ r in Tri, I r (f r, grad f r))) := by
  obtain ⟨B, hB, d⟩ := h.dom
  --> B : V → ℝ;  hB : IntegrableOn B Tri volume
  --> d : ∀ (n : ℕ), ∀ᵐ (r : V) ∂volume.restrict Tri, dens w r (F n r) (grad (F n) r) ≤ B r
  refine tendsto_integral_of_dominated_convergence (fun r => 6 * B r + b r) (fun n => (m _ (h.good n)).1) ((hB.const_mul 6).add hb) (fun n => ?_)
    (h.lim.mono fun r hr => ((c r).tendsto _).comp hr)
  --> n : ℕ  ⊢ ∀ᵐ (a : V) ∂volume.restrict Tri, ‖I a (F n a, grad (F n) a)‖ ≤ 6 * B a + b a
  filter_upwards [d n, ae_restrict_mem mTri] with r x y
  --> r : V;  x : dens w r (F n r) (grad (F n) r) ≤ B r;  y : r ∈ Tri
  --> ⊢ ‖I r (F n r, grad (F n) r)‖ ≤ 6 * B r + b r
  exact (le r y _ _).trans (by linarith)
lemma Conv.tt (hw : w ∈ Pos) {F} (h : Conv w F f) : Tendsto (fun n => TT w (F n) (F n)) atTop (𝓝 (TT w f f)) :=
  h.tendsto (fun r j => kin w r j.2 j.2) (fun r => by unfold kin; fun_prop) integrableOn_zero (fun f a => a.kinInt hw a) fun r hr a p => by
    --> ⊢ |kin w r (a, p).2 (a, p).2| ≤ 6 * dens w r a p + 0
    rw [abs_of_nonneg (kin_nonneg hw hr _)]; /-> ⊢ kin w r (a, p).2 (a, p).2 ≤ 6 * dens w r a p + 0 -/ linarith [kin_le_dens (w := w) hr a p, dens_nonneg hw hr a p]
lemma Conv.pp (hw : w ∈ Pos) {F W} (h : Conv w F f) (hW : Weight W) : Tendsto (fun n => PP W (F n) (F n)) atTop (𝓝 (PP W f f)) :=
  h.tendsto (fun r j => W r * (j.1 * j.1)) (fun r => by fun_prop) integrableOn_zero (fun f a => hW.int (a.l2 hw) (a.l2 hw)) fun r hr a p => by
    --> ⊢ |W r * ((a, p).1 * (a, p).1)| ≤ 6 * dens w r a p + 0
    linarith [hW.abs hr a a, hardy_le_dens hw hr a p]
lemma Conv.tt' (hw : w ∈ Pos) {F} (h : Conv w F f) (hg : Good w g) : Tendsto (fun n => TT w g (F n)) atTop (𝓝 (TT w g f)) :=
  h.tendsto (fun r j => kin w r (grad g r) j.2) (fun r => by unfold kin; fun_prop) (hg.kinInt hw hg) (fun f a => hg.kinInt hw a) fun r hr a p => by
    --> ⊢ |kin w r (grad g r) (a, p).2| ≤ 6 * dens w r a p + kin w r (grad g r) (grad g r)
    linarith [kin_le_dens (w := w) hr a p, dens_nonneg hw hr a p, kin_abs hw hr (grad g r) p]
lemma Conv.pp' (hw : w ∈ Pos) {F W} (h : Conv w F f) (hW : Weight W) (hg : L2 g) : Tendsto (fun n => PP W g (F n)) atTop (𝓝 (PP W g f)) :=
  h.tendsto (fun r j => W r * (g r * j.1)) (fun r => by fun_prop) (hg.int.const_mul 3) (fun f a => hW.int hg (a.l2 hw)) fun r hr a p => by
    --> ⊢ |W r * (g r * (a, p).1)| ≤ 6 * dens w r a p + 3 * (hardy r * g r ^ 2)
    linarith [hW.abs hr (g r) a, hardy_le_dens hw hr a p, dens_nonneg hw hr a p]

lemma dominate (w : V) {S : Set V} (hS : IsCompact S) (sub : S ⊆ Pos) (C D : ℝ) : ∃ B, IntegrableOn B Tri ∧
    ∀ f : V → ℝ, tsupport f ⊆ S → ∀ r, ‖f r‖ ≤ C → ‖fderiv ℝ f r‖ ≤ D → dens w r (f r) (grad f r) ≤ B r := by
  obtain ⟨M, hM⟩ := (hS.prod ((isCompact_closedBall (0 : ℝ) C).prod (isCompact_closedBall (0 : V →L[ℝ] ℝ) D))).exists_bound_of_continuousOn
    (f := fun z => dens w z.1 z.2.1 fun i => z.2.2 (Pi.single i 1)) (fun z hz => ContinuousAt.continuousWithinAt (by
      --> z : V × ℝ × (V →L[ℝ] ℝ);  hz : z ∈ S ×ˢ Metric.closedBall 0 C ×ˢ Metric.closedBall 0 D
      --> ⊢ ContinuousAt (fun z => dens w z.1 z.2.1 fun i => z.2.2 (Pi.single i 1)) z
      have := least_pos (sub hz.1)
      --> this : 0 < least z.1
      refine .add (Continuous.continuousAt (by unfold kin; fun_prop)) ?_
      --> ⊢ ContinuousAt (fun z => hardy z.1 * z.2.1 ^ 2) z
      unfold hardy; /-> ⊢ ContinuousAt (fun z => vol z.1 / least z.1 ^ 2 * z.2.1 ^ 2) z -/ fun_prop (disch := positivity)))
  --> M : ℝ
  --> hM : ∀ x ∈ S ×ˢ Metric.closedBall 0 C ×ˢ Metric.closedBall 0 D, ‖dens w x.1 x.2.1 fun i => x.2.2 (Pi.single i 1)‖ ≤ M
  refine ⟨S.indicator fun _ => M, ((integrableOn_const hS.measure_ne_top).integrable_indicator hS.measurableSet).integrableOn, fun f hf r a b => ?_⟩
  --> f : V → ℝ;  hf : tsupport f ⊆ S;  r : V;  a : ‖f r‖ ≤ C;  b : ‖fderiv ℝ f r‖ ≤ D
  --> ⊢ dens w r (f r) (grad f r) ≤ S.indicator (fun x => M) r
  by_cases hr : r ∈ S
  --> hr : r ∈ S
  · rw [indicator_of_mem hr]; /-> ⊢ dens w r (f r) (grad f r) ≤ M -/ exact (le_abs_self _).trans (hM (r, f r, fderiv ℝ f r) ⟨hr, by simpa using a, by simpa using b⟩)
  --> hr : r ∉ S
  · have : r ∉ tsupport f := fun h => hr (hf h)
    simp [hr, dens, kin, grad_zero this, image_eq_zero_of_notMem_tsupport this]
lemma Test.good (hw : w ∈ Pos) (h : Test f) : Good w f := by
  obtain ⟨C, hC⟩ := h.c1.continuous.bounded_above_of_compact_support h.compact
  --> C : ℝ;  hC : ∀ (x : V), ‖f x‖ ≤ C
  obtain ⟨D, hD⟩ := (h.c1.continuous_fderiv one_ne_zero).bounded_above_of_compact_support (h.compact.fderiv ℝ)
  --> D : ℝ;  hD : ∀ (x : V), ‖fderiv ℝ f x‖ ≤ D
  obtain ⟨B, a, b⟩ := dominate w h.compact h.pos C D
  --> B : V → ℝ;  a : IntegrableOn B Tri volume
  --> b : ∀ (f_1 : V → ℝ), tsupport f_1 ⊆ tsupport f → ∀ (r : V), ‖f_1 r‖ ≤ C → ‖fderiv ℝ f_1 r‖ ≤ D → dens w r (f_1 r) (grad f_1 r) ≤ B r
  exact .of_le hw (fun _ _ => .of h.c1.contDiffAt) a (.of_forall fun r => b f le_rfl r (hC r) (hD r))

lemma mollify (hw : w ∈ Pos) (hl : LocallyLipschitz f) (hc : HasCompactSupport f) (sub : tsupport f ⊆ Pos) :
    ∃ F, (∀ n, Test (F n)) ∧ Conv w F f := by
  obtain ⟨K, hK⟩ : ∃ K, LipschitzWith K f := by
    obtain ⟨S, a, b⟩ := exists_compact_superset hc
    --> S : Set V;  a : IsCompact S;  b : tsupport f ⊆ interior S
    obtain ⟨K, hK⟩ := hl.locallyLipschitzOn.exists_lipschitzOnWith_of_compact a
    --> K : NNReal;  hK : LipschitzOnWith K f S
    refine ⟨K, lipschitzOnWith_univ.1 (lip_of_pointwise convex_univ fun x _ => ?_)⟩
    --> x : V;  x✝ : x ∈ univ  ⊢ ∀ᶠ (y : V) in 𝓝 x, dist (f y) (f x) ≤ ↑K * dist y x
    by_cases hx : x ∈ tsupport f
    --> hx : x ∈ tsupport f
    · filter_upwards [mem_interior_iff_mem_nhds.1 (b hx)] with y hy using hK.dist_le_mul _ hy _ (interior_subset (b hx))
    --> hx : x ∉ tsupport f
    · filter_upwards [notMem_tsupport_iff_eventuallyEq.1 hx] with y hy
      --> y : V;  hy : f y = 0 y
      simp [hy, image_eq_zero_of_notMem_tsupport hx]; /-> ⊢ 0 ≤ ↑K * dist y x -/ positivity
  obtain ⟨C, hC⟩ := hK.continuous.bounded_above_of_compact_support hc
  --> C : ℝ;  hC : ∀ (x : V), ‖f x‖ ≤ C
  obtain ⟨d, hd, hs⟩ := hc.isCompact.exists_cthickening_subset_open isOpen_Pos sub
  --> d : ℝ;  hd : 0 < d;  hs : Metric.cthickening d (tsupport f) ⊆ Pos
  let b (n : ℕ) : ContDiffBump (0 : V) := ⟨d * (1 / (n + 1)) / 2, d * (1 / (n + 1)), by positivity, half_lt_self (by positivity)⟩
  have tb : Tendsto (fun n => (b n).rOut) atTop (𝓝 0) := by simpa [b] using tendsto_one_div_add_atTop_nhds_zero_nat.const_mul d
  have rb : ∀ᶠ n in atTop, (b n).rOut ≤ 2 * (b n).rIn := .of_forall fun n => by simp only [b]; /-> n : ℕ  ⊢ d * (1 / (↑n + 1)) ≤ 2 * (d * (1 / (↑n + 1)) / 2) -/ linarith
  let F (n : ℕ) : V → ℝ := (b n).normed volume ⋆ f
  have li : LocallyIntegrable f := hK.continuous.locallyIntegrable
  have hD (x : V) : ‖fderiv ℝ f x‖ ≤ K := norm_fderiv_le_of_lipschitz ℝ hK
  have li' : LocallyIntegrable (fderiv ℝ f) := (memLp_top_of_bound (measurable_fderiv ℝ f).aestronglyMeasurable K (.of_forall hD)).locallyIntegrable le_top
  have supp (n : ℕ) : tsupport (F n) ⊆ Metric.cthickening d (tsupport f) := by
    refine closure_minimal ((support_convolution_subset _).trans ?_) Metric.isClosed_cthickening
    --> ⊢ Function.support ((b n).normed volume) + Function.support f ⊆ Metric.cthickening d (tsupport f)
    rintro _ ⟨x, hx, y, hy, rfl⟩
    --> x : V;  hx : x ∈ Function.support ((b n).normed volume);  y : V;  hy : y ∈ Function.support f
    --> ⊢ (fun x1 x2 => x1 + x2) x y ∈ Metric.cthickening d (tsupport f)
    rw [(b n).support_normed_eq, mem_ball_zero_iff] at hx
    --> hx : ‖x‖ < (b n).rOut
    refine Metric.mem_cthickening_of_dist_le _ y _ _ (subset_tsupport _ hy) ?_
    --> ⊢ dist ((fun x1 x2 => x1 + x2) x y) y ≤ d
    simp only [dist_add_self_left]
    --> ⊢ ‖x‖ ≤ d
    exact hx.le.trans (mul_le_of_le_one_right hd.le (by rw [div_le_one (by positivity)]; /-> ⊢ 1 ≤ ↑n + 1 -/ simp))
  have test (n : ℕ) : Test (F n) := ⟨(b n).hasCompactSupport_normed.contDiff_convolution_left _ (b n).contDiff_normed li,
    hc.isCompact.cthickening.of_isClosed_subset (isClosed_tsupport _) (supp n), (supp n).trans hs⟩
  have der (n : ℕ) (x : V) : fderiv ℝ (F n) x = ((b n).normed volume ⋆ fderiv ℝ f) x := by
    have cb := (b n).continuous_normed (μ := volume)
    --> cb : Continuous ((b n).normed volume)
    have cf := hK.continuous
    --> cf : Continuous f
    refine (hasFDerivAt_integral_of_dominated_loc_of_lip (F := fun x t => (b n).normed volume t • f (x - t))
      (F' := fun t => (b n).normed volume t • fderiv ℝ f (x - t)) (bound := fun t => (b n).normed volume t * K) univ_mem
      (.of_forall fun x => Continuous.aestronglyMeasurable (by fun_prop))
      (Continuous.integrable_of_hasCompactSupport (by fun_prop) (b n).hasCompactSupport_normed.mul_right)
      (cb.aestronglyMeasurable.smul ((measurable_fderiv ℝ f).comp (measurable_const_sub x)).aestronglyMeasurable)
      (.of_forall fun t => .of_dist_le_mul fun y _ z _ => ?_) ((b n).integrable_normed.mul_const _) ?_).2.fderiv
    --> t y : V;  x✝¹ : y ∈ univ;  z : V;  x✝ : z ∈ univ
    --> ⊢ dist ((b n).normed volume t • f (y - t)) ((b n).normed volume t • f (z - t)) ≤ ↑(Real.nnabs ((b n).normed volume t * ↑K)) * dist y z
    · have := hK.dist_le_mul (y - t) (z - t)
      --> this : dist (f (y - t)) (f (z - t)) ≤ ↑K * dist (y - t) (z - t)
      rw [dist_sub_right] at this
      --> this : dist (f (y - t)) (f (z - t)) ≤ ↑K * dist y z
      rw [dist_smul₀, Real.coe_nnabs, abs_mul, NNReal.abs_eq, mul_assoc]; /-> ⊢ ‖(b n).normed volume t‖ * dist (f (y - t)) (f (z - t)) ≤ |(b n).normed volume t| * (↑K * dist y z) -/ exact mul_le_mul_of_nonneg_left this (abs_nonneg _)
    --> ⊢ ∀ᵐ (a : V), HasFDerivAt (fun x => (b n).normed volume a • f (x - a)) ((b n).normed volume a • fderiv ℝ f (x - a)) x
    · filter_upwards [(Measure.measurePreserving_sub_left volume x).quasiMeasurePreserving.ae (hK.ae_differentiableAt (μ := volume))] with t ht
      --> t : V;  ht : DifferentiableAt ℝ f (x - t)
      --> ⊢ HasFDerivAt (fun x => (b n).normed volume t • f (x - t)) ((b n).normed volume t • fderiv ℝ f (x - t)) x
      exact ((hasFDerivAt_comp_sub t).2 ht.hasFDerivAt).const_smul ((b n).normed volume t)
  have bound {X : Type} [NormedAddCommGroup X] [NormedSpace ℝ X] [CompleteSpace X] (g : V → X) (hg : LocallyIntegrable g) (C : ℝ) (h : ∀ x, ‖g x‖ ≤ C) (n : ℕ) (x : V) :
      ‖((b n).normed volume ⋆ g) x‖ ≤ C := by
    simpa using dist_convolution_le (x₀ := x) (z₀ := 0) ((norm_nonneg _).trans (h 0)) (b n).support_normed_eq.subset (b n).nonneg_normed
      (b n).integral_normed hg.aestronglyMeasurable (fun x _ => by simpa using h x)
  obtain ⟨B, b1, b2⟩ := dominate w hc.isCompact.cthickening hs C K
  --> B : V → ℝ;  b1 : IntegrableOn B Tri volume
  --> b2 : ∀ (f_1 : V → ℝ), tsupport f_1 ⊆ Metric.cthickening d (tsupport f) → ∀ (r : V), ‖f_1 r‖ ≤ C → ‖fderiv ℝ f_1 r‖ ≤ ↑K → dens w r (f_1 r) (grad f_1 r) ≤ B r
  refine ⟨F, test, fun n => (test n).good hw, ⟨B, b1, fun n => .of_forall fun r => b2 _ (supp n) r (bound f li C hC n r) (der n r ▸ bound _ li' K hD n r)⟩, ae_restrict_of_ae ?_⟩
  --> ⊢ ∀ᵐ (x : V), Tendsto (fun n => (F n x, grad (F n) x)) atTop (𝓝 (f x, grad f x))
  filter_upwards [ContDiffBump.ae_convolution_tendsto_right_of_locallyIntegrable tb rb li,
    ContDiffBump.ae_convolution_tendsto_right_of_locallyIntegrable tb rb li'] with r x y
  --> r : V
  --> x : Tendsto (fun i => ((b i).normed volume ⋆[ContinuousLinearMap.lsmul ℝ ℝ, volume] f) r) atTop (𝓝 (f r))
  --> y : Tendsto (fun i => ((b i).normed volume ⋆[ContinuousLinearMap.lsmul ℝ ℝ, volume] fderiv ℝ f) r) atTop (𝓝 (fderiv ℝ f r))
  --> ⊢ Tendsto (fun n => (F n r, grad (F n) r)) atTop (𝓝 (f r, grad f r))
  refine x.prodMk_nhds (tendsto_pi_nhds.2 fun i => ?_)
  --> i : Fin 3  ⊢ Tendsto (fun i_1 => grad (F i_1) r i) atTop (𝓝 (grad f r i))
  simp only [grad, der]; /-> ⊢ Tendsto (fun i_1 => (((b i_1).normed volume ⋆[ContinuousLinearMap.lsmul ℝ ℝ, volume] fderiv ℝ f) r) (Pi.single i 1)) atTop (𝓝 ((fderiv ℝ f r) (Pi.single i 1))) -/ exact y.eval_const _

lemma cutoffs (hw : w ∈ Pos) : ∃ (k : ℕ → V → ℝ) (C : ℝ), 0 ≤ C ∧ (∀ n, ContDiff ℝ 1 (k n) ∧ HasCompactSupport (k n) ∧ tsupport (k n) ⊆ Pos) ∧
    ∀ r ∈ Tri, (∀ n, k n r ^ 2 ≤ 1 ∧ kin w r (grad (k n) r) (grad (k n) r) ≤ C * hardy r) ∧ ∀ᶠ n in atTop, k n =ᶠ[𝓝 r] 1 := by
  let b : ContDiffBump (0 : V) := ⟨1, 2, one_pos, one_lt_two⟩
  have sb : ContDiff ℝ 1 b := b.contDiff (n := 1)
  obtain ⟨D, hD⟩ := (sb.continuous_fderiv one_ne_zero).bounded_above_of_compact_support (b.hasCompactSupport.fderiv ℝ)
  --> D : ℝ;  hD : ∀ (x : V), ‖fderiv ℝ (↑b) x‖ ≤ D
  let l (n : ℕ) (r : V) : V := fun i => 1 / (n + 1 : ℝ) * Real.log (r i)
  have sl (n : ℕ) (r : V) (hr : r ∈ Pos) : ContDiffAt ℝ 1 (l n) r := contDiffAt_pi.2 fun i => contDiffAt_const.mul (.log (by fun_prop) (hr i).ne')
  have loc (n : ℕ) (r : V) (hr : r ∈ Pos) : Pos.indicator (fun r => b (l n r)) =ᶠ[𝓝 r] fun r => b (l n r) :=
    eventuallyEq_of_mem (isOpen_Pos.mem_nhds hr) fun _ h => indicator_of_mem h _
  obtain ⟨w0, w1, w2⟩ := all3.1 hw
  --> w0 : 0 < w 0;  w1 : 0 < w 1;  w2 : 0 < w 2
  refine ⟨fun n => Pos.indicator fun r => b (l n r), 4 * (w 0 + w 1 + w 2) * D ^ 2, by positivity, fun n => ?_, fun r hr => ⟨fun n => ⟨?_, ?_⟩, ?_⟩⟩
  --> n : ℕ
  --> ⊢ ContDiff ℝ 1 ((fun n => Pos.indicator fun r => ↑b (l n r)) n) ∧ HasCompactSupport ((fun n => Pos.indicator fun r => ↑b (l n r)) n) ∧ tsupport ((fun n => Pos.indicator fun r => ↑b (l n r)) n) ⊆ Pos
  · have c := b.hasCompactSupport.isCompact.image (f := fun (y : V) (i : Fin 3) => Real.exp ((n + 1) * y i)) (by fun_prop)
    --> c : IsCompact ((fun y i => Real.exp ((↑n + 1) * y i)) '' tsupport ↑b)
    have s : (fun (y : V) (i : Fin 3) => Real.exp ((n + 1) * y i)) '' tsupport b ⊆ Pos := by rintro _ ⟨y, _, rfl⟩ i; /-> y : V;  left✝ : y ∈ tsupport ↑b;  i : Fin 3  ⊢ 0 < (fun y i => Real.exp ((↑n + 1) * y i)) y i -/ exact Real.exp_pos _
    obtain ⟨x, y⟩ := smooth_indicator (g := fun r => b (l n r)) isOpen_Pos c.isClosed s (fun r hr => sb.contDiffAt.comp r (sl n r hr))
      fun r hr h => ⟨l n r, subset_tsupport _ h, funext fun i => by simp only [l]; field_simp; /-> r : V;  hr : r ∈ Pos;  h : ↑b (l n r) ≠ 0;  i : Fin 3  ⊢ Real.exp (Real.log (r i)) = r i -/ exact Real.exp_log (hr i)⟩
    --> x : ContDiff ℝ 1 (Pos.indicator fun r => ↑b (l n r))
    --> y : tsupport (Pos.indicator fun r => ↑b (l n r)) ⊆ (fun y i => Real.exp ((↑n + 1) * y i)) '' tsupport ↑b
    exact ⟨x, c.of_isClosed_subset (isClosed_tsupport _) y, y.trans s⟩
  --> r : V;  hr : r ∈ Tri;  n : ℕ  ⊢ (fun n => Pos.indicator fun r => ↑b (l n r)) n r ^ 2 ≤ 1
  · simp only [indicator_of_mem (Tri.pos hr)]; /-> ⊢ ↑b (l n r) ^ 2 ≤ 1 -/ exact pow_le_one₀ b.nonneg b.le_one
  --> r : V;  hr : r ∈ Tri;  n : ℕ
  --> ⊢ kin w r (grad ((fun n => Pos.indicator fun r => ↑b (l n r)) n) r) (grad ((fun n => Pos.indicator fun r => ↑b (l n r)) n) r) ≤ 4 * (w 0 + w 1 + w 2) * D ^ 2 * hardy r
  · have p := Tri.pos hr
    --> p : r ∈ Pos
    have lp := least_pos p
    --> lp : 0 < least r
    have dl : HasFDerivAt (l n) _ r := hasFDerivAt_pi.2 fun i => ((hasFDerivAt_apply i r).log (p i).ne').const_mul (1 / (n + 1 : ℝ))
    --> dl : HasFDerivAt (l n) (ContinuousLinearMap.pi fun i => (1 / (↑n + 1)) • (r i)⁻¹ • ContinuousLinearMap.proj i) r
    have d := (((sb.differentiable one_ne_zero _).hasFDerivAt.comp r dl).congr_of_eventuallyEq (loc n r p)).fderiv
    --> d : fderiv ℝ (Pos.indicator fun r => ↑b (l n r)) r = fderiv ℝ (↑b) (l n r) ∘SL ContinuousLinearMap.pi fun i => (1 / (↑n + 1)) • (r i)⁻¹ • ContinuousLinearMap.proj i
    have le (i : Fin 3) : grad (Pos.indicator fun r => b (l n r)) r i ^ 2 ≤ (D * (least r)⁻¹) ^ 2 := by
      rw [← sq_abs]; gcongr
      --> ⊢ |grad (Pos.indicator fun r => ↑b (l n r)) r i| ≤ D * (least r)⁻¹
      simp only [grad, d, ContinuousLinearMap.comp_apply]
      --> ⊢ |(fderiv ℝ (↑b) (l n r)) ((ContinuousLinearMap.pi fun i => (1 / (↑n + 1)) • (r i)⁻¹ • ContinuousLinearMap.proj i) (Pi.single i 1))| ≤ D * (least r)⁻¹
      refine (fderiv ℝ b _).le_of_opNorm_le_of_le (hD _) ((pi_norm_le_iff_of_nonneg (by positivity)).2 fun j => ?_)
      --> j : Fin 3  ⊢ ‖… (Pi.single i 1) j‖ ≤ (least r)⁻¹
      by_cases e : j = i
      --> e : j = i
      · have := p i; have := least_le r i; have := Nat.cast_nonneg (α := ℝ) n
        --> this✝¹ : 0 < r i;  this✝ : least r ≤ r i;  this : 0 ≤ ↑n
        simp [e]; rw [abs_of_pos (by positivity), abs_of_pos (p i)]; field_simp; /-> ⊢ least r ≤ (↑n + 1) * r i -/ nlinarith
      --> e : ¬j = i
      · simp [e, lp.le]
    dsimp only
    --> ⊢ kin w r (grad (Pos.indicator fun r => ↑b (l n r)) r) (grad (Pos.indicator fun r => ↑b (l n r)) r) ≤ …
    generalize grad (Pos.indicator fun r => b (l n r)) r = q at le
    --> q : V;  le : ∀ (i : Fin 3), q i ^ 2 ≤ (D * (least r)⁻¹) ^ 2
    --> ⊢ kin w r q q ≤ 4 * (w 0 + w 1 + w 2) * D ^ 2 * hardy r
    have c (a b c x y : ℝ) (h1 : 0 ≤ b + c - a) (h2 : 0 ≤ a + c - b) (h3 : 0 ≤ a + b - c) (v : a * b * c = vol r)
        (hx : x ^ 2 ≤ (D * (least r)⁻¹) ^ 2) (hy : y ^ 2 ≤ (D * (least r)⁻¹) ^ 2) : corner a b c x y ≤ 4 * D ^ 2 * hardy r := by
      have k := corner_nonneg h1 h2 h3 x (-y)
      --> k : 0 ≤ corner a b c x (-y)
      have := mul_le_mul_of_nonneg_left (add_le_add hx hy) (vol_pos p).le
      --> this : vol r * (x ^ 2 + y ^ 2) ≤ vol r * ((D * (least r)⁻¹) ^ 2 + (D * (least r)⁻¹) ^ 2)
      simp only [hardy, ← v, corner, div_eq_mul_inv _ (_ ^ 2), ← inv_pow] at *; /-> k : 0 ≤ a * ((a + b + c) * (b + c - a) * (x + -y) ^ 2 + (a + c - b) * (a + b - c) * (x - -y) ^ 2) / 4;  v : True;  this : a * b * c * (x ^ 2 + y ^ 2) ≤ a * b * c * ((D * (least r)⁻¹) ^ 2 + (D * (least r)⁻¹) ^ 2)  ⊢ a * ((a + b + c) * (b + c - a) * (x + y) ^ 2 + (a + c - b) * (a + b - c) * (x - y) ^ 2) / 4 ≤ 4 * D ^ 2 * (a * b * c * (least r)⁻¹ ^ 2) -/ linarith
    obtain ⟨x, y, z⟩ := hr
    --> x : r 0 < r 1 + r 2;  y : r 1 < r 0 + r 2;  z : r 2 < r 0 + r 1
    calc _ ≤ w 0 * (4 * D ^ 2 * hardy r) + w 1 * (4 * D ^ 2 * hardy r) + w 2 * (4 * D ^ 2 * hardy r) := by
          rw [kin_eq]; /-> ⊢ w 0 * corner (r 0) (r 1) (r 2) (q 1) (q 2) + w 1 * corner (r 1) (r 0) (r 2) (q 0) (q 2) + w 2 * corner (r 2) (r 0) (r 1) (q 0) (q 1) ≤ … -/ gcongr <;> refine c _ _ _ _ _ ?_ ?_ ?_ (by unfold vol; ring) (le _) (le _) <;> linarith
      _ = _ := by ring
  --> r : V;  hr : r ∈ Tri  ⊢ ∀ᶠ (n : ℕ) in atTop, (fun n => Pos.indicator fun r => ↑b (l n r)) n =ᶠ[𝓝 r] 1
  · have t : Tendsto (fun n => l n r) atTop (𝓝 0) := tendsto_pi_nhds.2 fun i => by
      --> i : Fin 3  ⊢ Tendsto (fun i_1 => l i_1 r i) atTop (𝓝 (0 i))
      simpa [l] using tendsto_one_div_add_atTop_nhds_zero_nat.mul_const (Real.log (r i))
    filter_upwards [t.eventually b.eventuallyEq_one.eventually_nhds] with n hn
    --> n : ℕ;  hn : ∀ᶠ (x : V) in 𝓝 (l n r), ↑b x = 1 x  ⊢ (Pos.indicator fun r => ↑b (l n r)) =ᶠ[𝓝 r] 1
    exact (loc n r (Tri.pos hr)).trans ((sl n r (Tri.pos hr)).continuousAt.eventually hn)

/-- An inequality between continuous functionals passes from test functions to all functions of finite energy. -/
theorem dense (hw : w ∈ Pos) (A B : (V → ℝ) → ℝ) (test : ∀ f, Test f → A f ≤ B f)
    (hA : ∀ F f, Conv w F f → Tendsto (fun n => A (F n)) atTop (𝓝 (A f)))
    (hB : ∀ F f, Conv w F f → Tendsto (fun n => B (F n)) atTop (𝓝 (B f))) (h : Good w f) : A f ≤ B f := by
  obtain ⟨k, C, C0, k1, k2⟩ := cutoffs hw
  --> k : ℕ → V → ℝ;  C : ℝ;  C0 : 0 ≤ C
  --> k1 : ∀ (n : ℕ), ContDiff ℝ 1 (k n) ∧ HasCompactSupport (k n) ∧ tsupport (k n) ⊆ Pos
  --> k2 : ∀ r ∈ Tri, (∀ (n : ℕ), k n r ^ 2 ≤ 1 ∧ kin w r (grad (k n) r) (grad (k n) r) ≤ C * hardy r) ∧ ∀ᶠ (n : ℕ) in atTop, k n =ᶠ[𝓝 r] 1
  have lip (n : ℕ) (r : V) : LipAt (fun r => k n r * f r) r := by
    by_cases hr : r ∈ Pos
    --> hr : r ∈ Pos
    · exact (LipAt.of (k1 n).1.contDiffAt).comp (h.lip r hr) (fun z => z.1 * z.2) (by fun_prop)
    --> hr : r ∉ Pos
    · exact .of ((contDiffAt_const (c := 0)).congr_of_eventuallyEq (notMem_tsupport_iff_eventuallyEq.1 fun h => hr ((k1 n).2.2 (tsupport_mul_subset_left h))))
  have le (n : ℕ) : ∀ᵐ r ∂volume.restrict Tri, dens w r (k n r * f r) (grad (fun r => k n r * f r) r) ≤ (2 + 2 * C) * dens w r (f r) (grad f r) := by
    filter_upwards [h.diff, ae_restrict_mem mTri] with r d hr
    --> r : V;  d : DifferentiableAt ℝ f r;  hr : r ∈ Tri
    have e : grad (fun r => k n r * f r) r = k n r • grad f r + f r • grad (k n) r := by
      ext; /-> x✝ : Fin 3  ⊢ grad (fun r => k n r * f r) r x✝ = (k n r • grad f r + f r • grad (k n) r) x✝ -/ simp [grad, fderiv_fun_mul ((k1 n).1.differentiable one_ne_zero r) d]
    have p := kin_nonneg hw hr (k n r • grad f r + (-f r) • grad (k n) r)
    --> p : 0 ≤ kin w r (k n r • grad f r + -f r • grad (k n) r) (k n r • grad f r + -f r • grad (k n) r)
    obtain ⟨a, b⟩ := (k2 r hr).1 n
    --> a : k n r ^ 2 ≤ 1;  b : kin w r (grad (k n) r) (grad (k n) r) ≤ C * hardy r
    have x := kin_nonneg hw hr (grad f r)
    --> x : 0 ≤ kin w r (grad f r) (grad f r)
    have y := mul_nonneg (hardy_pos (Tri.pos hr)).le (sq_nonneg (f r))
    --> y : 0 ≤ hardy r * f r ^ 2
    simp only [dens, e, kin_comb] at p ⊢
    --> p : 0 ≤ k n r ^ 2 * kin w r (grad f r) (grad f r) + 2 * k n r * -f r * kin w r (grad f r) (grad (k n) r) + (-f r) ^ 2 * kin w r (grad (k n) r) (grad (k n) r)
    --> ⊢ k n r ^ 2 * kin w r (grad f r) (grad f r) + 2 * k n r * f r * kin w r (grad f r) (grad (k n) r) + f r ^ 2 * kin w r (grad (k n) r) (grad (k n) r) + hardy r * (k n r * f r) ^ 2 ≤ (2 + 2 * C) * (kin w r (grad f r) (grad f r) + hardy r * f r ^ 2)
    linarith [mul_le_mul_of_nonneg_left a x, mul_le_mul_of_nonneg_left a y, mul_le_mul_of_nonneg_left b (sq_nonneg (f r)), mul_nonneg C0 x]
  have c : Conv w (fun n r => k n r * f r) f := by
    refine ⟨fun n => .of_le hw (fun r _ => lip n r) (h.int.const_mul _) (le n), ⟨_, h.int.const_mul _, le⟩, ?_⟩
    --> ⊢ ∀ᵐ (r : V) ∂volume.restrict Tri, Tendsto (fun n => (k n r * f r, grad (fun r => k n r * f r) r)) atTop (𝓝 (f r, grad f r))
    filter_upwards [ae_restrict_mem mTri] with r hr
    --> r : V;  hr : r ∈ Tri
    refine tendsto_const_nhds.congr' ((k2 r hr).2.mono fun n hn => ?_)
    --> n : ℕ;  hn : k n =ᶠ[𝓝 r] 1
    --> ⊢ (f r, grad f r) = (fun n => (k n r * f r, grad (fun r => k n r * f r) r)) n
    have e : f =ᶠ[𝓝 r] fun r => k n r * f r := hn.mono fun s hs => by simp [hs]
    exact Prod.ext e.self_of_nhds (by unfold grad; /-> ⊢ (f r, fun i => (fderiv ℝ f r) (Pi.single i 1)).2 = ((fun n => (k n r * f r, fun i => (fderiv ℝ (fun r => k n r * f r) r) (Pi.single i 1))) n).2 -/ simp only [e.fderiv_eq])
  refine le_of_tendsto_of_tendsto' (hA _ _ c) (hB _ _ c) fun n => ?_
  --> n : ℕ  ⊢ (A fun r => k n r * f r) ≤ B fun r => k n r * f r
  obtain ⟨F, a, b⟩ := mollify hw (lip n) (k1 n).2.1.mul_right (tsupport_mul_subset_left.trans (k1 n).2.2)
  --> F : ℕ → V → ℝ;  a : ∀ (n : ℕ), Test (F n);  b : Conv w F fun r => k n r * f r
  exact le_of_tendsto_of_tendsto' (hA _ _ b) (hB _ _ b) fun n => test _ (a n)

lemma Good.comb (hw : w ∈ Pos) (hf : Good w f) (hg : Good w g) (t : ℝ) : Good w (fun r => t * f r + g r) ∧
    TT w (fun r => t * f r + g r) (fun r => t * f r + g r) = t ^ 2 * TT w f f + 2 * t * TT w f g + TT w g g := by
  have e : ∀ᵐ r ∂volume.restrict Tri, kin w r (grad (fun r => t * f r + g r) r) (grad (fun r => t * f r + g r) r) =
      t ^ 2 * kin w r (grad f r) (grad f r) + 2 * t * kin w r (grad f r) (grad g r) + kin w r (grad g r) (grad g r) := by
    filter_upwards [hf.diff, hg.diff] with r a b
    --> r : V;  a : DifferentiableAt ℝ f r;  b : DifferentiableAt ℝ g r
    simp [kin, grad, ((a.hasFDerivAt.const_mul t).fun_add b.hasFDerivAt).fderiv]; ring
  have a := hf.kinInt hw hf; have b := hf.kinInt hw hg; have c := hg.kinInt hw hg
  --> a : Integrable (fun r => kin w r (grad f r) (grad f r)) (volume.restrict Tri)
  --> b : Integrable (fun r => kin w r (grad f r) (grad g r)) (volume.restrict Tri)
  --> c : Integrable (fun r => kin w r (grad g r) (grad g r)) (volume.restrict Tri)
  constructor
  --> ⊢ Good w fun r => t * f r + g r
  · refine .of_le hw (fun r hr => LipAt.comp (hf.lip r hr) (hg.lip r hr) (fun z => t * z.1 + z.2) (by fun_prop))
      (((hf.int.const_mul (t ^ 2)).add hg.int).add ((b.add (weight_hardy.int (hf.l2 hw) (hg.l2 hw))).const_mul (2 * t))) (e.mono fun r hr => ?_)
    --> r : V
    --> hr : kin w r (grad (fun r => t * f r + g r) r) (grad (fun r => t * f r + g r) r) = t ^ 2 * kin w r (grad f r) (grad f r) + 2 * t * kin w r (grad f r) (grad g r) + kin w r (grad g r) (grad g r)
    --> ⊢ dens w r (t * f r + g r) (grad (fun r => t * f r + g r) r) ≤ (((fun x => t ^ 2 * dens w x (f x) (grad f x)) + fun r => dens w r (g r) (grad g r)) + fun x => 2 * t * ((fun r => kin w r (grad f r) (grad g r)) + fun r => hardy r * (f r * g r)) x) r
    simp only [dens, hr, Pi.add_apply]; /-> ⊢ t ^ 2 * kin w r (grad f r) (grad f r) + 2 * t * kin w r (grad f r) (grad g r) + kin w r (grad g r) (grad g r) + hardy r * (t * f r + g r) ^ 2 ≤ t ^ 2 * (kin w r (grad f r) (grad f r) + hardy r * f r ^ 2) + (kin w r (grad g r) (grad g r) + hardy r * g r ^ 2) + 2 * t * (kin w r (grad f r) (grad g r) + hardy r * (f r * g r)) -/ linarith
  --> ⊢ (TT w (fun r => t * f r + g r) fun r => t * f r + g r) = t ^ 2 * TT w f f + 2 * t * TT w f g + TT w g g
  · simp only [TT]
    --> ⊢ ∫ (r : V) in Tri, kin w r (grad (fun r => t * f r + g r) r) (grad (fun r => t * f r + g r) r) = ((t ^ 2 * ∫ (r : V) in Tri, kin w r (grad f r) (grad f r)) + 2 * t * ∫ (r : V) in Tri, kin w r (grad f r) (grad g r)) + ∫ (r : V) in Tri, kin w r (grad g r) (grad g r)
    rw [integral_congr_ae e, integral_add (by fun_prop) c, integral_add (by fun_prop) (by fun_prop), integral_const_mul, integral_const_mul]
lemma PP_comb {W} (h : Weight W) (hf : L2 f) (hg : L2 g) (t : ℝ) :
    PP W (fun r => t * f r + g r) (fun r => t * f r + g r) = t ^ 2 * PP W f f + 2 * t * PP W f g + PP W g g := by
  have a := h.int hf hf; have b := h.int hf hg; have c := h.int hg hg
  --> a : Integrable (fun r => W r * (f r * f r)) (volume.restrict Tri)
  --> b : Integrable (fun r => W r * (f r * g r)) (volume.restrict Tri)
  --> c : Integrable (fun r => W r * (g r * g r)) (volume.restrict Tri)
  simp only [PP, ← integral_const_mul]
  --> ⊢ ∫ (r : V) in Tri, W r * ((t * f r + g r) * (t * f r + g r)) = ((∫ (a : V) in Tri, t ^ 2 * (W a * (f a * f a))) + ∫ (a : V) in Tri, 2 * t * (W a * (f a * g a))) + ∫ (r : V) in Tri, W r * (g r * g r)
  rw [← integral_add (by fun_prop) (by fun_prop), ← integral_add (by fun_prop) c]; congr; ext; /-> x✝ : V  ⊢ W x✝ * ((t * f x✝ + g x✝) * (t * f x✝ + g x✝)) = t ^ 2 * (W x✝ * (f x✝ * f x✝)) + 2 * t * (W x✝ * (f x✝ * g x✝)) + W x✝ * (g x✝ * g x✝) -/ ring
lemma PP_lin {W m} (h : Weight W) (hm : L2 m) (hf : L2 f) (hg : L2 g) (t : ℝ) : PP W m (fun r => t * f r + g r) = t * PP W m f + PP W m g := by
  simp only [PP, ← integral_const_mul]
  --> ⊢ ∫ (r : V) in Tri, W r * (m r * (t * f r + g r)) = (∫ (a : V) in Tri, t * (W a * (m a * f a))) + ∫ (r : V) in Tri, W r * (m r * g r)
  rw [← integral_add ((h.int hm hf).const_mul t) (h.int hm hg)]; congr; ext; /-> x✝ : V  ⊢ W x✝ * (m x✝ * (t * f x✝ + g x✝)) = t * (W x✝ * (m x✝ * f x✝)) + W x✝ * (m x✝ * g x✝) -/ ring
lemma PP_le {W W'} (h : Weight W) (h' : Weight W') (hf : L2 f) {d : ℝ} (le : ∀ r ∈ Tri, W r ≤ W' r + d * hardy r) :
    PP W f f ≤ PP W' f f + d * PP hardy f f := by
  have a := h'.int hf hf; have b := (weight_hardy.int hf hf).const_mul d
  --> a : Integrable (fun r => W' r * (f r * f r)) (volume.restrict Tri)
  --> b : Integrable (fun x => d * (hardy x * (f x * f x))) (volume.restrict Tri)
  simp only [PP, ← integral_const_mul]
  --> ⊢ ∫ (r : V) in Tri, W r * (f r * f r) ≤ (∫ (r : V) in Tri, W' r * (f r * f r)) + ∫ (a : V) in Tri, d * (hardy a * (f a * f a))
  rw [← integral_add a b]
  --> ⊢ ∫ (r : V) in Tri, W r * (f r * f r) ≤ ∫ (a : V) in Tri, W' a * (f a * f a) + d * (hardy a * (f a * f a))
  exact setIntegral_mono_on (h.int hf hf) (a.add b) mTri fun r hr => by linarith [mul_le_mul_of_nonneg_right (le r hr) (mul_self_nonneg (f r))]
lemma PP_nonneg {W} (h : Weight W) (f : V → ℝ) : 0 ≤ PP W f f := setIntegral_nonneg mTri fun r hr => mul_nonneg (h.le r hr).1 (mul_self_nonneg _)
lemma TT_nonneg (hw : w ∈ Pos) (f : V → ℝ) : 0 ≤ TT w f f := setIntegral_nonneg mTri fun _ hr => kin_nonneg hw hr _

/-- At the coupling `ρ`, the energy is nonnegative up to a term of rank one. -/
def Gap (w : V) (ρ C : ℝ) : Prop := ∃ m, L2 m ∧ ∀ f, Test f → ρ * PP pot f f ≤ TT w f f + C * PP hardy m f ^ 2

theorem temple (hw : w ∈ Pos) {W φ : V → ℝ} (hW : Weight W) (le : ∀ r ∈ Tri, W r ≤ pot r) (hφ : Good w φ) {ρ C g0 g1 γ e : ℝ} (gap : Gap w ρ C)
    (res : ∀ f, Test f → ∀ s, 2 * s * (TT w φ f - g0 * PP W φ f) ≤ s ^ 2 * e + TT w f f)
    (ρ0 : 0 < ρ) (h0 : 0 < g0) (h1 : 0 < g1) (γ0 : 0 < γ) (hγ : 1.01 * γ ≤ 1 - g1 / ρ) (bound : TT w φ φ < ρ * PP W φ φ)
    (main : (g1 / g0) ^ 2 * e + 100 * (1 - g1 / g0) ^ 2 * TT w φ φ ≤ γ * (TT w φ φ - g1 * PP W φ φ)) (hf : Good w f) :
    g1 * PP W f f ≤ TT w f f := by
  obtain ⟨m, hm, gap⟩ := gap
  --> m : V → ℝ;  hm : L2 m;  gap : ∀ (f : V → ℝ), Test f → ρ * PP pot f f ≤ TT w f f + C * PP hardy m f ^ 2
  have G {f} (hf : Good w f) : ρ * PP W f f ≤ TT w f f + C * PP hardy m f ^ 2 := by
    refine le_trans ?_ (dense hw _ _ gap (fun _ _ c => (c.pp hw weight_pot).const_mul ρ) (fun _ _ c => (c.tt hw).add (((c.pp' hw weight_hardy hm).pow 2).const_mul C)) hf)
    --> ⊢ ρ * PP W f f ≤ ρ * PP pot f f
    gcongr; /-> ⊢ PP W f f ≤ PP pot f f -/ simpa using PP_le hW weight_pot (hf.l2 hw) (d := 0) (by simpa using le)
  have ne : PP hardy m φ ≠ 0 := fun h => by have := G hφ; rw [h] at this; /-> h : PP hardy m φ = 0;  this : ρ * PP W φ φ ≤ TT w φ φ + C * 0 ^ 2  ⊢ False -/ linarith
  obtain ⟨t, χ, hχ, z, rfl⟩ : ∃ t χ, Good w χ ∧ PP hardy m χ = 0 ∧ f = fun r => γ * t * φ r + χ r := by
    refine ⟨PP hardy m f / PP hardy m φ / γ, _, (hφ.comb hw hf (-(PP hardy m f / PP hardy m φ))).1, ?_, ?_⟩
    --> ⊢ (PP hardy m fun r => -(PP hardy m f / PP hardy m φ) * φ r + f r) = 0
    · rw [PP_lin weight_hardy hm (hφ.l2 hw) (hf.l2 hw)]; field_simp; /-> ⊢ PP hardy m f * (-1 + 1) = 0 -/ ring
    --> ⊢ f = fun r => γ * (PP hardy m f / PP hardy m φ / γ) * φ r + (-(PP hardy m f / PP hardy m φ) * φ r + f r)
    · ext; field_simp; /-> ⊢ f x✝ * PP hardy m φ = PP hardy m f * φ x✝ + (-(PP hardy m f * φ x✝) + f x✝ * PP hardy m φ) -/ ring
  --> ⊢ (g1 * PP W (fun r => γ * t * φ r + χ r) fun r => γ * t * φ r + χ r) ≤ TT w (fun r => γ * t * φ r + χ r) fun r => γ * t * φ r + χ r
  rw [(hφ.comb hw hχ _).2, PP_comb hW (hφ.l2 hw) (hχ.l2 hw)]
  --> ⊢ g1 * ((γ * t) ^ 2 * PP W φ φ + 2 * (γ * t) * PP W φ χ + PP W χ χ) ≤ (γ * t) ^ 2 * TT w φ φ + 2 * (γ * t) * TT w φ χ + TT w χ χ
  obtain ⟨k, rfl⟩ : ∃ k, g1 = k * g0 := ⟨g1 / g0, by field_simp⟩
  --> ⊢ k * g0 * … ≤ …
  rw [mul_div_cancel_right₀ _ h0.ne'] at main
  --> main : k ^ 2 * e + 100 * (1 - k) ^ 2 * TT w φ φ ≤ γ * (TT w φ φ - k * g0 * PP W φ φ)
  have a := dense hw _ _ (fun f h => res f h (-(t * k))) (fun _ _ c => ((c.tt' hw hφ).sub ((c.pp' hw hW (hφ.l2 hw)).const_mul g0)).const_mul _)
    (fun _ _ c => (c.tt hw).const_add _) hχ
  --> a : 2 * -(t * k) * (TT w φ χ - g0 * PP W φ χ) ≤ (-(t * k)) ^ 2 * e + TT w χ χ
  have b := TT_nonneg hw fun r => 100 * t * (1 - k) * φ r + χ r
  --> b : 0 ≤ TT w (fun r => 100 * t * (1 - k) * φ r + χ r) fun r => 100 * t * (1 - k) * φ r + χ r
  rw [(hφ.comb hw hχ _).2] at b
  --> b : 0 ≤ (100 * t * (1 - k)) ^ 2 * TT w φ φ + 2 * (100 * t * (1 - k)) * TT w φ χ + TT w χ χ
  have c := mul_le_mul_of_nonneg_left (G hχ) (div_pos h1 ρ0).le
  --> c : k * g0 / ρ * (ρ * PP W χ χ) ≤ k * g0 / ρ * (TT w χ χ + C * PP hardy m χ ^ 2)
  rw [z, ← mul_assoc, div_mul_cancel₀ _ ρ0.ne'] at c
  --> c : k * g0 * PP W χ χ ≤ k * g0 / ρ * (TT w χ χ + C * 0 ^ 2)
  linarith [mul_le_mul_of_nonneg_left a γ0.le, mul_nonneg γ0.le b, mul_le_mul_of_nonneg_left hγ (TT_nonneg hw χ),
    mul_le_mul_of_nonneg_left main (mul_nonneg γ0.le (sq_nonneg t))]
end Y
end
/-! # The Gaussian Poincaré inequality, by the rotation argument of Maurey and Pisier -/
noncomputable section
namespace Y
open MeasureTheory Set Filter Topology Real

def rho (w r : V) : ℝ := w 0 * r 0 ^ 2 + w 1 * r 1 ^ 2 + w 2 * r 2 ^ 2
def pairs (w : V) : ℝ := w 0 * w 1 + w 0 * w 2 + w 1 * w 2
def gauss (w : V) (b : ℝ) (x : E) : ℝ := exp (-b * rho w (sides x))
@[fun_prop] lemma continuous_rho (w : V) : Continuous (rho w) := by unfold rho; /-> ⊢ Continuous fun r => w 0 * r 0 ^ 2 + w 1 * r 1 ^ 2 + w 2 * r 2 ^ 2 -/ fun_prop
@[fun_prop] lemma continuous_gauss (w : V) (b : ℝ) : Continuous (gauss w b) := by unfold gauss; /-> ⊢ Continuous fun x => rexp (-b * rho w (sides x)) -/ fun_prop
lemma gauss_pos (w : V) (b : ℝ) (x : E) : 0 < gauss w b x := exp_pos _
lemma rho_sides (w : V) (x : E) : rho w (sides x) = w 0 * ‖x.1 - x.2‖ ^ 2 + w 1 * ‖x.2‖ ^ 2 + w 2 * ‖x.1‖ ^ 2 := rfl
variable {w : V} {b : ℝ}
lemma gauss_int (hw : w ∈ Pos) (hb : 0 < b) {F : E → ℝ} (c : Continuous F) (C : ℝ) (h : ∀ x, |F x| ≤ C * (1 + ‖x‖ ^ 2)) :
    Integrable fun x => gauss w b x * F x := by
  obtain ⟨w0, w1, w2⟩ := all3.1 hw
  --> w0 : 0 < w 0;  w1 : 0 < w 1;  w2 : 0 < w 2
  obtain ⟨a, a0, a1, a2⟩ : ∃ a, 0 < a ∧ a ≤ b * w 1 / 2 ∧ a ≤ b * w 2 / 2 := ⟨min _ _, by positivity, min_le_left _ _, min_le_right _ _⟩
  have i : Integrable fun v : Space => exp (-a * ‖v‖ ^ 2) := .of_integral_ne_zero (by rw [GaussianFourier.integral_rexp_neg_mul_sq_norm a0]; /-> ⊢ (π / a) ^ (↑(Module.finrank ℝ Space) / 2) ≠ 0 -/ positivity)
  refine ((i.mul_prod i).const_mul (C * (1 + a⁻¹))).mono' (by fun_prop) (.of_forall fun x => ?_)
  --> x : Space × Space
  --> ⊢ ‖gauss w b x * F x‖ ≤ C * (1 + a⁻¹) * (rexp (-a * ‖x.1‖ ^ 2) * rexp (-a * ‖x.2‖ ^ 2))
  have C0 : 0 ≤ C := (abs_nonneg (F 0)).trans (by simpa using h 0)
  have n : ‖x‖ ^ 2 ≤ ‖x.1‖ ^ 2 + ‖x.2‖ ^ 2 := by rw [Prod.norm_def, max_def]; /-> ⊢ (if ‖x.1‖ ≤ ‖x.2‖ then ‖x.2‖ else ‖x.1‖) ^ 2 ≤ ‖x.1‖ ^ 2 + ‖x.2‖ ^ 2 -/ split_ifs <;> simp
  have : 1 + ‖x‖ ^ 2 ≤ (1 + a⁻¹) * exp (a * (‖x.1‖ ^ 2 + ‖x.2‖ ^ 2)) := by
    grw [← add_one_le_exp, n]; field_simp; /-> ⊢ (1 + (‖x.1‖ ^ 2 + ‖x.2‖ ^ 2)) * a ≤ (a + 1) * ((‖x.1‖ ^ 2 + ‖x.2‖ ^ 2) * a + 1) -/ nlinarith [show 0 ≤ a ^ 2 * (‖x.1‖ ^ 2 + ‖x.2‖ ^ 2) by positivity]
  rw [norm_mul, norm_of_nonneg (gauss_pos _ _ _).le, mul_comm, norm_eq_abs, gauss]
  --> ⊢ |F x| * rexp (-b * rho w (sides x)) ≤ C * (1 + a⁻¹) * (rexp (-a * ‖x.1‖ ^ 2) * rexp (-a * ‖x.2‖ ^ 2))
  grw [h x, this]
  --> ⊢ C * ((1 + a⁻¹) * rexp (a * (‖x.1‖ ^ 2 + ‖x.2‖ ^ 2))) * rexp (-b * rho w (sides x)) ≤ …
  simp only [mul_assoc, ← exp_add, rho_sides]; gcongr C * (_ * exp ?_)
  --> ⊢ a * (‖x.1‖ ^ 2 + ‖x.2‖ ^ 2) + -b * (w 0 * ‖x.1 - x.2‖ ^ 2 + w 1 * ‖x.2‖ ^ 2 + w 2 * ‖x.1‖ ^ 2) ≤ -a * ‖x.1‖ ^ 2 + -a * ‖x.2‖ ^ 2
  nlinarith [mul_le_mul_of_nonneg_right a1 (sq_nonneg ‖x.2‖), mul_le_mul_of_nonneg_right a2 (sq_nonneg ‖x.1‖), show 0 ≤ b * w 0 * ‖x.1 - x.2‖ ^ 2 by positivity]
lemma gauss_int0 (hw : w ∈ Pos) (hb : 0 < b) : Integrable (gauss w b) := by
  simpa using gauss_int hw hb (F := fun _ => 1) continuous_const 1 (by simp)

lemma gauss_moment (hw : w ∈ Pos) (hb : 0 < b) (l : E →L[ℝ] ℝ) :
    2 * b * pairs w * ∫ y, gauss w b y * l y ^ 2 = kin6 w l * ∫ y, gauss w b y := by
  obtain ⟨p, q, hl⟩ : ∃ p q : Space, ∀ y, l y = inner ℝ p y.1 + inner ℝ q y.2 :=
    ⟨(InnerProductSpace.toDual ℝ Space).symm (l.comp (.inl ℝ _ _)), (InnerProductSpace.toDual ℝ Space).symm (l.comp (.inr ℝ _ _)), fun y => by simp [← map_add]⟩
  let v : E := (w 0 • (p + q) + w 1 • p, w 0 • (p + q) + w 2 • q)
  have d (y : E) : ∃ L : E →L[ℝ] ℝ, HasFDerivAt (gauss w b) L y ∧ L v = -(2 * b * pairs w) * gauss w b y * l y := by
    have f1 := hasFDerivAt_fst (𝕜 := ℝ) (p := y); have f2 := hasFDerivAt_snd (𝕜 := ℝ) (p := y)
    --> f1 : HasFDerivAt Prod.fst (ContinuousLinearMap.fst ℝ Space Space) y
    --> f2 : HasFDerivAt Prod.snd (ContinuousLinearMap.snd ℝ Space Space) y
    refine ⟨_, (((((f1.fun_sub f2).norm_sq.const_mul (w 0)).fun_add (f2.norm_sq.const_mul (w 1))).fun_add (f1.norm_sq.const_mul (w 2))).const_mul (-b)).exp, ?_⟩
    --> ⊢ (rexp (-b * (w 0 * ‖y.1 - y.2‖ ^ 2 + w 1 * ‖y.2‖ ^ 2 + w 2 * ‖y.1‖ ^ 2)) • -b • (w 0 • 2 • (innerSL ℝ) (y.1 - y.2) ∘SL (ContinuousLinearMap.fst ℝ Space Space - ContinuousLinearMap.snd ℝ Space Space) + w 1 • 2 • (innerSL ℝ) y.2 ∘SL ContinuousLinearMap.snd ℝ Space Space + w 2 • 2 • (innerSL ℝ) y.1 ∘SL ContinuousLinearMap.fst ℝ Space Space)) v = …
    simp [hl, gauss, rho_sides, pairs, v, PiLp.inner_apply, Fin.sum_univ_three]; ring
  choose L d e using d
  --> L : E → E →L[ℝ] ℝ;  d : ∀ (y : E), HasFDerivAt (gauss w b) (L y) y
  --> e : ∀ (y : E), (L y) v = -(2 * b * pairs w) * gauss w b y * l y
  have i2 := gauss_int hw hb (F := fun y => l y ^ 2) (by fun_prop) (‖l‖ ^ 2) fun x => by
    --> x : E  ⊢ |l x ^ 2| ≤ ‖l‖ ^ 2 * (1 + ‖x‖ ^ 2)
    rw [abs_pow, ← norm_eq_abs]; grw [l.le_opNorm]; /-> ⊢ (‖l‖ * ‖x‖) ^ 2 ≤ ‖l‖ ^ 2 * (1 + ‖x‖ ^ 2) -/ nlinarith [sq_nonneg ‖l‖]
  --> i2 : Integrable (fun x => gauss w b x * l x ^ 2) volume
  have i1 := gauss_int hw hb (F := l) (by fun_prop) ‖l‖ fun x => (l.le_opNorm x).trans (by gcongr; /-> x : E  ⊢ ‖x‖ ≤ 1 + ‖x‖ ^ 2 -/ nlinarith [norm_nonneg x])
  --> i1 : Integrable (fun x => gauss w b x * l x) volume
  have e2 (y : E) : l y * fderiv ℝ (gauss w b) y v = -(2 * b * pairs w) * (gauss w b y * l y ^ 2) := by rw [(d y).fderiv, e]; /-> ⊢ l y * (-(2 * b * pairs w) * gauss w b y * l y) = -(2 * b * pairs w) * (gauss w b y * l y ^ 2) -/ ring
  have k : l v = kin6 w l := by simp [kin6, sq3, hl, v, PiLp.inner_apply, Fin.sum_univ_three]; ring
  have := integral_mul_fderiv_eq_neg_fderiv_mul_of_integrable (μ := volume) (f := l) (g := gauss w b) (v := v)
    (by simpa only [l.fderiv] using (gauss_int0 hw hb).const_mul _) (by simpa only [e2] using i2.const_mul _)
    (by simpa only [mul_comm] using i1) (fun _ _ => l.differentiableAt) fun y _ => (d y).differentiableAt
  --> this : ∫ (x : E), l x * (fderiv ℝ (gauss w b) x) v = -∫ (x : E), (fderiv ℝ (⇑l) x) v * gauss w b x
  simp only [e2, l.fderiv, k, integral_const_mul] at this
  --> this : -(2 * b * pairs w) * ∫ (a : E), gauss w b a * l a ^ 2 = -(kin6 w l * ∫ (a : E), gauss w b a)
  linarith

instance : ((volume : Measure E).prod (volume : Measure E)).IsAddHaarMeasure := Measure.prod.instIsAddHaarMeasure _ _
def turn (θ : ℝ) : E × E →ₗ[ℝ] E × E :=
  (cos θ • LinearMap.fst ℝ E E + sin θ • LinearMap.snd ℝ E E).prod (sin θ • LinearMap.fst ℝ E E - cos θ • LinearMap.snd ℝ E E)
lemma turn_apply (θ : ℝ) (z : E × E) : turn θ z = (cos θ • z.1 + sin θ • z.2, sin θ • z.1 - cos θ • z.2) := rfl
lemma turn_preserving (θ : ℝ) : MeasurePreserving (turn θ) ((volume : Measure E).prod volume) ((volume : Measure E).prod volume) := by
  have : turn θ ∘ₗ turn θ = .id := LinearMap.ext fun z => by
    --> z : E × E  ⊢ (turn θ ∘ₗ turn θ) z = LinearMap.id z
    have := sin_sq_add_cos_sq θ
    --> this : sin θ ^ 2 + cos θ ^ 2 = 1
    simp only [LinearMap.comp_apply, turn_apply, LinearMap.id_apply]
    --> ⊢ (cos θ • (cos θ • z.1 + sin θ • z.2) + sin θ • (sin θ • z.1 - cos θ • z.2), sin θ • (cos θ • z.1 + sin θ • z.2) - cos θ • (sin θ • z.1 - cos θ • z.2)) = z
    apply Prod.ext <;> dsimp only <;> match_scalars <;> linarith
  have d := congrArg LinearMap.det this
  --> d : LinearMap.det (turn θ ∘ₗ turn θ) = LinearMap.det LinearMap.id
  rw [LinearMap.det_comp, LinearMap.det_id, mul_self_eq_one_iff] at d
  --> d : LinearMap.det (turn θ) = 1 ∨ LinearMap.det (turn θ) = -1
  refine ⟨(turn θ).continuous_of_finiteDimensional.measurable, ?_⟩
  --> ⊢ Measure.map (⇑(turn θ)) (volume.prod volume) = volume.prod volume
  rcases d with d | d <;> rw [Measure.map_linearMap_addHaar_eq_smul_addHaar _ (by simp [d])] <;> simp [d]

theorem poincare (hw : w ∈ Pos) (hb : 0 < b) {h : E → ℝ} (s : ContDiff ℝ 1 h) (hc : HasCompactSupport h) :
    1.6 * b * pairs w * ((∫ x, gauss w b x * h x ^ 2) - (∫ x, gauss w b x * h x) ^ 2 / ∫ x, gauss w b x) ≤
      ∫ x, gauss w b x * kin6 w (fderiv ℝ h x) := by
  have c := s.continuous
  --> c : Continuous h
  have c' := s.continuous_fderiv one_ne_zero
  --> c' : Continuous (fderiv ℝ h)
  have i0 := gauss_int0 hw hb
  --> i0 : Integrable (gauss w b) volume
  have i1 : Integrable fun x => gauss w b x * h x := integrable_of hc (by fun_prop) fun x hx => by simp [image_eq_zero_of_notMem_tsupport hx]
  have i2 : Integrable fun x => gauss w b x * h x ^ 2 := integrable_of hc (by fun_prop) fun x hx => by simp [image_eq_zero_of_notMem_tsupport hx]
  have i3 : Integrable fun x => gauss w b x * ‖fderiv ℝ h x‖ ^ 2 := integrable_of hc (by fun_prop) fun x hx => by simp [fderiv_of_notMem_tsupport ℝ hx]
  have Z : 0 < ∫ x, gauss w b x := integral_exp_pos i0
  let μ := (volume : Measure E).prod (volume : Measure E)
  let G (z : E × E) : ℝ := gauss w b z.1 * (gauss w b z.2 * fderiv ℝ h z.1 z.2 ^ 2)
  have cG : Continuous G := by fun_prop
  have G0 (z : E × E) : 0 ≤ G z := by simp only [G, gauss]; /-> ⊢ 0 ≤ rexp (-b * rho w (sides z.1)) * (rexp (-b * rho w (sides z.2)) * (fderiv ℝ h z.1) z.2 ^ 2) -/ positivity
  have iG : Integrable G μ := by
    refine (i3.mul_prod (gauss_int hw hb (F := fun y => ‖y‖ ^ 2) (by fun_prop) 1 (by simp))).mono' cG.aestronglyMeasurable (.of_forall fun z => ?_)
    --> z : E × E  ⊢ ‖G z‖ ≤ gauss w b z.1 * ‖fderiv ℝ h z.1‖ ^ 2 * (gauss w b z.2 * ‖z.2‖ ^ 2)
    rw [norm_of_nonneg (G0 z)]; simp only [G, gauss]
    --> ⊢ rexp (-b * rho w (sides z.1)) * (rexp (-b * rho w (sides z.2)) * (fderiv ℝ h z.1) z.2 ^ 2) ≤ rexp (-b * rho w (sides z.1)) * ‖fderiv ℝ h z.1‖ ^ 2 * (rexp (-b * rho w (sides z.2)) * ‖z.2‖ ^ 2)
    rw [← sq_abs, ← norm_eq_abs]; grw [ContinuousLinearMap.le_opNorm]; /-> ⊢ rexp (-b * rho w (sides z.1)) * (rexp (-b * rho w (sides z.2)) * (‖fderiv ℝ h z.1‖ * ‖z.2‖) ^ 2) ≤ … -/ linarith
  have eG (θ : ℝ) : ∫ z, G (turn θ z) ∂μ = ∫ z, G z ∂μ := by
    rw [← integral_map (turn_preserving θ).aemeasurable cG.aestronglyMeasurable, (turn_preserving θ).map_eq]
  have iP : Integrable (Function.uncurry fun θ z => G (turn θ z)) ((volume.restrict (Ioc 0 (π / 2))).prod μ) := by
    refine (integrable_prod_iff (cG.comp (f := fun p : ℝ × E × E => turn p.1 p.2) (by simp only [turn_apply]; fun_prop)).aestronglyMeasurable).2
      ⟨.of_forall fun θ => (turn_preserving θ).integrable_comp_of_integrable iG, ?_⟩
    --> ⊢ Integrable (fun x => ∫ (y : E × E), ‖(G ∘ fun p => (turn p.1) p.2) (x, y)‖ ∂μ) (volume.restrict (Ioc 0 (π / 2)))
    simp only [Function.comp, norm_of_nonneg (G0 _), eG, integrable_const]
  have pt (z : E × E) : gauss w b z.1 * h z.1 ^ 2 * gauss w b z.2 + gauss w b z.1 * (gauss w b z.2 * h z.2 ^ 2) - 2 * (gauss w b z.1 * h z.1 * (gauss w b z.2 * h z.2)) ≤
      π / 2 * ∫ θ in Ioc 0 (π / 2), G (turn θ z) := by
    let D (θ : ℝ) := -fderiv ℝ h (turn θ z).1 (turn θ z).2
    have cD : Continuous D := by simp only [D, turn_apply]; /-> ⊢ Continuous fun θ => -(fderiv ℝ h (cos θ • z.1 + sin θ • z.2)) (sin θ • z.1 - cos θ • z.2) -/ fun_prop
    have inv (θ : ℝ) : G (turn θ z) = gauss w b z.1 * gauss w b z.2 * D θ ^ 2 := by
      have : rho w (sides (turn θ z).1) + rho w (sides (turn θ z).2) = (sin θ ^ 2 + cos θ ^ 2) * (rho w (sides z.1) + rho w (sides z.2)) := by
        simp [rho_sides, turn_apply, EuclideanSpace.norm_sq_eq, Fin.sum_univ_three, -sin_sq_add_cos_sq]; ring
      simp only [G, D, neg_sq, ← mul_assoc, gauss, ← exp_add, ← mul_add, this, sin_sq_add_cos_sq, one_mul]
    have ftc : ∫ θ in (0 : ℝ)..π / 2, D θ = h z.2 - h z.1 := by
      rw [intervalIntegral.integral_eq_sub_of_hasDerivAt (f := fun θ => h (cos θ • z.1 + sin θ • z.2)) _ (cD.intervalIntegrable _ _)]
      --> ⊢ h (cos (π / 2) • z.1 + sin (π / 2) • z.2) - h (cos 0 • z.1 + sin 0 • z.2) = h z.2 - h z.1
      · simp
      --> ⊢ ∀ x ∈ uIcc 0 (π / 2), HasDerivAt (fun θ => h (cos θ • z.1 + sin θ • z.2)) (D x) x
      intro θ _
      --> θ : ℝ;  a✝ : θ ∈ uIcc 0 (π / 2)  ⊢ HasDerivAt (fun θ => h (cos θ • z.1 + sin θ • z.2)) (D θ) θ
      refine ((s.differentiable one_ne_zero _).hasFDerivAt.comp_hasDerivAt θ (((hasDerivAt_cos θ).smul_const z.1).fun_add ((hasDerivAt_sin θ).smul_const z.2))).congr_deriv ?_
      --> ⊢ (fderiv ℝ h (cos θ • z.1 + sin θ • z.2)) (-sin θ • z.1 + cos θ • z.2) = D θ
      simp [D, turn_apply]; /-> ⊢ -(sin θ * … z.1) + cos θ * (fderiv ℝ h (cos θ • z.1 + sin θ • z.2)) z.2 = cos θ * (fderiv ℝ h (cos θ • z.1 + sin θ • z.2)) z.2 - sin θ * (fderiv ℝ h (cos θ • z.1 + sin θ • z.2)) z.1 -/ ring
    simp only [inv, integral_const_mul]
    --> ⊢ … ≤ π / 2 * (gauss w b z.1 * gauss w b z.2 * ∫ (a : ℝ) in Ioc 0 (π / 2), D a ^ 2)
    clear_value D
    have p : 0 < π / 2 := by positivity
    rw [← intervalIntegral.integral_of_le p.le]
    --> ⊢ … ≤ π / 2 * (gauss w b z.1 * gauss w b z.2 * ∫ (x : ℝ) in 0..π / 2, D x ^ 2)
    generalize π / 2 = T at p ftc
    --> T : ℝ;  p : 0 < T;  ftc : ∫ (θ : ℝ) in 0..T, D θ = h z.2 - h z.1
    --> ⊢ … ≤ T * (gauss w b z.1 * gauss w b z.2 * ∫ (x : ℝ) in 0..T, D x ^ 2)
    have cs : ∫ θ in (0 : ℝ)..T, (2 * (h z.2 - h z.1) * D θ - (h z.2 - h z.1) ^ 2 / T) ≤ ∫ θ in (0 : ℝ)..T, T * D θ ^ 2 :=
      intervalIntegral.integral_mono p.le (Continuous.intervalIntegrable (by fun_prop) _ _) (Continuous.intervalIntegrable (by fun_prop) _ _) fun θ => by
        --> θ : ℝ  ⊢ 2 * (h z.2 - h z.1) * D θ - (h z.2 - h z.1) ^ 2 / T ≤ T * D θ ^ 2
        dsimp only; field_simp; /-> ⊢ (h z.2 - h z.1) * (2 * D θ * T - (h z.2 - h z.1)) ≤ D θ ^ 2 * T ^ 2 -/ linarith [sq_nonneg (T * D θ - (h z.2 - h z.1))]
    rw [intervalIntegral.integral_sub (Continuous.intervalIntegrable (by fun_prop) _ _) (by simp), intervalIntegral.integral_const_mul,
      intervalIntegral.integral_const_mul, ftc, intervalIntegral.integral_const, sub_zero, smul_eq_mul, mul_div_cancel₀ _ p.ne'] at cs
    --> cs : 2 * (h z.2 - h z.1) * (h z.2 - h z.1) - (h z.2 - h z.1) ^ 2 ≤ T * ∫ (x : ℝ) in 0..T, D x ^ 2
    linarith [mul_le_mul_of_nonneg_left cs (mul_pos (gauss_pos w b z.1) (gauss_pos w b z.2)).le]
  have j1 := i2.mul_prod i0; have j2 := i0.mul_prod i2; have j3 := (i1.mul_prod i1).const_mul 2
  --> j1 : Integrable (fun z => gauss w b z.1 * h z.1 ^ 2 * gauss w b z.2) (volume.prod volume)
  --> j2 : Integrable (fun z => gauss w b z.1 * (gauss w b z.2 * h z.2 ^ 2)) (volume.prod volume)
  --> j3 : Integrable (fun x => 2 * (gauss w b x.1 * h x.1 * (gauss w b x.2 * h x.2))) (volume.prod volume)
  have key := integral_mono ((j1.add j2).sub j3) (iP.integral_prod_right.const_mul (π / 2)) pt
  --> key : ∫ (x : E × E), (((fun z => gauss w b z.1 * h z.1 ^ 2 * gauss w b z.2) + fun z => gauss w b z.1 * (gauss w b z.2 * h z.2 ^ 2)) - fun x => 2 * (gauss w b x.1 * h x.1 * (gauss w b x.2 * h x.2))) x ∂volume.prod volume ≤ ∫ (x : E × E), π / 2 * ∫ (x_1 : ℝ) in Ioc 0 (π / 2), Function.uncurry (fun θ z => G ((turn θ) z)) (x_1, x) ∂volume.prod volume
  rw [integral_sub' (j1.add j2) j3, integral_add' j1 j2, integral_const_mul, integral_const_mul,
    integral_prod_mul (fun x => gauss w b x * h x ^ 2) (gauss w b), integral_prod_mul (gauss w b) (fun x => gauss w b x * h x ^ 2),
    integral_prod_mul (fun x => gauss w b x * h x) (fun x => gauss w b x * h x)] at key
  --> key : (∫ (x : E), gauss w b x * h x ^ 2 ∂volume) * ∫ (y : E), gauss w b y ∂volume + (∫ (x : E), gauss w b x ∂volume) * ∫ (y : E), gauss w b y * h y ^ 2 ∂volume - 2 * ((∫ (x : E), gauss w b x * h x ∂volume) * ∫ (y : E), gauss w b y * h y ∂volume) ≤ π / 2 * ∫ (a : E × E), ∫ (x : ℝ) in Ioc 0 (π / 2), Function.uncurry (fun θ z => G ((turn θ) z)) (x, a) ∂volume.prod volume
  simp only [Function.uncurry_apply_pair] at key
  --> key : … + (∫ (y : E), gauss w b y ∂volume) * ∫ (x : E), gauss w b x * h x ^ 2 ∂volume - 2 * (… * ∫ (x : E), gauss w b x * h x ∂volume) ≤ π / 2 * ∫ (a : E × E), ∫ (x : ℝ) in Ioc 0 (π / 2), G ((turn x) a) ∂volume.prod volume
  rw [← integral_integral_swap iP] at key
  --> key : … ≤ π / 2 * ∫ (x : ℝ) in Ioc 0 (π / 2), ∫ (y : E × E), G ((turn x) y) ∂μ
  simp only [eG, setIntegral_const, volume_real_Ioc_of_le (by positivity : 0 ≤ π / 2), sub_zero, smul_eq_mul] at key
  --> key : … ≤ π / 2 * (π / 2 * ∫ (z : E × E), G z ∂μ)
  have val : 2 * b * pairs w * ∫ z, G z ∂μ = (∫ x, gauss w b x * kin6 w (fderiv ℝ h x)) * ∫ x, gauss w b x := by
    rw [integral_prod _ iG, ← integral_const_mul, ← integral_mul_const]; congr; ext x
    --> x : E
    --> ⊢ 2 * b * pairs w * ∫ (y : E), G (x, y) = gauss w b x * kin6 w (fderiv ℝ h x) * ∫ (x : E), gauss w b x
    simp only [G]; /-> ⊢ 2 * b * pairs w * ∫ (y : E), gauss w b x * (gauss w b y * (fderiv ℝ h x) y ^ 2) = … -/ rw [integral_const_mul, mul_left_comm, gauss_moment hw hb, mul_assoc]
  have p2 : π ^ 2 ≤ 10 := by nlinarith [pi_pos, pi_lt_d2]
  have bp : 0 ≤ b * pairs w := by obtain ⟨w0, w1, w2⟩ := all3.1 hw; unfold pairs; /-> w0 : 0 < w 0;  w1 : 0 < w 1;  w2 : 0 < w 2  ⊢ 0 ≤ b * (w 0 * w 1 + w 0 * w 2 + w 1 * w 2) -/ positivity
  refine le_of_mul_le_mul_right ?_ Z
  --> ⊢ … * ∫ (x : E), gauss w b x ≤ (∫ (x : E), gauss w b x * kin6 w (fderiv ℝ h x)) * ∫ (x : E), gauss w b x
  rw [← val, mul_assoc, sub_mul, div_mul_cancel₀ _ Z.ne']
  --> ⊢ 1.6 * b * pairs w * (((∫ (x : E), gauss w b x * h x ^ 2) * ∫ (x : E), gauss w b x) - (∫ (x : E), gauss w b x * h x) ^ 2) ≤ 2 * b * pairs w * ∫ (z : E × E), G z ∂μ
  linarith [mul_le_mul_of_nonneg_left key bp, mul_le_mul_of_nonneg_left p2 (mul_nonneg bp (integral_nonneg (μ := μ) G0))]
end Y
end
/-! # Completing the square: Hardy's inequality, and a bound on the second critical coupling from a supersolution -/
noncomputable section
namespace Y
open MeasureTheory Set Filter Topology Real

section calculus
variable {f g : V → ℝ} {r : V} (k : Fin 3)
lemma grad_const (c : ℝ) : grad (fun _ => c) r k = 0 := by simp [grad]
lemma grad_coord (i : Fin 3) : grad (fun r => r i) r k = if i = k then 1 else 0 := by
  simp [grad, (hasFDerivAt_apply (𝕜 := ℝ) i r).fderiv, Pi.single_apply]
lemma grad_add (a : DifferentiableAt ℝ f r) (b : DifferentiableAt ℝ g r) : grad (fun r => f r + g r) r k = grad f r k + grad g r k := by
  simp [grad, fderiv_fun_add a b]
lemma grad_sub (a : DifferentiableAt ℝ f r) (b : DifferentiableAt ℝ g r) : grad (fun r => f r - g r) r k = grad f r k - grad g r k := by
  simp [grad, fderiv_fun_sub a b]
lemma grad_neg : grad (fun r => -f r) r k = -grad f r k := by simp [grad]
lemma grad_mul (a : DifferentiableAt ℝ f r) (b : DifferentiableAt ℝ g r) : grad (fun r => f r * g r) r k = f r * grad g r k + g r * grad f r k := by
  simp [grad, fderiv_fun_mul a b]
lemma grad_pow (n : ℕ) (a : DifferentiableAt ℝ f r) : grad (fun r => f r ^ n) r k = n * f r ^ (n - 1) * grad f r k := by
  simp [grad, (a.hasFDerivAt.pow n).fderiv]
lemma grad_inv (a : DifferentiableAt ℝ f r) (h : f r ≠ 0) : grad (fun r => (f r)⁻¹) r k = -(f r ^ 2)⁻¹ * grad f r k := by
  have : HasFDerivAt (fun r => (f r)⁻¹) _ r := (hasDerivAt_inv h).comp_hasFDerivAt r a.hasFDerivAt
  --> this : HasFDerivAt (fun r => (f r)⁻¹) (-(f r ^ 2)⁻¹ • fderiv ℝ f r) r
  simp [grad, this.fderiv]
lemma grad_congr (h : f =ᶠ[𝓝 r] g) : grad f r = grad g r := by unfold grad; /-> ⊢ (fun i => (fderiv ℝ f r) (Pi.single i 1)) = fun i => (fderiv ℝ g r) (Pi.single i 1) -/ rw [h.fderiv_eq]
end calculus

variable {w : V} {f : V → ℝ}
def dv (w : V) (h : V → V) (r : V) : ℝ := ∑ k, grad (fun r => kin w r (h r) (Pi.single k 1)) r k
lemma dv_zero (w : V) {G : V → V} (s : ContDiff ℝ 1 G) (hc : HasCompactSupport G) : IntegrableOn (dv w G) Tri ∧ ∫ r in Tri, dv w G r = 0 := by
  let F (k : Fin 3) (r : V) := kin w r (G r) (Pi.single k 1)
  have sF (k : Fin 3) : ContDiff ℝ 1 (F k) := by simp only [F, kin, vol]; fun_prop
  have z (r : V) (hr : r ∉ tsupport G) : dv w G r = 0 := Finset.sum_eq_zero fun k _ => by
    --> r : V;  hr : r ∉ tsupport G;  k : Fin 3;  x✝ : k ∈ Finset.univ
    --> ⊢ grad (fun r => kin w r (G r) (Pi.single k 1)) r k = 0
    rw [grad_congr (g := fun _ => 0) ((notMem_tsupport_iff_eventuallyEq.1 hr).mono fun s hs => by simp [hs, kin]), grad_const]
  refine ⟨(Continuous.integrable_of_hasCompactSupport (continuous_finsetSum _ fun k _ => (continuous_apply k).comp (continuous_grad (sF k))) (.intro hc z)).integrableOn, ?_⟩
  --> ⊢ ∫ (r : V) in Tri, dv w G r = 0
  obtain ⟨M, M0, hM⟩ := hc.isCompact.isBounded.exists_pos_norm_lt
  --> M : ℝ;  M0 : M > 0;  hM : ∀ x ∈ tsupport G, ‖x‖ < M
  have lt (r : V) (hr : r ∈ tsupport G) (i : Fin 3) : r i < M := (le_abs_self _).trans_lt ((norm_le_pi_norm r i).trans_lt (hM r hr))
  let L := matL !![0, M, M; M, 0, M; M, M, 0]
  have hL (t : V) : L t = ![M * t 1 + M * t 2, M * t 0 + M * t 2, M * t 0 + M * t 1] := by apply ext3 <;> simp [L, matL_apply]
  clear_value L
  rw [setIntegral_eq_of_subset_of_forall_diff_eq_zero (s := L '' Cube) mTri,
    integral_image_eq_integral_abs_det_fderiv_smul volume mCube (fun _ _ => L.hasFDerivWithinAt), integral_smul]
  --> ⊢ |L.det| • ∫ (a : V) in Cube, dv w G (L a) = 0
  · let H (μ : Fin 3) (t : V) := (F 0 (L t) + F 1 (L t) + F 2 (L t) - 2 * F μ (L t)) / (2 * M)
    have hd (μ k : Fin 3) : HD μ (fun t => F k (L t)) fun t => fderiv ℝ (F k) (L t) (L (Pi.single μ 1)) := by
      have := HD.of ((sF k).comp L.contDiff) μ
      --> this : HD μ (F k ∘ ⇑L) fun t => grad (F k ∘ ⇑L) t μ
      simp only [grad, fderiv_comp _ ((sF k).differentiable one_ne_zero _) L.differentiableAt, L.fderiv] at this
      --> this : HD μ (F k ∘ ⇑L) fun t => (fderiv ℝ (F k) (L t) ∘SL L) (Pi.single μ 1)
      exact this
    have D (μ : Fin 3) : HD μ (H μ) _ := ((((hd μ 0).add (hd μ 1)).add (hd μ 2)).sub ((HD.const 2).mul (hd μ μ))).div (2 * M)
    --> D : ∀ (μ : Fin 3), HD μ (H μ) fun t => ((fderiv ℝ (F 0) (L t)) (L (Pi.single μ 1)) + (fderiv ℝ (F 1) (L t)) (L (Pi.single μ 1)) + (fderiv ℝ (F 2) (L t)) (L (Pi.single μ 1)) - (0 * F μ (L t) + 2 * (fderiv ℝ (F μ) (L t)) (L (Pi.single μ 1)))) / (2 * M)
    have I (μ : Fin 3) := (D μ).integral.trans (setIntegral_eq_zero_of_forall_eq_zero fun t ht => by
      --> μ : Fin 3;  t : V;  ht : t ∈ Cube  ⊢ H μ (Function.update t μ 1) - H μ (Function.update t μ 0) = 0
      obtain ⟨⟨a, _⟩, ⟨b, _⟩, c, _⟩ := mem_Cube.1 ht
      --> a : 0 < t 0;  right✝² : t 0 < 1;  b : 0 < t 1;  right✝¹ : t 1 < 1;  c : 0 < t 2;  right✝ : t 2 < 1
      have : G (L (Function.update t μ 1)) = 0 := image_eq_zero_of_notMem_tsupport fun h => by
        --> h : L (Function.update t μ 1) ∈ tsupport G  ⊢ False
        have := lt _ h (μ + 1)
        --> this : L (Function.update t μ 1) (μ + 1) < M
        fin_cases μ <;> simp [hL] at this <;> nlinarith
      simp only [H, F, this]
      generalize G _ = p
      --> p : V  ⊢ (long)
      fin_cases μ <;> simp [hL, kin, vol] <;> left <;> ring)
    --> I : ∀ (μ : Fin 3), ∫ (t : V) in Cube, ((fderiv ℝ (F 0) (L t)) (L (Pi.single μ 1)) + (fderiv ℝ (F 1) (L t)) (L (Pi.single μ 1)) + (fderiv ℝ (F 2) (L t)) (L (Pi.single μ 1)) - (0 * F μ (L t) + 2 * (fderiv ℝ (F μ) (L t)) (L (Pi.single μ 1)))) / (2 * M) = 0
    have := (integral_finsetSum Finset.univ fun μ _ => cube_int (D μ).c').trans (Finset.sum_eq_zero fun μ _ => I μ)
    --> this : ∫ (a : V) in Cube, ∑ i, ((fderiv ℝ (F 0) (L a)) (L (Pi.single i 1)) + (fderiv ℝ (F 1) (L a)) (L (Pi.single i 1)) + (fderiv ℝ (F 2) (L a)) (L (Pi.single i 1)) - (0 * F i (L a) + 2 * (fderiv ℝ (F i) (L a)) (L (Pi.single i 1)))) / (2 * M) = 0
    refine smul_eq_zero_of_right _ (Eq.trans ?_ this)
    --> ⊢ ∫ (a : V) in Cube, dv w G (L a) = ∫ (a : V) in Cube, ∑ i, ((fderiv ℝ (F 0) (L a)) (L (Pi.single i 1)) + (fderiv ℝ (F 1) (L a)) (L (Pi.single i 1)) + (fderiv ℝ (F 2) (L a)) (L (Pi.single i 1)) - (0 * F i (L a) + 2 * (fderiv ℝ (F i) (L a)) (L (Pi.single i 1)))) / (2 * M)
    congr; ext t
    --> t : V
    --> ⊢ dv w G (L t) = ∑ i, ((fderiv ℝ (F 0) (L t)) (L (Pi.single i 1)) + (fderiv ℝ (F 1) (L t)) (L (Pi.single i 1)) + (fderiv ℝ (F 2) (L t)) (L (Pi.single i 1)) - (0 * F i (L t) + 2 * (fderiv ℝ (F i) (L t)) (L (Pi.single i 1)))) / (2 * M)
    change ∑ k, grad (F k) (L t) k = _
    --> ⊢ ∑ k, grad (F k) (L t) k = …
    simp only [Fin.sum_univ_three, fderiv_grad, hL (Pi.single _ _)]
    simp; field_simp; ring
  --> ⊢ InjOn (⇑L) Cube
  · intro a _ b _ h
    --> a : V;  a✝¹ : a ∈ Cube;  b : V;  a✝ : b ∈ Cube;  h : L a = L b  ⊢ a = b
    simp [hL] at h
    --> h : M * a 1 + M * a 2 = M * b 1 + M * b 2 ∧ M * a 0 + M * a 2 = M * b 0 + M * b 2 ∧ M * a 0 + M * a 1 = M * b 0 + M * b 1
    apply ext3 <;> apply mul_left_cancel₀ M0.ne' <;> linarith
  --> ⊢ ⇑L '' Cube ⊆ Tri
  · rintro _ ⟨t, ht, rfl⟩
    --> t : V;  ht : t ∈ Cube  ⊢ L t ∈ Tri
    obtain ⟨⟨a, _⟩, ⟨b, _⟩, c, _⟩ := mem_Cube.1 ht
    --> a : 0 < t 0;  right✝² : t 0 < 1;  b : 0 < t 1;  right✝¹ : t 1 < 1;  c : 0 < t 2;  right✝ : t 2 < 1
    refine ⟨?_, ?_, ?_⟩ <;> simp [hL] <;> nlinarith
  --> ⊢ ∀ x ∈ Tri \ ⇑L '' Cube, dv w G x = 0
  · rintro r ⟨⟨a, b, c⟩, n⟩
    --> r : V;  n : r ∉ ⇑L '' Cube;  a : r 0 < r 1 + r 2;  b : r 1 < r 0 + r 2;  c : r 2 < r 0 + r 1
    --> ⊢ dv w G r = 0
    refine z r fun h => n ⟨![(r 1 + r 2 - r 0) / (2 * M), (r 0 + r 2 - r 1) / (2 * M), (r 0 + r 1 - r 2) / (2 * M)], ?_, ?_⟩
    --> h : r ∈ tsupport G
    --> ⊢ ![(r 1 + r 2 - r 0) / (2 * M), (r 0 + r 2 - r 1) / (2 * M), (r 0 + r 1 - r 2) / (2 * M)] ∈ Cube
    · obtain ⟨x, y, z⟩ := all3.1 (lt r h)
      --> x : r 0 < M;  y : r 1 < M;  z : r 2 < M
      refine mem_Cube.2 ⟨⟨?_, ?_⟩, ⟨?_, ?_⟩, ?_, ?_⟩ <;> simp only [Matrix.cons_val] <;> field_simp <;> linarith
    --> h : r ∈ tsupport G
    --> ⊢ L ![(r 1 + r 2 - r 0) / (2 * M), (r 0 + r 2 - r 1) / (2 * M), (r 0 + r 1 - r 2) / (2 * M)] = r
    · apply ext3 <;> simp [hL] <;> field_simp <;> ring

lemma Test.mul_smooth (hf : Test f) {g : V → ℝ} {n : ℕ∞} (s : ∀ r ∈ Pos, ContDiffAt ℝ n g r) : ContDiff ℝ n fun r => f r * g r := by
  refine contDiff_iff_contDiffAt.2 fun r => ?_
  --> r : V  ⊢ ContDiffAt ℝ (↑n) (fun r => f r * g r) r
  by_cases hr : r ∈ Pos
  --> hr : r ∈ Pos
  · exact (hf.smooth.of_le (by simp)).contDiffAt.mul (s r hr)
  --> hr : r ∉ Pos
  · exact (contDiffAt_const (c := 0)).congr_of_eventuallyEq (notMem_tsupport_iff_eventuallyEq.1 fun h => hr (hf.pos (tsupport_mul_subset_left h)))

lemma square (hf : Test f) {h : V → V} (s : ∀ r ∈ Pos, ContDiffAt ℝ 1 h r) {F : V → ℝ} (hF : IntegrableOn F Tri)
    (le : ∀ r ∈ Tri, F r ≤ kin w r (grad f r - f r • h r) (grad f r - f r • h r) - (dv w h r + kin w r (h r) (h r)) * f r ^ 2) :
    ∫ r in Tri, F r ≤ TT w f f := by
  obtain ⟨i, z⟩ := dv_zero w (G := fun r k => f r * (f r * h r k)) (contDiff_pi.2 fun k => hf.c1.mul (hf.mul_smooth (n := 1) fun r hr => contDiffAt_pi.1 (s r hr) k))
    (.intro hf.compact fun r hr => by ext; /-> r : V;  hr : r ∉ tsupport f;  x✝ : Fin 3  ⊢ f r * (f r * h r x✝) = 0 x✝ -/ simp [image_eq_zero_of_notMem_tsupport hr])
  --> i : IntegrableOn (dv w fun r k => f r * (f r * h r k)) Tri volume
  --> z : ∫ (r : V) in Tri, dv w (fun r k => f r * (f r * h r k)) r = 0
  have j := integrable_kin w hf.c1 hf.compact
  --> j : IntegrableOn (fun r => kin w r (grad f r) (grad f r)) Tri volume
  rw [← sub_zero (TT w f f), ← z, TT, ← integral_sub j i]
  --> ⊢ ∫ (r : V) in Tri, F r ≤ ∫ (a : V) in Tri, kin w a (grad f a) (grad f a) - dv w (fun r k => f r * (f r * h r k)) a
  refine setIntegral_mono_on hF (j.sub i) mTri fun r hr => (le r hr).trans_eq ?_
  --> r : V;  hr : r ∈ Tri
  --> ⊢ kin w r (grad f r - f r • h r) (grad f r - f r • h r) - (dv w h r + kin w r (h r) (h r)) * f r ^ 2 = kin w r (grad f r) (grad f r) - dv w (fun r k => f r * (f r * h r k)) r
  have d := (s r (Tri.pos hr)).differentiableAt one_ne_zero
  --> d : DifferentiableAt ℝ h r
  have df := hf.c1.differentiable one_ne_zero r
  --> df : DifferentiableAt ℝ f r
  have e (r q : V) : kin w r (fun k => f r * (f r * h r k)) q = f r ^ 2 * kin w r (h r) q := by unfold kin; ring
  have dk (q : V) : DifferentiableAt ℝ (fun r => kin w r (h r) q) r := by unfold kin vol; /-> ⊢ DifferentiableAt ℝ (fun r => w 0 * (r 0 * r 1 * r 2 * (h r 1 * q 1 + h r 2 * q 2) + r 0 * (r 1 ^ 2 + r 2 ^ 2 - r 0 ^ 2) / 2 * (h r 1 * q 2 + h r 2 * q 1)) + w 1 * (r 0 * r 1 * r 2 * (h r 0 * q 0 + h r 2 * q 2) + r 1 * (r 0 ^ 2 + r 2 ^ 2 - r 1 ^ 2) / 2 * (h r 0 * q 2 + h r 2 * q 0)) + w 2 * (r 0 * r 1 * r 2 * (h r 0 * q 0 + h r 1 * q 1) + r 2 * (r 0 ^ 2 + r 1 ^ 2 - r 2 ^ 2) / 2 * (h r 0 * q 1 + h r 1 * q 0))) r -/ fun_prop
  simp only [dv, e, grad_mul _ (df.fun_pow 2) (dk _), grad_pow _ 2 df, Fin.sum_univ_three]
  generalize grad (fun r => kin w r (h r) (Pi.single 0 1)) r = a
  --> a : V  ⊢ (long)
  generalize grad (fun r => kin w r (h r) (Pi.single 1 1)) r = b
  --> b : V  ⊢ (long)
  generalize grad (fun r => kin w r (h r) (Pi.single 2 1)) r = c
  --> c : V
  --> ⊢ … - (a 0 + b 1 + c 2 + kin w r (h r) (h r)) * f r ^ 2 = kin w r (grad f r) (grad f r) - (f r ^ 2 * a 0 + kin w r (h r) (Pi.single 0 1) * (↑2 * f r ^ (2 - 1) * grad f r 0) + (f r ^ 2 * b 1 + kin w r (h r) (Pi.single 1 1) * (↑2 * f r ^ (2 - 1) * grad f r 1)) + (f r ^ 2 * c 2 + kin w r (h r) (Pi.single 2 1) * (↑2 * f r ^ (2 - 1) * grad f r 2)))
  simp [kin]; ring

theorem hardy_le (hw : w ∈ Pos) {m : ℝ} (m0 : 0 < m) (hm : ∀ i, m ≤ w i) (hf : Good w f) : PP hardy f f ≤ 2 / m * TT w f f := by
  refine dense hw _ _ (fun f hf => ?_) (fun _ _ c => c.pp hw weight_hardy) (fun _ _ c => (c.tt hw).const_mul _) hf
  --> hf✝ : Good w f✝;  hf : Test f
  have l := (hf.good hw).l2 hw
  --> l : L2 f
  trans TT (fun _ => 2) f f
  --> ⊢ PP hardy f f ≤ TT (fun x => 2) f f
  · refine square hf (h := fun r k => -2⁻¹ * (r k)⁻¹) (fun r hr => contDiffAt_pi.2 fun k => by have := hr k; /-> r : V;  hr : r ∈ Pos;  k : Fin 3;  this : 0 < r k  ⊢ ContDiffAt ℝ 1 (fun x => -2⁻¹ * (x k)⁻¹) r -/ fun_prop (disch := positivity))
      (weight_hardy.int l l) fun r hr => ?_
    --> r : V;  hr : r ∈ Tri
    --> ⊢ hardy r * (f r * f r) ≤ kin (fun x => 2) r (grad f r - f r • fun k => -2⁻¹ * (r k)⁻¹) (grad f r - f r • fun k => -2⁻¹ * (r k)⁻¹) - (dv (fun x => 2) (fun r k => -2⁻¹ * (r k)⁻¹) r + kin (fun x => 2) r (fun k => -2⁻¹ * (r k)⁻¹) fun k => -2⁻¹ * (r k)⁻¹) * f r ^ 2
    obtain ⟨a, b, c⟩ := all3.1 (Tri.pos hr)
    --> a : 0 < r 0;  b : 0 < r 1;  c : 0 < r 2
    refine le_trans ?_ (sub_le_sub_right (kin_nonneg (fun _ => two_pos) hr _) _)
    --> ⊢ hardy r * (f r * f r) ≤ 0 - …
    rw [zero_sub, ← neg_mul, ← sq]; gcongr
    --> ⊢ hardy r ≤ -…
    trans (r 0 ^ 4 + r 1 ^ 4 + r 2 ^ 4) / (2 * vol r)
    --> ⊢ hardy r ≤ (r 0 ^ 4 + r 1 ^ 4 + r 2 ^ 4) / (2 * vol r)
    · obtain ⟨i, e⟩ := least_mem r
      --> i : Fin 3;  e : least r = r i
      rw [hardy, e, vol]
      --> ⊢ r 0 * r 1 * r 2 / r i ^ 2 ≤ (r 0 ^ 4 + r 1 ^ 4 + r 2 ^ 4) / (2 * (r 0 * r 1 * r 2))
      fin_cases i <;> simp <;> field_simp <;>
        linarith [sq_nonneg (r 1 ^ 2 - r 2 ^ 2), sq_nonneg (r 0 ^ 2 - r 2 ^ 2), sq_nonneg (r 0 ^ 2 - r 1 ^ 2), pow_pos a 4, pow_pos b 4, pow_pos c 4]
    --> ⊢ (r 0 ^ 4 + r 1 ^ 4 + r 2 ^ 4) / (2 * vol r) ≤ …
    apply le_of_eq
    --> ⊢ (r 0 ^ 4 + r 1 ^ 4 + r 2 ^ 4) / (2 * vol r) = -(dv (fun x => 2) (fun r k => -2⁻¹ * (r k)⁻¹) r + kin (fun x => 2) r (fun k => -2⁻¹ * (r k)⁻¹) fun k => -2⁻¹ * (r k)⁻¹)
    simp [dv, Fin.sum_univ_three, kin, vol, div_eq_mul_inv]
    simp (disch := first | fun_prop (disch := positivity) | positivity) only [grad_const, grad_coord, grad_add, grad_sub, grad_neg, grad_mul, grad_pow, grad_inv]
    simp; field_simp; ring
  --> ⊢ TT (fun x => 2) f f ≤ 2 / m * TT w f f
  rw [TT, TT, ← integral_const_mul]
  --> ⊢ ∫ (r : V) in Tri, kin (fun x => 2) r (grad f r) (grad f r) ≤ ∫ (a : V) in Tri, 2 / m * kin w a (grad f a) (grad f a)
  refine setIntegral_mono_on (integrable_kin _ hf.c1 hf.compact) ((integrable_kin _ hf.c1 hf.compact).const_mul _) mTri fun r ⟨a, b, c⟩ => ?_
  --> r : V;  x✝ : r ∈ Tri;  a : r 0 < r 1 + r 2;  b : r 1 < r 0 + r 2;  c : r 2 < r 0 + r 1
  --> ⊢ kin (fun x => 2) r (grad f r) (grad f r) ≤ 2 / m * kin w r (grad f r) (grad f r)
  simp only [kin_eq, mul_add, ← mul_assoc]
  --> ⊢ 2 * corner (r 0) (r 1) (r 2) (grad f r 1) (grad f r 2) + 2 * corner (r 1) (r 0) (r 2) (grad f r 0) (grad f r 2) + 2 * corner (r 2) (r 0) (r 1) (grad f r 0) (grad f r 1) ≤ 2 / m * w 0 * corner (r 0) (r 1) (r 2) (grad f r 1) (grad f r 2) + 2 / m * w 1 * corner (r 1) (r 0) (r 2) (grad f r 0) (grad f r 2) + 2 / m * w 2 * corner (r 2) (r 0) (r 1) (grad f r 0) (grad f r 1)
  gcongr ?_ * _ + ?_ * _ + ?_ * _ <;> first | (apply corner_nonneg <;> linarith) | (field_simp; exact hm _)

lemma good_of_c1 (h : ContDiff ℝ 1 f) (hc : HasCompactSupport f) : Good w f := by
  have c := h.continuous
  --> c : Continuous f
  refine .of_c1 h hc ((integrable_sides (F := fun r => (least r ^ 2)⁻¹ * f r ^ 2) (by fun_prop) fun r _ => by unfold hardy; ring).1 ?_)
  --> ⊢ Integrable (fun x => (least (sides x) ^ 2)⁻¹ * f (sides x) ^ 2) volume
  obtain ⟨M, M0, hM⟩ := hc.isCompact.isBounded.exists_pos_norm_lt
  --> M : ℝ;  M0 : M > 0;  hM : ∀ x ∈ tsupport f, ‖x‖ < M
  obtain ⟨C, hC⟩ := c.bounded_above_of_compact_support hc
  --> C : ℝ;  hC : ∀ (x : V), ‖f x‖ ≤ C
  let A (v : Space) : ℝ := (Metric.ball 0 M).indicator (fun v => (‖v‖ ^ 2)⁻¹) v
  let B (v : Space) : ℝ := (Metric.ball 0 M).indicator (fun v => C ^ 2) v
  have a : Integrable A := (integrableOn_ball_of_norm_le_rpow (μ := volume) (f := fun v : Space => (‖v‖ ^ 2)⁻¹) (C := 1) (α := 2) (r := M) (by simp) (by norm_num)
    (.of_forall fun v => by simp [rpow_neg]) (Measurable.aestronglyMeasurable (by fun_prop))).integrable_indicator measurableSet_ball
  have b : Integrable B := (integrableOn_const measure_ball_lt_top.ne).integrable_indicator measurableSet_ball
  have i0 : Integrable fun x : E => A (x.1 - x.2) * B x.2 := (measurePreserving_sub_prod volume volume).integrable_comp_of_integrable (a.mul_prod b)
  refine ((i0.add (b.mul_prod a)).add (a.mul_prod b)).mono' (Measurable.aestronglyMeasurable (by fun_prop)) (.of_forall fun x => ?_)
  --> x : E
  --> ⊢ ‖…‖ ≤ (((fun x => A (x.1 - x.2) * B x.2) + fun z => B z.1 * A z.2) + fun z => A z.1 * B z.2) x
  have nn (u v : Space) : 0 ≤ A u * B v := by apply mul_nonneg <;> apply indicator_nonneg <;> intros <;> positivity
  have n0 := nn (x.1 - x.2) x.2; have n1 := nn x.2 x.1; have n2 := nn x.1 x.2
  --> n0 : 0 ≤ A (x.1 - x.2) * B x.2;  n1 : 0 ≤ A x.2 * B x.1;  n2 : 0 ≤ A x.1 * B x.2
  simp only [Pi.add_apply]
  --> ⊢ ‖(least (sides x) ^ 2)⁻¹ * f (sides x) ^ 2‖ ≤ A (x.1 - x.2) * B x.2 + B x.1 * A x.2 + A x.1 * B x.2
  by_cases hx : sides x ∈ tsupport f
  --> hx : sides x ∈ tsupport f
  · have lt (i : Fin 3) : sides x i < M := (le_abs_self _).trans_lt ((norm_le_pi_norm _ i).trans_lt (hM _ hx))
    have k (u v : Space) (hu : ‖u‖ < M) (hv : ‖v‖ < M) (e : least (sides x) = ‖u‖) : ‖(least (sides x) ^ 2)⁻¹ * f (sides x) ^ 2‖ ≤ A u * B v := by
      simp only [A, B, indicator_of_mem (mem_ball_zero_iff.2 hu), indicator_of_mem (mem_ball_zero_iff.2 hv), e, norm_mul, norm_inv, norm_pow, norm_norm]
      --> ⊢ (‖u‖ ^ 2)⁻¹ * ‖f (sides x)‖ ^ 2 ≤ (‖u‖ ^ 2)⁻¹ * C ^ 2
      gcongr; /-> ⊢ ‖f (sides x)‖ ≤ C -/ exact hC _
    obtain ⟨i, e⟩ := least_mem (sides x)
    --> i : Fin 3;  e : least (sides x) = sides x i
    fin_cases i
    --> e : least (sides x) = sides x ((fun i => i) ⟨0, ⋯⟩)
    · linarith [k (x.1 - x.2) x.2 (lt 0) (lt 1) e]
    --> e : least (sides x) = sides x ((fun i => i) ⟨1, ⋯⟩)
    · linarith [k x.2 x.1 (lt 1) (lt 2) e]
    --> e : least (sides x) = sides x ((fun i => i) ⟨2, ⋯⟩)
    · linarith [k x.1 x.2 (lt 2) (lt 1) e]
  --> hx : sides x ∉ tsupport f
  · simp [image_eq_zero_of_notMem_tsupport hx]; /-> ⊢ 0 ≤ A (x.1 - x.2) * B x.2 + B x.1 * A x.2 + A x.1 * B x.2 -/ linarith

lemma gap_of_super (hw : w ∈ Pos) {Φ : V → ℝ} (s : ∀ r ∈ Pos, ContDiffAt ℝ (⊤ : ℕ∞) Φ r) (pos : ∀ r ∈ Pos, 0 < Φ r) {b l g : ℝ} (hb : 0 < b)
    (l0 : 0 ≤ l) (l1 : l ≤ 3.2 * b * pairs w) (low : ∀ r ∈ Tri, exp (-(b * rho w r)) ≤ Φ r)
    (main : ∀ r ∈ Tri, dv w (grad Φ) r + g * pot r * Φ r ≤ l * vol r * (exp (-(b * rho w r)) ^ 2 / Φ r)) : ∃ C, Gap w g (l * C) := by
  classical
  let γ (r : V) := exp (-(2 * b) * rho w r)
  have γe (r : V) : exp (-(b * rho w r)) ^ 2 = γ r := by simp only [γ, sq, ← exp_add]; congr 1; /-> ⊢ -(b * rho w r) + -(b * rho w r) = -(2 * b) * rho w r -/ ring
  have γ0 (r : V) : 0 < γ r := exp_pos _
  have γ1 (r : V) (hr : r ∈ Tri) : γ r ≤ Φ r ^ 2 := by rw [← γe]; gcongr; /-> ⊢ rexp (-(b * rho w r)) ≤ Φ r -/ exact low r hr
  have cγ : Continuous γ := by fun_prop
  have mΦ := lip_meas fun r hr => LipAt.of ((s r hr).of_le (by simp))
  --> mΦ : AEMeasurable Φ (volume.restrict Tri)
  have b2 : 0 < 2 * b := by positivity
  refine ⟨(∫ r in Tri, vol r * γ r)⁻¹, fun r => least r ^ 2 * γ r / Φ r, ⟨by fun_prop, ?_⟩, fun f hf => ?_⟩
  --> ⊢ IntegrableOn (fun r => hardy r * (least r ^ 2 * γ r / Φ r) ^ 2) Tri volume
  · have := gauss_int hw b2 (F := fun x => least (sides x) ^ 2) (by fun_prop) 1 fun x => by
      --> x : E  ⊢ |least (sides x) ^ 2| ≤ 1 * (1 + ‖x‖ ^ 2)
      have : 0 ≤ least (sides x) := le_min (norm_nonneg _) (le_min (norm_nonneg _) (norm_nonneg _))
      have : least (sides x) ≤ ‖x‖ := (least_le _ 2).trans (norm_fst_le x)
      rw [abs_sq]; /-> ⊢ least (sides x) ^ 2 ≤ 1 * (1 + ‖x‖ ^ 2) -/ nlinarith
    --> this : Integrable (fun x => gauss w (2 * b) x * least (sides x) ^ 2) volume
    refine tri_mono ((integrable_sides (F := fun r => γ r * least r ^ 2) (by fun_prop) fun _ _ => rfl).1 this) (by fun_prop) fun r hr => ?_
    --> r : V;  hr : r ∈ Tri  ⊢ |hardy r * (least r ^ 2 * γ r / Φ r) ^ 2| ≤ vol r * (γ r * least r ^ 2)
    have p := Tri.pos hr; have := vol_pos p; have := least_pos p; have := pos r p; have := γ0 r
    --> p : r ∈ Pos;  this✝² : 0 < vol r;  this✝¹ : 0 < least r;  this✝ : 0 < Φ r;  this : 0 < γ r
    rw [hardy, abs_of_nonneg (by positivity)]; field_simp; /-> ⊢ γ r ≤ Φ r ^ 2 -/ exact γ1 r hr
  --> f : V → ℝ;  hf : Test f
  --> ⊢ g * PP pot f f ≤ TT w f f + l * (∫ (r : V) in Tri, vol r * γ r)⁻¹ * PP hardy (fun r => least r ^ 2 * γ r / Φ r) f ^ 2
  have hh : Test fun r => f r * (Φ r)⁻¹ := ⟨hf.mul_smooth fun r hr => (s r hr).inv (pos r hr).ne', hf.compact.mul_right, tsupport_mul_subset_left.trans hf.pos⟩
  set h := fun r => f r * (Φ r)⁻¹ with he
  have c := hh.c1.continuous
  --> c : Continuous h
  have c' := continuous_grad hh.c1
  --> c' : Continuous (grad h)
  have P := poincare hw b2 (hh.lift.of_le (by simp)) (compact_sides hh.compact)
  --> P : 1.6 * (2 * b) * pairs w * ((∫ (x : E), gauss w (2 * b) x * h (sides x) ^ 2) - (∫ (x : E), gauss w (2 * b) x * h (sides x)) ^ 2 / ∫ (x : E), gauss w (2 * b) x) ≤ ∫ (x : E), gauss w (2 * b) x * kin6 w (fderiv ℝ (fun x => h (sides x)) x)
  have e0 : ∫ x, gauss w (2 * b) x = _ := integral_sides (F := γ) (by fun_prop) fun _ _ => rfl
  --> e0 : ∫ (x : E), gauss w (2 * b) x = KK * ∫ (r : V) in Tri, vol r * γ r
  have e1 : ∫ x, gauss w (2 * b) x * h (sides x) = _ := integral_sides (F := fun r => γ r * h r) (G := fun r => hardy r * (least r ^ 2 * γ r / Φ r * f r))
    (cγ.mul c).measurable fun r hr => by have := least_pos (Tri.pos hr); simp only [hardy, he]; /-> r : V;  hr : r ∈ Tri;  this : 0 < least r  ⊢ vol r * (γ r * (f r * (Φ r)⁻¹)) = vol r / least r ^ 2 * (least r ^ 2 * γ r / Φ r * f r) -/ field_simp
  --> e1 : ∫ (x : E), gauss w (2 * b) x * h (sides x) = KK * ∫ (r : V) in Tri, hardy r * (least r ^ 2 * γ r / Φ r * f r)
  have e2 : ∫ x, gauss w (2 * b) x * h (sides x) ^ 2 = _ := integral_sides (F := fun r => γ r * h r ^ 2) (cγ.mul (c.pow 2)).measurable fun _ _ => rfl
  --> e2 : ∫ (x : E), gauss w (2 * b) x * h (sides x) ^ 2 = KK * ∫ (r : V) in Tri, vol r * (γ r * h r ^ 2)
  have e3 : ∫ x, gauss w (2 * b) x * kin6 w (fderiv ℝ (fun x => h (sides x)) x) = KK * ∫ r in Tri, γ r * kin w r (grad h r) (grad h r) := by
    rw [← integral_sides (F := fun r => γ r * (kin w r (grad h r) (grad h r) / vol r)) (by unfold kin; fun_prop)
      fun r hr => by have := vol_pos (Tri.pos hr); /-> r : V;  hr : r ∈ Tri;  this : 0 < vol r  ⊢ vol r * (γ r * (kin w r (grad h r) (grad h r) / vol r)) = γ r * kin w r (grad h r) (grad h r) -/ field_simp]
    --> ⊢ … = ∫ (x : E), γ (sides x) * (kin w (sides x) (grad h (sides x)) (grad h (sides x)) / vol (sides x))
    exact integral_congr_ae (ae_sides.mono fun x hx => congrArg (γ (sides x) * ·) (kin6_sides w (Tri.pos hx) (hh.c1.differentiable one_ne_zero _)))
  rw [e0, e1, e2, e3] at P
  --> P : 1.6 * (2 * b) * pairs w * ((KK * ∫ (r : V) in Tri, vol r * (γ r * h r ^ 2)) - (KK * ∫ (r : V) in Tri, hardy r * (least r ^ 2 * γ r / Φ r * f r)) ^ 2 / (KK * ∫ (r : V) in Tri, vol r * γ r)) ≤ KK * ∫ (r : V) in Tri, γ r * kin w r (grad h r) (grad h r)
  clear_value h γ
  have L := (hf.good hw).l2 hw
  --> L : L2 f
  have i1 := (weight_pot.int L L).const_mul g
  --> i1 : Integrable (fun x => g * (pot x * (f x * f x))) (volume.restrict Tri)
  have i2 : Integrable (fun r => l * (vol r * (γ r * h r ^ 2))) (volume.restrict Tri) :=
    integrable_of hh.compact (by fun_prop) fun x hx => by simp [image_eq_zero_of_notMem_tsupport hx]
  have i3 : Integrable (fun r => γ r * kin w r (grad h r) (grad h r)) (volume.restrict Tri) :=
    integrable_of hh.compact (by unfold kin; fun_prop) fun x hx => by simp [grad_zero hx, kin]
  have sg (r : V) (hr : r ∈ Pos) : ContDiffAt ℝ 1 (grad Φ) r := contDiffAt_pi.2 fun k =>
    ((s r hr).fderiv_right (m := 1) (by decide)).clm_apply contDiffAt_const
  have S := square (w := w) hf (h := fun r => (Φ r)⁻¹ • grad Φ r) (fun r hr => (((s r hr).of_le (by simp)).inv (pos r hr).ne').smul (sg r hr)) ((i1.add i3).sub i2) fun r hr => by
    --> r : V;  hr : r ∈ Tri
    --> ⊢ (((fun x => g * (pot x * (f x * f x))) + fun r => γ r * kin w r (grad h r) (grad h r)) - fun r => l * (vol r * (γ r * h r ^ 2))) r ≤ kin w r (grad f r - f r • (Φ r)⁻¹ • grad Φ r) (grad f r - f r • (Φ r)⁻¹ • grad Φ r) - (dv w (fun r => (Φ r)⁻¹ • grad Φ r) r + kin w r ((Φ r)⁻¹ • grad Φ r) ((Φ r)⁻¹ • grad Φ r)) * f r ^ 2
    have p := Tri.pos hr; have P := pos r p
    --> p : r ∈ Pos;  P : 0 < Φ r
    have d := (s r p).differentiableAt (by simp)
    --> d : DifferentiableAt ℝ Φ r
    have d' := (sg r p).differentiableAt one_ne_zero
    --> d' : DifferentiableAt ℝ (grad Φ) r
    have dk (q : V) : DifferentiableAt ℝ (fun r => kin w r (grad Φ r) q) r := by unfold kin vol; fun_prop
    have k1 (r p q : V) (a : ℝ) : kin w r (a • p) q = a * kin w r p q := by simp [kin]; ring
    have k2 (r p q : V) (a : ℝ) : kin w r p (a • q) = a * kin w r p q := by simp [kin]; ring
    have k3 (r p : V) : kin w r p p = ∑ k, p k * kin w r p (Pi.single k 1) := by simp [kin, Fin.sum_univ_three]; ring
    have a : dv w (fun r => (Φ r)⁻¹ • grad Φ r) r + kin w r ((Φ r)⁻¹ • grad Φ r) ((Φ r)⁻¹ • grad Φ r) = dv w (grad Φ) r / Φ r := by
      simp only [dv, k1, k2, grad_mul _ (d.fun_inv P.ne') (dk _), grad_inv _ d P.ne', k3 r (grad Φ r), Fin.sum_univ_three]; field_simp; ring
    have b : grad f r - f r • (Φ r)⁻¹ • grad Φ r = Φ r • grad h r := by
      ext k; simp [he, grad_mul _ (hf.c1.differentiable one_ne_zero r) (d.fun_inv P.ne'), grad_inv _ d P.ne']; field_simp; /-> k : Fin 3  ⊢ grad f r k * Φ r - f r * grad Φ r k = -(f r * grad Φ r k) + grad f r k * Φ r -/ ring
    have c : f r = Φ r * h r := by rw [he]; /-> ⊢ f r = Φ r * (fun r => f r * (Φ r)⁻¹) r -/ field_simp
    have m := mul_le_mul_of_nonneg_left (main r hr) (show 0 ≤ Φ r * h r ^ 2 by positivity)
    --> m : Φ r * h r ^ 2 * (dv w (grad Φ) r + g * pot r * Φ r) ≤ Φ r * h r ^ 2 * (l * vol r * (rexp (-(b✝ * rho w r)) ^ 2 / Φ r))
    have x : Φ r * h r ^ 2 * (l * vol r * (γ r / Φ r)) = l * vol r * γ r * h r ^ 2 := by field_simp
    have y : dv w (grad Φ) r / Φ r * (Φ r * h r) ^ 2 = dv w (grad Φ) r * Φ r * h r ^ 2 := by field_simp
    rw [γe, x] at m
    --> m : Φ r * h r ^ 2 * (dv w (grad Φ) r + g * pot r * Φ r) ≤ l * vol r * γ r * h r ^ 2
    rw [a, b, k1, k2]; simp only [Pi.add_apply, Pi.sub_apply, c, y]
    --> ⊢ g * (pot r * (Φ r * h r * (Φ r * h r))) + γ r * kin w r (grad h r) (grad h r) - l * (vol r * (γ r * h r ^ 2)) ≤ Φ r * (Φ r * kin w r (grad h r) (grad h r)) - dv w (grad Φ) r * Φ r * h r ^ 2
    linarith [mul_le_mul_of_nonneg_right (γ1 r hr) (kin_nonneg hw hr (grad h r))]
  --> S : ∫ (r : V) in Tri, (((fun x => g * (pot x * (f x * f x))) + fun r => γ r * kin w r (grad h r) (grad h r)) - fun r => l * (vol r * (γ r * h r ^ 2))) r ≤ TT w f f
  rw [integral_sub' (i1.add i3) i2, integral_add' i1 i3, integral_const_mul, integral_const_mul] at S
  --> S : ((g * ∫ (a : V) in Tri, pot a * (f a * f a)) + ∫ (a : V) in Tri, γ a * kin w a (grad h a) (grad h a)) - l * ∫ (a : V) in Tri, vol a * (γ a * h a ^ 2) ≤ TT w f f
  have n : 0 ≤ ∫ r in Tri, γ r * kin w r (grad h r) (grad h r) := setIntegral_nonneg mTri fun r hr => mul_nonneg (γ0 r).le (kin_nonneg hw hr _)
  have alg (A B Z D : ℝ) (n : 0 ≤ D) (P : 1.6 * (2 * b) * pairs w * (KK * A - (KK * B) ^ 2 / (KK * Z)) ≤ KK * D) : l * (A - Z⁻¹ * B ^ 2) ≤ D := by
    have K := KK_pos
    --> K : 0 < KK
    have : (KK * B) ^ 2 / (KK * Z) = KK * (Z⁻¹ * B ^ 2) := by field_simp
    rw [this, ← mul_sub, mul_left_comm _ KK] at P
    --> P : KK * (1.6 * (2 * b) * pairs w * (A - Z⁻¹ * B ^ 2)) ≤ KK * D
    have := le_of_mul_le_mul_left P K
    --> this : 1.6 * (2 * b) * pairs w * (A - Z⁻¹ * B ^ 2) ≤ D
    rcases le_total 0 (A - Z⁻¹ * B ^ 2) with h | h
    --> hh : Test h✝;  he : h✝ = fun r => f r * (Φ r)⁻¹;  c : Continuous h✝;  c' : Continuous (grad h✝)
    --> P✝ : 1.6 * (2 * b) * pairs w * ((KK * ∫ (r : V) in Tri, vol r * (γ r * h✝ r ^ 2)) - …) ≤ KK * ∫ (r : V) in Tri, γ r * kin w r (grad h✝ r) (grad h✝ r)
    --> e1 : ∫ (x : E), gauss w (2 * b) x * h✝ (sides x) = KK * ∫ (r : V) in Tri, hardy r * (least r ^ 2 * γ r / Φ r * f r)
    --> e2 : ∫ (x : E), gauss w (2 * b) x * h✝ (sides x) ^ 2 = KK * ∫ (r : V) in Tri, vol r * (γ r * h✝ r ^ 2)
    --> e3 : ∫ (x : E), gauss w (2 * b) x * kin6 w (fderiv ℝ (fun x => h✝ (sides x)) x) = KK * ∫ (r : V) in Tri, γ r * kin w r (grad h✝ r) (grad h✝ r)
    --> i2 : Integrable (fun r => l * (vol r * (γ r * h✝ r ^ 2))) (volume.restrict Tri)
    --> i3 : Integrable (fun r => γ r * kin w r (grad h✝ r) (grad h✝ r)) (volume.restrict Tri)
    --> S : (… + ∫ (a : V) in Tri, γ a * kin w a (grad h✝ a) (grad h✝ a)) - l * ∫ (a : V) in Tri, vol a * (γ a * h✝ a ^ 2) ≤ TT w f f
    --> n✝ : 0 ≤ ∫ (r : V) in Tri, γ r * kin w r (grad h✝ r) (grad h✝ r);  h : 0 ≤ A - Z⁻¹ * B ^ 2
    · linarith [mul_le_mul_of_nonneg_right l1 h]
    --> hh : Test h✝;  he : h✝ = fun r => f r * (Φ r)⁻¹;  c : Continuous h✝;  c' : Continuous (grad h✝)
    --> P✝ : 1.6 * (2 * b) * pairs w * ((KK * ∫ (r : V) in Tri, vol r * (γ r * h✝ r ^ 2)) - …) ≤ KK * ∫ (r : V) in Tri, γ r * kin w r (grad h✝ r) (grad h✝ r)
    --> e1 : ∫ (x : E), gauss w (2 * b) x * h✝ (sides x) = KK * ∫ (r : V) in Tri, hardy r * (least r ^ 2 * γ r / Φ r * f r)
    --> e2 : ∫ (x : E), gauss w (2 * b) x * h✝ (sides x) ^ 2 = KK * ∫ (r : V) in Tri, vol r * (γ r * h✝ r ^ 2)
    --> e3 : ∫ (x : E), gauss w (2 * b) x * kin6 w (fderiv ℝ (fun x => h✝ (sides x)) x) = KK * ∫ (r : V) in Tri, γ r * kin w r (grad h✝ r) (grad h✝ r)
    --> i2 : Integrable (fun r => l * (vol r * (γ r * h✝ r ^ 2))) (volume.restrict Tri)
    --> i3 : Integrable (fun r => γ r * kin w r (grad h✝ r) (grad h✝ r)) (volume.restrict Tri)
    --> S : (… + ∫ (a : V) in Tri, γ a * kin w a (grad h✝ a) (grad h✝ a)) - l * ∫ (a : V) in Tri, vol a * (γ a * h✝ a ^ 2) ≤ TT w f f
    --> n✝ : 0 ≤ ∫ (r : V) in Tri, γ r * kin w r (grad h✝ r) (grad h✝ r);  h : A - Z⁻¹ * B ^ 2 ≤ 0
    · exact (mul_nonpos_of_nonneg_of_nonpos l0 h).trans n
  unfold PP; /-> ⊢ g * ∫ (r : V) in Tri, pot r * (f r * f r) ≤ TT w f f + … * (∫ (r : V) in Tri, hardy r * ((fun r => least r ^ 2 * γ r / Φ r) r * f r)) ^ 2 -/ linarith [alg _ _ _ _ n P]

def pY (r : V) : ℝ := (4 + r 0) * (4 + r 1) * (4 + r 2)
def pS (r : V) : ℝ := 6 + (r 0 + r 1 + r 2) / 2
def delta (n m : ℕ) (F : V → ℝ) (r : V) : V := fun k => pY r * pS r * grad F r k - (n * pS r * grad pY r k + m * pY r * grad pS r k) * F r
def pq (x : ℝ) : ℝ := 66066 + x * (62703 + x * (21682 + x * (-6890 + x * (197 + x * 35))))
def pV (r : V) : ℝ := pS r ^ 2 * (r 1 * r 2 * ((4 + r 1) * (4 + r 2)) ^ 8 * pq (r 0) + r 0 * r 2 * ((4 + r 0) * (4 + r 2)) ^ 8 * pq (r 1) +
  r 0 * r 1 * ((4 + r 0) * (4 + r 1)) ^ 8 * pq (r 2))
def pflux (w : V) (n m : ℕ) (P : V → ℝ) (k : Fin 3) (r : V) : ℝ := kin w r (delta n m P r) (Pi.single k 1)
lemma exp_le_pq {x : ℝ} (h : 0 < x) : exp (-x) ≤ pq x / (4 + x) ^ 8 := by
  have t := sum_le_exp_of_nonneg h.le 14
  --> t : ∑ i ∈ Finset.range 14, x ^ i / ↑i.factorial ≤ rexp x
  have t0 : 0 ≤ ∑ i ∈ Finset.range 14, x ^ i / i.factorial := by positivity
  have k : (4 + x) ^ 8 ≤ pq x * ∑ i ∈ Finset.range 14, x ^ i / i.factorial := by
    refine (le_add_of_nonneg_right (b := ((2 * x - 1) * (x - 2) * (x - 5)) ^ 2 * (132334145809 / 25000000000 * x ^ 0 + 110844602893 / 20000000000 * x ^ 1 + 27411331877 / 10000000000 * x ^ 2 + 213817321791 / 250000000000 * x ^ 3 + 191203018073 / 1000000000000 * x ^ 4 + 66433303611 / 2000000000000 * x ^ 5 + 476025169293 / 100000000000000 * x ^ 6 + 588448031991 / 1000000000000000 * x ^ 7 + 162645928921 / 2500000000000000 * x ^ 8 + 41480741123 / 6250000000000000 * x ^ 9 + 622922271967 / 1000000000000000000 * x ^ 10 + 232288781473 / 5000000000000000000 * x ^ 11 + 27554844519 / 20000000000000000000 * x ^ 12)) (by positivity)).trans (sub_nonneg.1 ?_)
    simp only [Finset.sum_range_succ, Finset.sum_range_zero, Nat.factorial, pq]; push_cast; ring_nf; positivity
  have p := pos_of_mul_pos_left (lt_of_lt_of_le (by positivity) k) t0
  --> p : 0 < pq x
  rw [exp_neg]; field_simp; /-> ⊢ (4 + x) ^ 8 ≤ rexp x * pq x -/ nlinarith
lemma pade {z : ℝ} (h : 0 ≤ z) : (24 - 6 * z) * exp z ≤ 24 + z * (18 + z * (6 + z)) := by
  have d (z : ℝ) : HasDerivAt (fun z : ℝ => (24 + z * (18 + z * (6 + z))) * exp (-z) + 6 * z) (6 - (6 + 6 * z + 3 * z ^ 2 + z ^ 3) * exp (-z)) z := by
    have i := hasDerivAt_id' z
    --> i : HasDerivAt (fun x => x) 1 z
    exact ((((i.fun_mul ((i.fun_mul (i.const_add 6)).const_add 18)).const_add 24).fun_mul i.fun_neg.exp).fun_add (i.const_mul 6)).congr_deriv (by ring)
  have := monotoneOn_of_hasDerivWithinAt_nonneg (convex_Ici 0) (fun z _ => (d z).continuousAt.continuousWithinAt) (fun z _ => (d z).hasDerivWithinAt) (fun z hz => by
    --> h : 0 ≤ z✝;  hz : z ∈ interior (Ici 0)  ⊢ 0 ≤ 6 - (6 + 6 * z + 3 * z ^ 2 + z ^ 3) * rexp (-z)
    have := sum_le_exp_of_nonneg (interior_subset hz : z ∈ Ici 0) 4
    --> this : ∑ i ∈ Finset.range 4, z ^ i / ↑i.factorial ≤ rexp z
    simp [Finset.sum_range_succ, Nat.factorial] at this
    --> this : 1 + z + z ^ 2 / 2 + z ^ 3 / 6 ≤ rexp z
    rw [exp_neg]; field_simp; linarith) (mem_Ici.2 le_rfl) h h
  --> this : (fun z => (24 + z * (18 + z * (6 + z))) * rexp (-z) + 6 * z) 0 ≤ (fun z => (24 + z * (18 + z * (6 + z))) * rexp (-z) + 6 * z) z
  simp [exp_neg] at this; field_simp at this; /-> this : 24 * rexp z ≤ 24 + z * (18 + z * (6 + z)) + z * 6 * rexp z -/ linarith

theorem gap_of_polys (hw : w ∈ Pos) {P G M : V → ℝ} (sP : ContDiff ℝ (⊤ : ℕ∞) P) (n m : ℕ) {b l g : ℝ} (hb : 0 < b) (g0 : 0 ≤ g)
    (l0 : 0 ≤ l) (l1 : l ≤ 3.2 * b * pairs w) (h0 : ∀ r ∈ Tri, 0 ≤ M r)
    (h1 : ∀ r ∈ Tri, 0 ≤ P r * (1 + b * rho w r / 8) ^ 8 - pY r ^ n * pS r ^ m)
    (h2 : ∀ r ∈ Tri, 0 ≤ pY r ^ n * pS r ^ m * (24 - 6 * (b * rho w r)) - G r * (24 + b * rho w r * (18 + b * rho w r * (6 + b * rho w r))))
    (h3 : ∀ r ∈ Tri, 0 ≤ l * vol r * M r * (2 * G r * pY r ^ 4 * pS r - M r * P r) - g * pV r * P r -
      pY r ^ 6 * ∑ k, delta (n + 1) (m + 1) (pflux w n m P k) r k) : ∃ C, Gap w g (l * C) := by
  have sY : ContDiff ℝ (⊤ : ℕ∞) pY := by unfold pY; /-> ⊢ ContDiff ℝ ↑⊤ fun r => (4 + r 0) * (4 + r 1) * (4 + r 2) -/ fun_prop
  have sS : ContDiff ℝ (⊤ : ℕ∞) pS := by unfold pS; /-> ⊢ ContDiff ℝ ↑⊤ fun r => 6 + (r 0 + r 1 + r 2) / 2 -/ fun_prop
  have YS (r : V) (hr : r ∈ Pos) : 0 < pY r ∧ 0 < pS r := by obtain ⟨a, b, c⟩ := all3.1 hr; unfold pY pS; /-> hb : 0 < b✝;  l1 : l ≤ 3.2 * b✝ * pairs w;  h1 : ∀ r ∈ Tri, 0 ≤ P r * (1 + b✝ * rho w r / 8) ^ 8 - pY r ^ n * pS r ^ m;  h2 : ∀ r ∈ Tri, 0 ≤ pY r ^ n * pS r ^ m * (24 - 6 * (b✝ * rho w r)) - G r * (24 + b✝ * rho w r * (18 + b✝ * rho w r * (6 + b✝ * rho w r)));  a : 0 < r 0;  b : 0 < r 1;  c : 0 < r 2  ⊢ 0 < (4 + r 0) * (4 + r 1) * (4 + r 2) ∧ 0 < 6 + (r 0 + r 1 + r 2) / 2 -/ constructor <;> positivity
  have z0 (r : V) : 0 ≤ b * rho w r := by obtain ⟨a, b, c⟩ := all3.1 hw; unfold rho; /-> hb : 0 < b✝;  l1 : l ≤ 3.2 * b✝ * pairs w;  h1 : ∀ r ∈ Tri, 0 ≤ P r * (1 + b✝ * rho w r / 8) ^ 8 - pY r ^ n * pS r ^ m;  h2 : ∀ r ∈ Tri, 0 ≤ pY r ^ n * pS r ^ m * (24 - 6 * (b✝ * rho w r)) - G r * (24 + b✝ * rho w r * (18 + b✝ * rho w r * (6 + b✝ * rho w r)));  a : 0 < w 0;  b : 0 < w 1;  c : 0 < w 2  ⊢ 0 ≤ b✝ * (w 0 * r 0 ^ 2 + w 1 * r 1 ^ 2 + w 2 * r 2 ^ 2) -/ positivity
  have quot (n m : ℕ) (F H : V → ℝ) (dF : Differentiable ℝ F) (e : ∀ r ∈ Tri, H r = F r * (pY r ^ n * pS r ^ m)⁻¹) (r : V) (hr : r ∈ Tri) (k : Fin 3) :
      grad H r k = delta n m F r k * (pY r ^ (n + 1) * pS r ^ (m + 1))⁻¹ := by
    obtain ⟨a, b⟩ := YS r (Tri.pos hr)
    --> hb : 0 < b✝;  l1 : l ≤ 3.2 * b✝ * pairs w
    --> h1 : ∀ r ∈ Tri, 0 ≤ P r * (1 + b✝ * rho w r / 8) ^ 8 - pY r ^ n✝ * pS r ^ m✝
    --> h2 : ∀ r ∈ Tri, 0 ≤ pY r ^ n✝ * pS r ^ m✝ * (24 - 6 * (b✝ * rho w r)) - G r * (24 + b✝ * rho w r * (18 + b✝ * rho w r * (6 + b✝ * rho w r)))
    --> z0 : ∀ (r : V), 0 ≤ b✝ * rho w r;  a : 0 < pY r;  b : 0 < pS r
    have dY := sY.differentiable (by simp); have dS := sS.differentiable (by simp)
    --> dY : Differentiable ℝ pY;  dS : Differentiable ℝ pS
    rw [grad_congr (eventuallyEq_of_mem (isOpen_Tri.mem_nhds hr) e)]
    --> ⊢ grad (fun x => F x * (pY x ^ n * pS x ^ m)⁻¹) r k = delta n m F r k * (pY r ^ (n + 1) * pS r ^ (m + 1))⁻¹
    simp (disch := first | fun_prop (disch := positivity) | positivity) only [grad_mul, grad_pow, grad_inv, delta]
    --> ⊢ F r * (-((pY r ^ n * pS r ^ m) ^ 2)⁻¹ * (pY r ^ n * (↑m * pS r ^ (m - 1) * grad pS r k) + pS r ^ m * (↑n * pY r ^ (n - 1) * grad pY r k))) + (pY r ^ n * pS r ^ m)⁻¹ * grad F r k = (pY r * pS r * grad F r k - (↑n * pS r * grad pY r k + ↑m * pY r * grad pS r k) * F r) * (pY r ^ (n + 1) * pS r ^ (m + 1))⁻¹
    rcases n with _ | n <;> rcases m with _ | m <;> simp [pow_succ] <;> field_simp <;> ring
  have low (r : V) (hr : r ∈ Tri) : exp (-(b * rho w r)) ≤ P r * (pY r ^ n * pS r ^ m)⁻¹ := by
    obtain ⟨a, _⟩ := YS r (Tri.pos hr)
    --> a : 0 < pY r;  right✝ : 0 < pS r
    have k := sub_nonneg.1 (h1 r hr)
    --> k : pY r ^ n * pS r ^ m ≤ P r * (1 + b * rho w r / 8) ^ 8
    have z := z0 r
    --> z : 0 ≤ b * rho w r
    generalize b * rho w r = y at k z
    --> y : ℝ;  k : pY r ^ n * pS r ^ m ≤ P r * (1 + y / 8) ^ 8;  z : 0 ≤ y
    --> ⊢ rexp (-y) ≤ P r * (pY r ^ n * pS r ^ m)⁻¹
    have p := pos_of_mul_pos_left (lt_of_lt_of_le (by positivity) k) (by positivity)
    --> p : 0 < P r
    rw [add_comm] at k; grw [add_one_le_exp, ← exp_nat_mul] at k
    --> k : pY r ^ n * pS r ^ m ≤ P r * rexp (↑8 * (y / 8))
    rw [exp_neg]; field_simp; norm_num [mul_div_cancel₀] at k; /-> k : pY r ^ n * pS r ^ m ≤ P r * rexp y  ⊢ pY r ^ n * pS r ^ m ≤ rexp y * P r -/ linarith
  obtain ⟨Φ, s, pos, e⟩ : ∃ Φ : V → ℝ, (∀ r ∈ Pos, ContDiffAt ℝ (⊤ : ℕ∞) Φ r) ∧ (∀ r ∈ Pos, 0 < Φ r) ∧ ∀ r ∈ Tri, Φ r = P r * (pY r ^ n * pS r ^ m)⁻¹ := by
    let c (x : ℝ) := smoothTransition x * (x - 1) + 1
    have sc : ContDiff ℝ (⊤ : ℕ∞) c := (smoothTransition.contDiff.mul (by fun_prop)).add contDiff_const
    refine ⟨fun r => exp (-(b * rho w r)) * c (P r * (pY r ^ n * pS r ^ m)⁻¹ / exp (-(b * rho w r))), fun r hr => ?_, fun r _ => mul_pos (exp_pos _) ?_, fun r hr => ?_⟩
    --> r : V;  hr : r ∈ Pos
    --> ⊢ ContDiffAt ℝ (↑⊤) (fun r => rexp (-(b * rho w r)) * c (P r * (pY r ^ n * pS r ^ m)⁻¹ / rexp (-(b * rho w r)))) r
    · obtain ⟨a, _⟩ := YS r hr
      --> a : 0 < pY r;  right✝ : 0 < pS r
      clear_value c; unfold rho; /-> ⊢ ContDiffAt ℝ (↑⊤) (fun r => rexp (-(b * (w 0 * r 0 ^ 2 + w 1 * r 1 ^ 2 + w 2 * r 2 ^ 2))) * c (P r * (pY r ^ n * pS r ^ m)⁻¹ / rexp (-(b * (w 0 * r 0 ^ 2 + w 1 * r 1 ^ 2 + w 2 * r 2 ^ 2))))) r -/ fun_prop (disch := positivity)
    --> r : V;  x✝ : r ∈ Pos  ⊢ 0 < c (P r * (pY r ^ n * pS r ^ m)⁻¹ / rexp (-(b * rho w r)))
    · generalize (_ / _ : ℝ) = x
      --> x : ℝ  ⊢ 0 < c x
      rcases le_or_gt x 0 with h | h
      --> h : x ≤ 0
      · simp [c, smoothTransition.zero_of_nonpos h]
      --> h : 0 < x
      · simp only [c]; /-> ⊢ 0 < x.smoothTransition * (x - 1) + 1 -/ nlinarith [smoothTransition.pos_of_pos h, smoothTransition.le_one x]
    --> r : V;  hr : r ∈ Tri
    --> ⊢ (fun r => rexp (-(b * rho w r)) * c (P r * (pY r ^ n * pS r ^ m)⁻¹ / rexp (-(b * rho w r)))) r = P r * (pY r ^ n * pS r ^ m)⁻¹
    · simp only [c, smoothTransition.one_of_one_le ((one_le_div (exp_pos _)).2 (low r hr))]; field_simp; /-> ⊢ P r / (pY r ^ n * pS r ^ m) - rexp (-(b * rho w r)) + rexp (-(b * rho w r)) = P r / (pY r ^ n * pS r ^ m) -/ ring
  refine gap_of_super hw s pos hb l0 l1 (fun r hr => e r hr ▸ low r hr) fun r hr => ?_
  --> r : V;  hr : r ∈ Tri
  --> ⊢ dv w (grad Φ) r + g * pot r * Φ r ≤ l * vol r * (rexp (-(b * rho w r)) ^ 2 / Φ r)
  have dg {F : V → ℝ} (h : ContDiff ℝ (⊤ : ℕ∞) F) : Differentiable ℝ (grad F) := differentiable_pi.2 fun k =>
    ((h.fderiv_right (m := 1) (by decide)).clm_apply contDiff_const).differentiable one_ne_zero
  have dP := sP.differentiable (by simp)
  --> dP : Differentiable ℝ P
  have second (k : Fin 3) := quot (n + 1) (m + 1) (pflux w n m P k) (fun r => kin w r (grad Φ r) (Pi.single k 1)) (by
    --> k : Fin 3  ⊢ Differentiable ℝ (pflux w n m P k)
    have : Differentiable ℝ (delta n m P) := by
      have := dg sP; have := dg sY; have := dg sS; have := sY.differentiable (by simp); have := sS.differentiable (by simp)
      --> this✝³ : Differentiable ℝ (grad P);  this✝² : Differentiable ℝ (grad pY)
      --> this✝¹ : Differentiable ℝ (grad pS);  this✝ : Differentiable ℝ pY;  this : Differentiable ℝ pS
      unfold delta; /-> ⊢ Differentiable ℝ fun r k => pY r * pS r * grad P r k - (↑n * pS r * grad pY r k + ↑m * pY r * grad pS r k) * P r -/ fun_prop
    unfold pflux kin vol; fun_prop) (fun r hr => by simp only [pflux, kin, quot n m P Φ dP e r hr]; generalize (_ : ℝ)⁻¹ = x; ring) r hr k
  --> second : ∀ (k : Fin 3), grad (fun r => kin w r (grad Φ r) (Pi.single k 1)) r k = delta (n + 1) (m + 1) (pflux w n m P k) r k * (pY r ^ (n + 1 + 1) * pS r ^ (m + 1 + 1))⁻¹
  obtain ⟨a, a'⟩ := YS r (Tri.pos hr)
  --> a : 0 < pY r;  a' : 0 < pS r
  obtain ⟨r0, r1, r2⟩ := all3.1 (Tri.pos hr)
  --> r0 : 0 < r 0;  r1 : 0 < r 1;  r2 : 0 < r 2
  have p := pos r (Tri.pos hr)
  --> p : 0 < Φ r
  have v : pot r ≤ pV r / (pY r ^ 8 * pS r ^ 2) := by
    unfold pot; grw [exp_le_pq r0, exp_le_pq r1, exp_le_pq r2]; apply le_of_eq; unfold pV pY; /-> ⊢ r 1 * r 2 * (pq (r 0) / (4 + r 0) ^ 8) + r 0 * r 2 * (pq (r 1) / (4 + r 1) ^ 8) + r 0 * r 1 * (pq (r 2) / (4 + r 2) ^ 8) = pS r ^ 2 * (r 1 * r 2 * ((4 + r 1) * (4 + r 2)) ^ 8 * pq (r 0) + r 0 * r 2 * ((4 + r 0) * (4 + r 2)) ^ 8 * pq (r 1) + r 0 * r 1 * ((4 + r 0) * (4 + r 1)) ^ 8 * pq (r 2)) / (((4 + r 0) * (4 + r 1) * (4 + r 2)) ^ 8 * pS r ^ 2) -/ field_simp
  have u : G r / (pY r ^ n * pS r ^ m) ≤ exp (-(b * rho w r)) := by
    have k := sub_nonneg.1 (h2 r hr)
    --> k : G r * (24 + b * rho w r * (18 + b * rho w r * (6 + b * rho w r))) ≤ pY r ^ n * pS r ^ m * (24 - 6 * (b * rho w r))
    have z := z0 r
    --> z : 0 ≤ b * rho w r
    generalize b * rho w r = y at k z
    --> y : ℝ;  k : G r * (24 + y * (18 + y * (6 + y))) ≤ pY r ^ n * pS r ^ m * (24 - 6 * y);  z : 0 ≤ y
    --> ⊢ G r / (pY r ^ n * pS r ^ m) ≤ rexp (-y)
    trans (24 - 6 * y) / (24 + y * (18 + y * (6 + y)))
    --> ⊢ G r / (pY r ^ n * pS r ^ m) ≤ (24 - 6 * y) / (24 + y * (18 + y * (6 + y)))
    · field_simp; /-> ⊢ G r * (24 + y * (18 + y * (6 + y))) ≤ pY r ^ n * pS r ^ m * (24 - 6 * y) -/ linarith
    --> ⊢ (24 - 6 * y) / (24 + y * (18 + y * (6 + y))) ≤ rexp (-y)
    · rw [exp_neg]; field_simp; /-> ⊢ (24 - 6 * y) * rexp y ≤ 24 + y * (18 + y * (6 + y)) -/ linarith [pade z]
  have t : 2 * (M r / (pY r ^ 4 * pS r)) * (G r / (pY r ^ n * pS r ^ m)) - (M r / (pY r ^ 4 * pS r)) ^ 2 * Φ r ≤ exp (-(b * rho w r)) ^ 2 / Φ r := by
    have := h0 r hr
    --> this : 0 ≤ M r
    grw [u]; rw [le_div_iff₀ p]; /-> ⊢ (2 * (M r / (pY r ^ 4 * pS r)) * rexp (-(b * rho w r)) - (M r / (pY r ^ 4 * pS r)) ^ 2 * Φ r) * Φ r ≤ rexp (-(b * rho w r)) ^ 2 -/ linarith [sq_nonneg (exp (-(b * rho w r)) - M r / (pY r ^ 4 * pS r) * Φ r)]
  have := vol_pos (Tri.pos hr)
  --> this : 0 < vol r
  grw [v, ← t]
  --> ⊢ dv w (grad Φ) r + g * (pV r / (pY r ^ 8 * pS r ^ 2)) * Φ r ≤ l * vol r * (2 * (M r / (pY r ^ 4 * pS r)) * (G r / (pY r ^ n * pS r ^ m)) - (M r / (pY r ^ 4 * pS r)) ^ 2 * Φ r)
  simp only [dv, second, e r hr, ← Finset.sum_mul]
  --> ⊢ (∑ i, delta (n + 1) (m + 1) (pflux w n m P i) r i) * (pY r ^ (n + 1 + 1) * pS r ^ (m + 1 + 1))⁻¹ + g * (pV r / (pY r ^ 8 * pS r ^ 2)) * (P r * (pY r ^ n * pS r ^ m)⁻¹) ≤ l * vol r * (… - (M r / (pY r ^ 4 * pS r)) ^ 2 * (P r * (pY r ^ n * pS r ^ m)⁻¹))
  rw [← sub_nonneg]
  --> ⊢ 0 ≤ … - ((∑ i, delta (n + 1) (m + 1) (pflux w n m P i) r i) * (pY r ^ (n + 1 + 1) * pS r ^ (m + 1 + 1))⁻¹ + g * (pV r / (pY r ^ 8 * pS r ^ 2)) * (P r * (pY r ^ n * pS r ^ m)⁻¹))
  refine (div_nonneg (h3 r hr) (show 0 ≤ pY r ^ (n + 8) * pS r ^ (m + 2) by positivity)).trans_eq ?_
  --> ⊢ (l * vol r * M r * (2 * G r * pY r ^ 4 * pS r - M r * P r) - g * pV r * P r - pY r ^ 6 * ∑ k, delta (n + 1) (m + 1) (pflux w n m P k) r k) / (pY r ^ (n + 8) * pS r ^ (m + 2)) = …
  simp only [pow_add]; field_simp; /-> ⊢ … - P r * g * pV r - … = l * vol r * M r * (2 * G r * pY r ^ 4 * pS r - M r * P r) - (pY r ^ 6 * ∑ k, delta (n + 1) (m + 1) (pflux w n m P k) r k + P r * g * pV r) -/ ring
end Y
end
/-! # Tables of coefficients of polynomials in the perimetric coordinates -/
noncomputable section
namespace Y
open Finset

theorem barta {w : V} (hw : w ∈ Pos) {g : ℝ} (h : Gap w g 0) : Claim6 w g := by
  obtain ⟨m, _, h⟩ := h
  --> m : V → ℝ;  left✝ : L2 m
  --> h : ∀ (f : V → ℝ), Test f → g * PP pot f f ≤ TT w f f + 0 * PP hardy m f ^ 2
  exact reduce hw fun f a b => dense hw (fun f => g * PP pot f f) (fun f => TT w f f) (by simpa using h)
    (fun _ _ c => (c.pp hw weight_pot).const_mul g) (fun _ _ c => c.tt hw) (good_of_c1 a b)

def mono (n : ℕ × ℕ × ℕ) (r : V) : ℝ := (2⁻¹ * (r 1 + r 2 - r 0)) ^ n.1 * (2⁻¹ * (r 0 + r 2 - r 1)) ^ n.2.1 * (2⁻¹ * (r 0 + r 1 - r 2)) ^ n.2.2
structure Rep (d : ℕ) (c : ℕ → ℕ → ℕ → ℝ) (f : V → ℝ) : Prop where
  zero : ∀ i j k, d < i + j + k → c i j k = 0
  sum : ∀ r, HasSum (fun n : ℕ × ℕ × ℕ => c n.1 n.2.1 n.2.2 * mono n r) (f r)
lemma add_neg_one_mul (x y : ℝ) : x + -1 * y = x - y := by ring
lemma unlift {f : V → ℝ} (h : ∀ r ∈ Tri, 0 ≤ pY r ^ 3 * pS r ^ 4 * f r) : ∀ r ∈ Tri, 0 ≤ f r := fun r hr =>
  nonneg_of_mul_nonneg_right (h r hr) (by obtain ⟨a, b, c⟩ := all3.1 (Tri.pos hr); unfold pY pS; /-> a : 0 < r 0;  b : 0 < r 1;  c : 0 < r 2  ⊢ 0 < ((4 + r 0) * (4 + r 1) * (4 + r 2)) ^ 3 * (6 + (r 0 + r 1 + r 2) / 2) ^ 4 -/ positivity)
namespace Rep
variable {d e : ℕ} {a b c : ℕ → ℕ → ℕ → ℝ} {f g : V → ℝ}
lemma eq (h : Rep d c f) : f = fun r => ∑ n ∈ range (d + 1) ×ˢ range (d + 1) ×ˢ range (d + 1), c n.1 n.2.1 n.2.2 * mono n r :=
  funext fun r => (h.sum r).unique (hasSum_sum_of_ne_finset_zero fun n hn => by rw [h.zero _ _ _ (by simp at hn; omega), zero_mul])
lemma congr (h : Rep d c f) (e : ∀ r, f r = g r) : Rep d c g := funext e ▸ h
lemma store (h : Rep d a f) (le : d ≤ e) (s : ∀ i j k, c i j k = if i + j + k ≤ e then if i + j + k ≤ e then a i j k else 0 else 0) : Rep e c f := by
  have : c = a := by ext i j k; rw [s]; split_ifs; /-> i j k : ℕ;  h✝ : i + j + k ≤ e  ⊢ a i j k = a i j k -/ exacts [rfl, (h.zero _ _ _ (by omega)).symm]
  exact this ▸ ⟨fun i j k _ => h.zero _ _ _ (by omega), h.sum⟩
lemma input (s : ∀ i j k, c i j k = if i + j + k ≤ e then a i j k else 0) : ∃ f, Rep e c f := by
  have z (i j k) (h : e < i + j + k) : c i j k = 0 := by rw [s, if_neg (by omega)]
  exact ⟨_, z, fun r => hasSum_sum_of_ne_finset_zero (s := range (e + 1) ×ˢ range (e + 1) ×ˢ range (e + 1)) fun n hn => by rw [z _ _ _ (by simp at hn; omega), zero_mul]⟩
lemma smooth (h : Rep d c f) : ContDiff ℝ (⊤ : ℕ∞) f := by rw [h.eq]; unfold mono; /-> ⊢ ContDiff ℝ ↑⊤ fun r => ∑ n ∈ range (d + 1) ×ˢ range (d + 1) ×ˢ range (d + 1), c n.1 n.2.1 n.2.2 * ((2⁻¹ * (r 1 + r 2 - r 0)) ^ n.1 * (2⁻¹ * (r 0 + r 2 - r 1)) ^ n.2.1 * (2⁻¹ * (r 0 + r 1 - r 2)) ^ n.2.2) -/ fun_prop
lemma nonneg (h : Rep d c f) (p : ∀ i < d + 1, ∀ j < d + 1, ∀ k < d + 1, 0 ≤ c i j k) : ∀ r ∈ Tri, 0 ≤ f r := by
  intro r hr
  --> r : V;  hr : r ∈ Tri
  have := sub_pos.2 hr.1; have := sub_pos.2 hr.2.1; have := sub_pos.2 hr.2.2
  --> this✝¹ : 0 < r 1 + r 2 - r 0;  this✝ : 0 < r 0 + r 2 - r 1;  this : 0 < r 0 + r 1 - r 2
  rw [h.eq]
  --> ⊢ 0 ≤ (fun r => ∑ n ∈ range (d + 1) ×ˢ range (d + 1) ×ˢ range (d + 1), c n.1 n.2.1 n.2.2 * mono n r) r
  refine sum_nonneg fun n hn => ?_
  --> n : ℕ × ℕ × ℕ;  hn : n ∈ range (d + 1) ×ˢ range (d + 1) ×ˢ range (d + 1)
  --> ⊢ 0 ≤ c n.1 n.2.1 n.2.2 * mono n r
  simp only [mem_product, mem_range] at hn
  --> hn : n.1 < d + 1 ∧ n.2.1 < d + 1 ∧ n.2.2 < d + 1
  exact mul_nonneg (p _ hn.1 _ hn.2.1 _ hn.2.2) (by unfold mono; /-> ⊢ 0 ≤ (2⁻¹ * (r 1 + r 2 - r 0)) ^ n.1 * (2⁻¹ * (r 0 + r 2 - r 1)) ^ n.2.1 * (2⁻¹ * (r 0 + r 1 - r 2)) ^ n.2.2 -/ positivity)
lemma const (x : ℝ) : Rep 0 (fun i j k => if i + j + k = 0 then x else 0) fun _ => x :=
  ⟨fun i j k h => if_neg h.ne', fun r => by
    --> ⊢ HasSum (fun n => (if n.1 + n.2.1 + n.2.2 = 0 then x else 0) * mono n r) x
    convert hasSum_single (f := fun n : ℕ × ℕ × ℕ => (if n.1 + n.2.1 + n.2.2 = 0 then x else 0) * mono n r) (0, 0, 0) fun n hn => by
      --> n : ℕ × ℕ × ℕ;  hn : n ≠ (0, 0, 0)  ⊢ (if n.1 + n.2.1 + n.2.2 = 0 then x else 0) * mono n r = 0
      rw [if_neg (by simp [Prod.ext_iff] at hn; omega), zero_mul]
    --> ⊢ x = (if (0, 0, 0).1 + (0, 0, 0).2.1 + (0, 0, 0).2.2 = 0 then x else 0) * mono (0, 0, 0) r
    simp [mono]⟩
lemma linear (x y z : ℝ) : Rep 1 (fun i j k => if i + j + k = 1 then x * i + y * j + z * k else 0)
    fun r => (x * (r 1 + r 2 - r 0) + y * (r 0 + r 2 - r 1) + z * (r 0 + r 1 - r 2)) / 2 :=
  ⟨fun i j k h => if_neg h.ne', fun r => by
    --> ⊢ HasSum (fun n => (if n.1 + n.2.1 + n.2.2 = 1 then x * ↑n.1 + y * ↑n.2.1 + z * ↑n.2.2 else 0) * mono n r) ((x * (r 1 + r 2 - r 0) + y * (r 0 + r 2 - r 1) + z * (r 0 + r 1 - r 2)) / 2)
    convert hasSum_sum_of_ne_finset_zero (L := .unconditional _) (f := fun n : ℕ × ℕ × ℕ => (if n.1 + n.2.1 + n.2.2 = 1 then x * n.1 + y * n.2.1 + z * n.2.2 else 0) * mono n r)
      (s := {(1, 0, 0), (0, 1, 0), (0, 0, 1)}) fun n hn => by rw [if_neg (by simp [Prod.ext_iff] at hn; omega), zero_mul]
    --> ⊢ … / 2 = ∑ b ∈ {(1, 0, 0), (0, 1, 0), (0, 0, 1)}, (if b.1 + b.2.1 + b.2.2 = 1 then x * ↑b.1 + y * ↑b.2.1 + z * ↑b.2.2 else 0) * mono b r
    simp [mono]; /-> ⊢ … = x * (2⁻¹ * (r 1 + r 2 - r 0)) + (y * (2⁻¹ * (r 0 + r 2 - r 1)) + z * (2⁻¹ * (r 0 + r 1 - r 2))) -/ ring⟩
lemma add (x : Rep d a f) (y : Rep e b g) : Rep (max d e) (fun i j k => a i j k + b i j k) fun r => f r + g r :=
  ⟨fun i j k h => by simp [x.zero i j k (by omega), y.zero i j k (by omega)], fun r => by simpa only [add_mul] using (x.sum r).add (y.sum r)⟩
lemma mul (x : Rep d a f) (y : Rep e b g) : Rep (d + e) (fun i j k => ∑ u ∈ range (d + 1), ∑ v ∈ range (d + 1), ∑ w ∈ range (d + 1 - u - v),
    if u ≤ i ∧ v ≤ j ∧ w ≤ k then a u v w * b (i - u) (j - v) (k - w) else 0) fun r => f r * g r := by
  refine ⟨fun i j k h => sum_eq_zero fun u _ => sum_eq_zero fun v _ => sum_eq_zero fun w hw => ?_, fun r => ?_⟩
  --> i j k : ℕ;  h : d + e < i + j + k;  u : ℕ;  x✝¹ : u ∈ range (d + 1);  v : ℕ;  x✝ : v ∈ range (d + 1)
  --> w : ℕ;  hw : w ∈ range (d + 1 - u - v)
  --> ⊢ (if u ≤ i ∧ v ≤ j ∧ w ≤ k then a u v w * b (i - u) (j - v) (k - w) else 0) = 0
  · rw [y.zero _ _ _ (by simp at hw; omega)]; /-> ⊢ (if u ≤ i ∧ v ≤ j ∧ w ≤ k then a u v w * 0 else 0) = 0 -/ simp
  --> r : V
  --> ⊢ HasSum (fun n => (∑ u ∈ range (d + 1), ∑ v ∈ range (d + 1), ∑ w ∈ range (d + 1 - u - v), if u ≤ n.1 ∧ v ≤ n.2.1 ∧ w ≤ n.2.2 then a u v w * b (n.1 - u) (n.2.1 - v) (n.2.2 - w) else 0) * mono n r) (f r * g r)
  have sh (m : ℕ × ℕ × ℕ) : HasSum (fun n : ℕ × ℕ × ℕ => (if m.1 ≤ n.1 ∧ m.2.1 ≤ n.2.1 ∧ m.2.2 ≤ n.2.2 then
      a m.1 m.2.1 m.2.2 * b (n.1 - m.1) (n.2.1 - m.2.1) (n.2.2 - m.2.2) else 0) * mono n r) (a m.1 m.2.1 m.2.2 * mono m r * g r) := by
    rw [← (add_right_injective m).hasSum_iff]
    --> ⊢ HasSum (… ∘ fun x => m + x) …
    · refine ((y.sum r).mul_left (a m.1 m.2.1 m.2.2 * mono m r)).congr_fun fun n => ?_
      --> n : ℕ × ℕ × ℕ  ⊢ … n = a m.1 m.2.1 m.2.2 * mono m r * (b n.1 n.2.1 n.2.2 * mono n r)
      have : mono (m + n) r = mono m r * mono n r := by simp only [mono, Prod.fst_add, Prod.snd_add, pow_add]; ac_rfl
      simp [this]; /-> ⊢ a m.1 m.2.1 m.2.2 * b n.1 n.2.1 n.2.2 * (mono m r * mono n r) = … -/ ring
    --> ⊢ ∀ x ∉ Set.range fun x => m + x, (if m.1 ≤ x.1 ∧ m.2.1 ≤ x.2.1 ∧ m.2.2 ≤ x.2.2 then a m.1 m.2.1 m.2.2 * b (x.1 - m.1) (x.2.1 - m.2.1) (x.2.2 - m.2.2) else 0) * mono x r = 0
    · intro n hn
      --> n : ℕ × ℕ × ℕ;  hn : n ∉ Set.range fun x => m + x
      --> ⊢ (if m.1 ≤ n.1 ∧ m.2.1 ≤ n.2.1 ∧ m.2.2 ≤ n.2.2 then a m.1 m.2.1 m.2.2 * b (n.1 - m.1) (n.2.1 - m.2.1) (n.2.2 - m.2.2) else 0) * mono n r = 0
      rw [if_neg fun h => hn ⟨n - m, by ext <;> simp <;> omega⟩, zero_mul]
  rw [x.eq, sum_mul]
  --> ⊢ HasSum … (∑ i ∈ range (d + 1) ×ˢ range (d + 1) ×ˢ range (d + 1), a i.1 i.2.1 i.2.2 * mono i r * g r)
  refine (hasSum_sum fun m _ => sh m).congr_fun fun n => ?_
  --> n : ℕ × ℕ × ℕ
  --> ⊢ … = ∑ i ∈ …, (if i.1 ≤ n.1 ∧ i.2.1 ≤ n.2.1 ∧ i.2.2 ≤ n.2.2 then a i.1 i.2.1 i.2.2 * b (n.1 - i.1) (n.2.1 - i.2.1) (n.2.2 - i.2.2) else 0) * mono n r
  simp only [sum_product, ← sum_mul]
  --> ⊢ … = (∑ x ∈ range (d + 1), ∑ x_1 ∈ range (d + 1), ∑ x_2 ∈ range (d + 1), if x ≤ n.1 ∧ x_1 ≤ n.2.1 ∧ x_2 ≤ n.2.2 then a x x_1 x_2 * b (n.1 - x) (n.2.1 - x_1) (n.2.2 - x_2) else 0) * mono n r
  congr 1
  --> ⊢ … = ∑ x ∈ range (d + 1), …
  refine sum_congr rfl fun u _ => sum_congr rfl fun v _ => sum_subset (range_mono (by omega)) fun w _ hw => ?_
  --> u : ℕ;  x✝² : u ∈ range (d + 1);  v : ℕ;  x✝¹ : v ∈ range (d + 1);  w : ℕ;  x✝ : w ∈ range (d + 1)
  --> hw : w ∉ range (d + 1 - u - v)
  --> ⊢ (if u ≤ n.1 ∧ v ≤ n.2.1 ∧ w ≤ n.2.2 then a u v w * b (n.1 - u) (n.2.1 - v) (n.2.2 - w) else 0) = 0
  rw [x.zero _ _ _ (by simp at hw; omega)]; /-> ⊢ (if u ≤ n.1 ∧ v ≤ n.2.1 ∧ w ≤ n.2.2 then 0 * b (n.1 - u) (n.2.1 - v) (n.2.2 - w) else 0) = 0 -/ simp
lemma deriv (x : Rep d a f) (l : Fin 3) (p q s : ℝ) (h : p = (if l = 0 then -1 else 1) / 2 ∧ q = (if l = 1 then -1 else 1) / 2 ∧ s = (if l = 2 then -1 else 1) / 2) :
    Rep (d - 1) (fun i j k => p * (i + 1 : ℕ) * a (i + 1) j k + q * (j + 1 : ℕ) * a i (j + 1) k + s * (k + 1 : ℕ) * a i j (k + 1)) fun r => grad f r l := by
  refine ⟨fun i j k h => by simp [x.zero (i + 1) j k (by omega), x.zero i (j + 1) k (by omega), x.zero i j (k + 1) (by omega)], fun r => ?_⟩
  --> r : V
  --> ⊢ HasSum (fun n => (p * ↑(n.1 + 1) * a (n.1 + 1) n.2.1 n.2.2 + q * ↑(n.2.1 + 1) * a n.1 (n.2.1 + 1) n.2.2 + s * ↑(n.2.2 + 1) * a n.1 n.2.1 (n.2.2 + 1)) * mono n r) (grad f r l)
  have sh (m : ℕ × ℕ × ℕ) (t : ℕ × ℕ × ℕ → ℝ) (ht : ∀ n, t n ≠ 0 → m + (n - m) = n) :
      HasSum (fun n : ℕ × ℕ × ℕ => t (m + n) * a (m + n).1 (m + n).2.1 (m + n).2.2 * mono (m + n - m) r)
        (∑ n ∈ range (d + 1) ×ˢ range (d + 1) ×ˢ range (d + 1), t n * a n.1 n.2.1 n.2.2 * mono (n - m) r) :=
    ((add_right_injective m).hasSum_iff (f := fun n => t n * a n.1 n.2.1 n.2.2 * mono (n - m) r) fun n hn => by
      --> m : ℕ × ℕ × ℕ;  t : ℕ × ℕ × ℕ → ℝ;  ht : ∀ (n : ℕ × ℕ × ℕ), t n ≠ 0 → m + (n - m) = n;  n : ℕ × ℕ × ℕ
      --> hn : n ∉ Set.range fun x => m + x  ⊢ t n * a n.1 n.2.1 n.2.2 * mono (n - m) r = 0
      rw [show t n = 0 from by_contra fun h => hn ⟨_, ht n h⟩]; simp).2
      (hasSum_sum_of_ne_finset_zero fun n hn => by rw [x.zero _ _ _ (by simp at hn; omega)]; /-> m : ℕ × ℕ × ℕ;  t : ℕ × ℕ × ℕ → ℝ;  ht : ∀ (n : ℕ × ℕ × ℕ), t n ≠ 0 → m + (n - m) = n;  n : ℕ × ℕ × ℕ;  hn : n ∉ range (d + 1) ×ˢ range (d + 1) ×ˢ range (d + 1)  ⊢ t n * 0 * mono (n - m) r = 0 -/ simp)
  have := ((sh (1, 0, 0) (fun n => p * n.1) fun n h => by simp [Prod.ext_iff] at h ⊢; omega).add
    (sh (0, 1, 0) (fun n => q * n.2.1) fun n h => by simp [Prod.ext_iff] at h ⊢; omega)).add (sh (0, 0, 1) (fun n => s * n.2.2) fun n h => by simp [Prod.ext_iff] at h ⊢; /-> n : ℕ × ℕ × ℕ;  h : ¬s = 0 ∧ ¬n.2.2 = 0  ⊢ 1 + (n.2.2 - 1) = n.2.2 -/ omega)
  convert! this using 1
  --> ⊢ … = fun b => p * ↑((1, 0, 0) + b).1 * a ((1, 0, 0) + b).1 ((1, 0, 0) + b).2.1 ((1, 0, 0) + b).2.2 * mono ((1, 0, 0) + b - (1, 0, 0)) r + q * ↑((0, 1, 0) + b).2.1 * a ((0, 1, 0) + b).1 ((0, 1, 0) + b).2.1 ((0, 1, 0) + b).2.2 * mono ((0, 1, 0) + b - (0, 1, 0)) r + s * ↑((0, 0, 1) + b).2.2 * a ((0, 0, 1) + b).1 ((0, 0, 1) + b).2.1 ((0, 0, 1) + b).2.2 * mono ((0, 0, 1) + b - (0, 0, 1)) r
  · ext n; simp [add_comm 1]; /-> n : ℕ × ℕ × ℕ  ⊢ (p * (↑n.1 + 1) * a (n.1 + 1) n.2.1 n.2.2 + q * (↑n.2.1 + 1) * a n.1 (n.2.1 + 1) n.2.2 + s * (↑n.2.2 + 1) * a n.1 n.2.1 (n.2.2 + 1)) * mono n r = p * (↑n.1 + 1) * a (n.1 + 1) n.2.1 n.2.2 * mono n r + q * (↑n.2.1 + 1) * a n.1 (n.2.1 + 1) n.2.2 * mono n r + s * (↑n.2.2 + 1) * a n.1 n.2.1 (n.2.2 + 1) * mono n r -/ ring
  --> ⊢ grad f r l = ∑ n ∈ range (d + 1) ×ˢ range (d + 1) ×ˢ range (d + 1), p * ↑n.1 * a n.1 n.2.1 n.2.2 * mono (n - (1, 0, 0)) r + ∑ n ∈ range (d + 1) ×ˢ range (d + 1) ×ˢ range (d + 1), q * ↑n.2.1 * a n.1 n.2.1 n.2.2 * mono (n - (0, 1, 0)) r + ∑ n ∈ range (d + 1) ×ˢ range (d + 1) ×ˢ range (d + 1), s * ↑n.2.2 * a n.1 n.2.1 n.2.2 * mono (n - (0, 0, 1)) r
  have dm (n) : DifferentiableAt ℝ (mono n) r := by unfold mono; /-> ⊢ DifferentiableAt ℝ (fun r => (2⁻¹ * (r 1 + r 2 - r 0)) ^ n.1 * (2⁻¹ * (r 0 + r 2 - r 1)) ^ n.2.1 * (2⁻¹ * (r 0 + r 1 - r 2)) ^ n.2.2) r -/ fun_prop
  rw [← sum_add_distrib, ← sum_add_distrib, x.eq, grad, fderiv_fun_sum fun n _ => (dm n).const_mul _, ContinuousLinearMap.sum_apply]
  --> ⊢ ∑ i ∈ …, (fderiv ℝ (fun y => a i.1 i.2.1 i.2.2 * mono i y) r) (Pi.single l 1) = ∑ x ∈ …, (p * ↑x.1 * a x.1 x.2.1 x.2.2 * mono (x - (1, 0, 0)) r + q * ↑x.2.1 * a x.1 x.2.1 x.2.2 * mono (x - (0, 1, 0)) r + s * ↑x.2.2 * a x.1 x.2.1 x.2.2 * mono (x - (0, 0, 1)) r)
  refine sum_congr rfl fun n _ => ?_
  --> n : ℕ × ℕ × ℕ;  x✝ : n ∈ range (d + 1) ×ˢ range (d + 1) ×ˢ range (d + 1)
  --> ⊢ (fderiv ℝ (fun y => a n.1 n.2.1 n.2.2 * mono n y) r) (Pi.single l 1) = p * ↑n.1 * a n.1 n.2.1 n.2.2 * mono (n - (1, 0, 0)) r + q * ↑n.2.1 * a n.1 n.2.1 n.2.2 * mono (n - (0, 1, 0)) r + s * ↑n.2.2 * a n.1 n.2.1 n.2.2 * mono (n - (0, 0, 1)) r
  change grad _ r l = _
  --> ⊢ grad … r l = …
  obtain ⟨rfl, rfl, rfl⟩ := h
  --> ⊢ … = (if l = 0 then -1 else 1) / 2 * ↑n.1 * a n.1 n.2.1 n.2.2 * mono (n - (1, 0, 0)) r + (if l = 1 then -1 else 1) / 2 * ↑n.2.1 * a n.1 n.2.1 n.2.2 * mono (n - (0, 1, 0)) r + (if l = 2 then -1 else 1) / 2 * ↑n.2.2 * a n.1 n.2.1 n.2.2 * mono (n - (0, 0, 1)) r
  simp (disch := fun_prop) only [mono, grad_const, grad_coord, grad_add, grad_sub, grad_mul, grad_pow]
  generalize 2⁻¹ * (r 1 + r 2 - r 0) = u; generalize 2⁻¹ * (r 0 + r 2 - r 1) = v; generalize 2⁻¹ * (r 0 + r 1 - r 2) = w
  --> u v w : ℝ  ⊢ (long)
  fin_cases l <;> simp <;> ring
end Rep
end Y
end
/-! # Quadrature of entire functions, and Chebyshev polynomials -/
noncomputable section
namespace Y
open MeasureTheory Set Filter Topology Real

def ell (z : ℂ) : ℂ := (1 + Complex.cos z) / 2
lemma ell_real (x : ℝ) : ell x = ((1 + cos x) / 2 : ℝ) := by simp [ell]
lemma exists_angle {x : ℝ} (h : x ∈ Icc 0 1) : ∃ θ, x = (1 + cos θ) / 2 :=
  ⟨arccos (2 * x - 1), by rw [cos_arccos] <;> linarith [h.1, h.2]⟩
/-- `f` is entire, and at most `M` on the Bernstein ellipse of `[0, 1]` with parameter `exp t`. -/
def An1 (t : ℝ) (f : ℝ → ℝ) (M : ℝ) : Prop :=
  ∃ F : ℂ → ℂ, Differentiable ℂ F ∧ (∀ x : ℝ, F x = f x) ∧ ∀ z : ℂ, |z.im| ≤ t → ‖F (ell z)‖ ≤ M
def tch (n : ℤ) (x : ℝ) : ℝ := (Polynomial.Chebyshev.T ℝ n).eval (2 * x - 1)
lemma tch_cos (n : ℤ) (θ : ℝ) : tch n ((1 + cos θ) / 2) = cos (n * θ) := by
  rw [tch, ← Polynomial.Chebyshev.T_real_cos]; congr 1; /-> ⊢ 2 * ((1 + cos θ) / 2) - 1 = cos θ -/ ring
lemma tch_le (n : ℤ) {x : ℝ} (h : x ∈ Icc 0 1) : |tch n x| ≤ 1 := by
  obtain ⟨θ, rfl⟩ := exists_angle h; rw [tch_cos]; /-> θ : ℝ;  h : (1 + cos θ) / 2 ∈ Icc 0 1  ⊢ |cos (↑n * θ)| ≤ 1 -/ exact abs_cos_le_one _
@[fun_prop] lemma continuous_tch (n : ℤ) : Continuous (tch n) := by unfold tch; /-> ⊢ Continuous fun x => Polynomial.eval (2 * x - 1) (Polynomial.Chebyshev.T ℝ n) -/ fun_prop

lemma An1.series {t M : ℝ} {f : ℝ → ℝ} (h : An1 t f M) (t0 : 0 < t) : ∃ a : ℕ → ℝ, (∀ n, |a n| ≤ 2 * M * exp (-t) ^ n) ∧
    ∀ x ∈ Icc 0 1, HasSum (fun n => a n * tch n x) (f x) := by
  obtain ⟨F, d, re, le⟩ := h
  --> F : ℂ → ℂ;  d : Differentiable ℂ F;  re : ∀ (x : ℝ), F ↑x = ↑(f x)
  --> le : ∀ (z : ℂ), |z.im| ≤ t → ‖F (ell z)‖ ≤ M
  have : Fact (0 < 2 * π) := ⟨by positivity⟩
  have dG : Differentiable ℂ fun z => F (ell z) := by unfold ell; /-> ⊢ Differentiable ℂ fun z => F ((1 + Complex.cos z) / 2) -/ fun_prop
  have per : Function.Periodic (fun x : ℝ => F (ell x)) (2 * π) := fun x => by simp [ell, Complex.cos_add_two_pi]
  let G : C(AddCircle (2 * π), ℂ) := ⟨per.lift, continuous_coinduced_dom.2 (dG.continuous.comp Complex.continuous_ofReal)⟩
  have hG (x : ℝ) : G x = F (ell x) := rfl
  have fo (n : ℤ) (x : ℝ) : fourier n (x : AddCircle (2 * π)) = Complex.exp (n * x * Complex.I) := by
    rw [fourier_coe_apply]; congr 1; push_cast; /-> ⊢ 2 * ↑π * Complex.I * ↑n * ↑x / (2 * ↑π) = ↑n * ↑x * Complex.I -/ field_simp
  have coef (n : ℤ) (s : ℝ) (hs : |s| ≤ t) : ‖fourierCoeff G n‖ ≤ M * exp (n * s) := by
    let H (z : ℂ) := Complex.exp (-n * z * Complex.I) * F (ell z)
    have p (z : ℂ) : H (2 * π + z) = H z := by
      simp only [H, ell, add_comm _ z, Complex.cos_add_two_pi]; congr 1
      --> ⊢ Complex.exp (-↑n * (z + 2 * ↑π) * Complex.I) = Complex.exp (-↑n * z * Complex.I)
      exact Complex.exp_eq_exp_iff_exists_int.2 ⟨-n, by push_cast; /-> ⊢ -↑n * (z + 2 * ↑π) * Complex.I = -↑n * z * Complex.I + -↑n * (2 * ↑π * Complex.I) -/ ring⟩
    have r := Complex.integral_boundary_rect_eq_zero_of_differentiableOn H 0 ⟨2 * π, s⟩ ((Differentiable.mul (by fun_prop) dG).differentiableOn)
    simp [p, sub_eq_zero] at r
    --> r : ∫ (x : ℝ) in 0..2 * π, H ↑x = ∫ (x : ℝ) in 0..2 * π, H (↑x + ↑s * Complex.I)
    rw [fourierCoeff_eq_intervalIntegral _ _ 0]
    --> ⊢ ‖(1 / (2 * π)) • ∫ (x : ℝ) in 0..0 + 2 * π, (fourier (-n)) ↑x • G ↑x‖ ≤ M * rexp (↑n * s)
    simp only [fo, hG, zero_add, smul_eq_mul, Int.cast_neg]
    --> ⊢ ‖(1 / (2 * π)) • ∫ (x : ℝ) in 0..2 * π, Complex.exp (-↑n * ↑x * Complex.I) * F (ell ↑x)‖ ≤ M * rexp (↑n * s)
    rw [r, norm_smul, norm_of_nonneg (by positivity)]
    --> ⊢ 1 / (2 * π) * ‖∫ (x : ℝ) in 0..2 * π, H (↑x + ↑s * Complex.I)‖ ≤ M * rexp (↑n * s)
    grw [intervalIntegral.norm_integral_le_of_norm_le_const (C := M * exp (n * s))]
    --> ⊢ 1 / (2 * π) * (M * rexp (↑n * s) * |2 * π - 0|) ≤ M * rexp (↑n * s)
    · rw [sub_zero, abs_of_pos (by positivity)]; field_simp; /-> ⊢ M ≤ M -/ rfl
    --> ⊢ ∀ x ∈ uIoc 0 (2 * π), ‖H (↑x + ↑s * Complex.I)‖ ≤ M * rexp (↑n * s)
    · intro x _
      --> x : ℝ;  a✝ : x ∈ uIoc 0 (2 * π)
      simp only [H, norm_mul]; grw [le _ (by simpa using hs)]; /-> ⊢ ‖Complex.exp (-↑n * (↑x + ↑s * Complex.I) * Complex.I)‖ * M ≤ M * rexp (↑n * s) -/ simp [Complex.norm_exp, mul_comm]
  have c1 (n : ℕ) : ‖fourierCoeff G n‖ ≤ M * exp (-t) ^ n := by simpa [← exp_nat_mul] using coef n (-t) (by simp [abs_of_pos t0])
  have c2 (n : ℕ) : ‖fourierCoeff G (-n)‖ ≤ M * exp (-t) ^ n := by simpa [← exp_nat_mul] using coef (-n) t (by simp [abs_of_pos t0])
  have geo := (summable_geometric_of_lt_one (exp_pos (-t)).le (by simpa)).mul_left M
  --> geo : Summable fun i => M * rexp (-t) ^ i
  have S := has_pointwise_sum_fourier_series_of_summable (f := G) (.of_nat_of_neg (geo.of_norm_bounded c1) (geo.of_norm_bounded c2))
  --> S : ∀ (x : AddCircle (2 * π)), HasSum (fun i => fourierCoeff (⇑G) i • (fourier i) x) (G x)
  generalize fourierCoeff G = c at c1 c2 S
  --> c : ℤ → ℂ;  c1 : ∀ (n : ℕ), ‖c ↑n‖ ≤ M * rexp (-t) ^ n;  c2 : ∀ (n : ℕ), ‖c (-↑n)‖ ≤ M * rexp (-t) ^ n
  --> S : ∀ (x : AddCircle (2 * π)), HasSum (fun i => c i • (fourier i) x) (G x)
  refine ⟨fun n => (c n).re + if n = 0 then 0 else (c (-n)).re, fun n => ?_, fun x hx => ?_⟩
  --> n : ℕ  ⊢ |(fun n => (c ↑n).re + if n = 0 then 0 else (c (-↑n)).re) n| ≤ 2 * M * rexp (-t) ^ n
  · have a := (Complex.abs_re_le_norm _).trans (c1 n); have b := (Complex.abs_re_le_norm _).trans (c2 n)
    --> a : |(c ↑n).re| ≤ M * rexp (-t) ^ n;  b : |(c (-↑n)).re| ≤ M * rexp (-t) ^ n
    rw [abs_le] at a b ⊢; dsimp only; /-> a : -(M * rexp (-t) ^ n) ≤ (c ↑n).re ∧ (c ↑n).re ≤ M * rexp (-t) ^ n;  b : -(M * rexp (-t) ^ n) ≤ (c (-↑n)).re ∧ (c (-↑n)).re ≤ M * rexp (-t) ^ n  ⊢ (-(2 * M * rexp (-t) ^ n) ≤ …) ∧ ((c ↑n).re + if n = 0 then 0 else (c (-↑n)).re) ≤ 2 * M * rexp (-t) ^ n -/ split_ifs <;> constructor <;> linarith
  --> x : ℝ;  hx : x ∈ Icc 0 1
  --> ⊢ HasSum (fun n => (fun n => (c ↑n).re + if n = 0 then 0 else (c (-↑n)).re) n * tch (↑n) x) (f x)
  obtain ⟨θ, rfl⟩ := exists_angle hx
  --> θ : ℝ;  hx : (1 + cos θ) / 2 ∈ Icc 0 1
  --> ⊢ HasSum (fun n => … * tch (↑n) ((1 + cos θ) / 2)) (f ((1 + cos θ) / 2))
  have s : HasSum (fun n : ℤ => (c n).re * cos (n * θ)) (f ((1 + cos θ) / 2)) := by
    convert! (Complex.hasSum_re ((S θ).add (S (-θ : ℝ)))).div_const 2 using 1
    --> ⊢ (fun n => (c n).re * cos (↑n * θ)) = fun i => (c i • (fourier i) ↑θ + c i • (fourier i) ↑(-θ)).re / 2
    · ext n; simp only [fo]; /-> n : ℤ  ⊢ (c n).re * cos (↑n * θ) = (c n • Complex.exp (↑n * ↑θ * Complex.I) + c n • Complex.exp (↑n * ↑(-θ) * Complex.I)).re / 2 -/ simp [Complex.exp_re, Complex.exp_im]
    --> ⊢ f ((1 + cos θ) / 2) = (G ↑θ + G ↑(-θ)).re / 2
    · simp only [hG, ell_real, re]; /-> ⊢ f ((1 + cos θ) / 2) = (↑(f ((1 + cos θ) / 2)) + ↑(f ((1 + cos (-θ)) / 2))).re / 2 -/ simp
  convert! s.nat_add_neg.sub (hasSum_ite_eq 0 (c 0).re) using 1
  --> ⊢ … = fun b => (c ↑b).re * cos (↑↑b * θ) + (c (-↑b)).re * cos (↑(-↑b) * θ) - if b = 0 then (c 0).re else 0
  · ext n; by_cases h : n = 0 <;> simp [h, tch_cos]; /-> n : ℕ;  h : ¬n = 0  ⊢ ((c ↑n).re + (c (-↑n)).re) * cos (↑n * θ) = (c ↑n).re * cos (↑n * θ) + (c (-↑n)).re * cos (↑n * θ) -/ ring
  --> ⊢ f ((1 + cos θ) / 2) = f ((1 + cos θ) / 2) + (c 0).re * cos (↑0 * θ) - (c 0).re
  · simp

lemma tch_deriv (k : ℕ) (x : ℝ) : HasDerivAt (tch k) (2 * k * (Polynomial.Chebyshev.U ℝ (k - 1)).eval (2 * x - 1)) x := by
  refine (((Polynomial.Chebyshev.T ℝ k).hasDerivAt _).comp x (((hasDerivAt_id' x).const_mul 2).sub_const 1)).congr_deriv ?_
  --> ⊢ Polynomial.eval (2 * x - 1) (Polynomial.derivative (Polynomial.Chebyshev.T ℝ ↑k)) * (2 * 1) = 2 * ↑k * …
  simp [Polynomial.Chebyshev.T_derivative_eq_U]; /-> ⊢ ↑k * … * 2 = 2 * ↑k * Polynomial.eval (2 * x - 1) (Polynomial.Chebyshev.U ℝ (↑k - 1)) -/ ring

/-- Derivatives of Chebyshev polynomials on `[0, 1]`, from their values. -/
def der {K : Type*} [Field K] (f : ℕ → K) : ℕ → ℕ → K
  | 0, k => f k
  | _ + 1, 0 => 0
  | d + 1, 1 => 2 * der f d 0
  | d + 1, 2 => 8 * der f d 1
  | d + 1, k + 3 => (k + 3 : ℕ) * (4 * der f d (k + 2) + der f (d + 1) (k + 1) / (k + 1 : ℕ))
def ch (d k : ℕ) (x : ℝ) : ℝ := der (fun k => tch k x) d k
lemma ch_deriv (d k : ℕ) (x : ℝ) : HasDerivAt (ch d k) (ch (d + 1) k x) x := by
  unfold ch
  --> ⊢ HasDerivAt (fun x => der (fun k => tch (↑k) x) d k) (der (fun k => tch (↑k) x) (d + 1) k) x
  induction d, k using der.induct with
  | case1 k =>
    --> ⊢ HasDerivAt (fun x => der (fun k => tch (↑k) x) 0 k) (der (fun k => tch (↑k) x) (0 + 1) k) x
    simp only [der]
    --> ⊢ HasDerivAt (fun x => tch (↑k) x) (der (fun k => tch (↑k) x) (0 + 1) k) x
    refine (tch_deriv k x).congr_deriv ?_
    --> ⊢ 2 * ↑k * Polynomial.eval (2 * x - 1) (Polynomial.Chebyshev.U ℝ (↑k - 1)) = der (fun k => tch (↑k) x) (0 + 1) k
    induction k using Nat.strong_induction_on with | _ k ih =>
    --> ih : ∀ m < k, 2 * ↑m * Polynomial.eval (2 * x - 1) (Polynomial.Chebyshev.U ℝ (↑m - 1)) = der (fun k => tch (↑k) x) (0 + 1) m
    match k with
    --> ih : ∀ m < 0, 2 * ↑m * Polynomial.eval (2 * x - 1) (Polynomial.Chebyshev.U ℝ (↑m - 1)) = der (fun k => tch (↑k) x) (0 + 1) m
    --> ⊢ 2 * ↑0 * Polynomial.eval (2 * x - 1) (Polynomial.Chebyshev.U ℝ (↑0 - 1)) = der (fun k => tch (↑k) x) (0 + 1) 0
    | 0 => simp [der]
    --> ih : ∀ m < 1, 2 * ↑m * Polynomial.eval (2 * x - 1) (Polynomial.Chebyshev.U ℝ (↑m - 1)) = der (fun k => tch (↑k) x) (0 + 1) m
    --> ⊢ 2 * ↑1 * Polynomial.eval (2 * x - 1) (Polynomial.Chebyshev.U ℝ (↑1 - 1)) = der (fun k => tch (↑k) x) (0 + 1) 1
    | 1 => simp [der, tch]
    --> ih : ∀ m < 2, 2 * ↑m * Polynomial.eval (2 * x - 1) (Polynomial.Chebyshev.U ℝ (↑m - 1)) = der (fun k => tch (↑k) x) (0 + 1) m
    --> ⊢ 2 * ↑2 * Polynomial.eval (2 * x - 1) (Polynomial.Chebyshev.U ℝ (↑2 - 1)) = der (fun k => tch (↑k) x) (0 + 1) 2
    | 2 => simp [der, tch]; /-> ⊢ 2 * 2 * (2 * (2 * x - 1)) = 8 * (2 * x - 1) -/ ring
    | k + 3 =>
      --> ih : ∀ m < k + 3, …
      --> ⊢ 2 * ↑(k + 3) * Polynomial.eval (2 * x - 1) (Polynomial.Chebyshev.U ℝ (↑(k + 3) - 1)) = der (fun k => tch (↑k) x) (0 + 1) (k + 3)
      rw [der, ← ih (k + 1) (by omega), der, tch]
      --> ⊢ … = ↑(k + 3) * (4 * Polynomial.eval (2 * x - 1) (Polynomial.Chebyshev.T ℝ ↑(k + 2)) + 2 * ↑(k + 1) * Polynomial.eval (2 * x - 1) (Polynomial.Chebyshev.U ℝ (↑(k + 1) - 1)) / ↑(k + 1))
      have := congrArg (Polynomial.eval (2 * x - 1)) (Polynomial.Chebyshev.U_eq_two_mul_T_add_U ℝ k)
      --> this : Polynomial.eval (2 * x - 1) (Polynomial.Chebyshev.U ℝ (↑k + 2)) = Polynomial.eval (2 * x - 1) (2 * Polynomial.Chebyshev.T ℝ (↑k + 2) + Polynomial.Chebyshev.U ℝ ↑k)
      push_cast; rw [show (k : ℤ) + 3 - 1 = k + 2 by ring, this, add_sub_cancel_right]
      --> ⊢ 2 * (↑k + 3) * Polynomial.eval (2 * x - 1) (2 * Polynomial.Chebyshev.T ℝ (↑k + 2) + Polynomial.Chebyshev.U ℝ ↑k) = (↑k + 3) * (4 * Polynomial.eval (2 * x - 1) (Polynomial.Chebyshev.T ℝ (↑k + 2)) + 2 * (↑k + 1) * Polynomial.eval (2 * x - 1) (Polynomial.Chebyshev.U ℝ ↑k) / (↑k + 1))
      simp only [Polynomial.eval_add, Polynomial.eval_mul, Polynomial.eval_ofNat]; field_simp; /-> ⊢ 2 * (2 * … + …) = Polynomial.eval (2 * x - 1) (Polynomial.Chebyshev.T ℝ (↑k + 2)) * 4 + 2 * Polynomial.eval (2 * x - 1) (Polynomial.Chebyshev.U ℝ ↑k) -/ ring
  --> ⊢ HasDerivAt (fun x => der (fun k => tch (↑k) x) d.succ 0) (der (fun k => tch (↑k) x) (d.succ + 1) 0) x
  | case2 d => simp only [der]; /-> ⊢ HasDerivAt (fun x => 0) 0 x -/ exact hasDerivAt_const _ _
  --> ih : HasDerivAt (fun x => der (fun k => tch (↑k) x) d 0) (der (fun k => tch (↑k) x) (d + 1) 0) x
  --> ⊢ HasDerivAt (fun x => der (fun k => tch (↑k) x) d.succ 1) (der (fun k => tch (↑k) x) (d.succ + 1) 1) x
  | case3 d ih => simp only [der] at ih ⊢; /-> ih : HasDerivAt (fun x => der (fun k => tch (↑k) x) d 0) 0 x  ⊢ HasDerivAt (fun x => 2 * der (fun k => tch (↑k) x) d 0) (2 * 0) x -/ exact ih.const_mul 2
  --> ih : HasDerivAt (fun x => der (fun k => tch (↑k) x) d 1) (der (fun k => tch (↑k) x) (d + 1) 1) x
  --> ⊢ HasDerivAt (fun x => der (fun k => tch (↑k) x) d.succ 2) (der (fun k => tch (↑k) x) (d.succ + 1) 2) x
  | case4 d ih => simp only [der] at ih ⊢; /-> ih : HasDerivAt (fun x => der (fun k => tch (↑k) x) d 1) (2 * der (fun k => tch (↑k) x) d 0) x  ⊢ HasDerivAt (fun x => 8 * der (fun k => tch (↑k) x) d 1) (8 * (2 * der (fun k => tch (↑k) x) d 0)) x -/ exact ih.const_mul 8
  --> a : HasDerivAt (fun x => der (fun k => tch (↑k) x) d (k + 2)) (der (fun k => tch (↑k) x) (d + 1) (k + 2)) x
  --> b : HasDerivAt (fun x => der (fun k => tch (↑k) x) (d + 1) (k + 1)) (der (fun k => tch (↑k) x) (d + 1 + 1) (k + 1)) x
  --> ⊢ HasDerivAt (fun x => der (fun k => tch (↑k) x) d.succ k.succ.succ.succ) (der (fun k => tch (↑k) x) (d.succ + 1) k.succ.succ.succ) x
  | case5 d k a b => simp only [der]; /-> ⊢ HasDerivAt (fun x => ↑(k + 3) * (4 * der (fun k => tch (↑k) x) d (k + 2) + der (fun k => tch (↑k) x) (d + 1) (k + 1) / ↑(k + 1))) (↑(k + 3) * (4 * der (fun k => tch (↑k) x) (d + 1) (k + 2) + der (fun k => tch (↑k) x) (d + 1 + 1) (k + 1) / ↑(k + 1))) x -/ exact ((a.const_mul 4).add (b.div_const _)).const_mul _
@[fun_prop] lemma smooth_ch (d k : ℕ) : ContDiff ℝ 1 (ch d k) :=
  contDiff_one_iff_deriv.2 ⟨fun x => (ch_deriv d k x).differentiableAt, by
    --> ⊢ Continuous (deriv (ch d k))
    rw [funext fun x => (ch_deriv d k x).deriv]; /-> ⊢ Continuous (ch (d + 1) k) -/ exact continuous_iff_continuousAt.2 fun x => (ch_deriv _ k x).continuousAt⟩
@[fun_prop] lemma continuous_ch (d k : ℕ) : Continuous (ch d k) := (smooth_ch d k).continuous
lemma ch_mirror (d k : ℕ) (x : ℝ) : ch d k (1 - x) = (-1) ^ d * (-1) ^ k * ch d k x := by
  unfold ch
  --> ⊢ der (fun k => tch (↑k) (1 - x)) d k = (-1) ^ d * (-1) ^ k * der (fun k => tch (↑k) x) d k
  induction d, k using der.induct with
  --> ⊢ der (fun k => tch (↑k) (1 - x)) 0 k = (-1) ^ 0 * (-1) ^ k * der (fun k => tch (↑k) x) 0 k
  | case1 k => simp only [der, tch]; rw [show 2 * (1 - x) - 1 = -(2 * x - 1) by ring, Polynomial.Chebyshev.T_eval_neg]; /-> ⊢ ↑↑(↑k).negOnePow * Polynomial.eval (2 * x - 1) (Polynomial.Chebyshev.T ℝ ↑k) = (-1) ^ 0 * (-1) ^ k * Polynomial.eval (2 * x - 1) (Polynomial.Chebyshev.T ℝ ↑k) -/ simp
  --> ⊢ der (fun k => tch (↑k) (1 - x)) d.succ 0 = (-1) ^ d.succ * (-1) ^ 0 * der (fun k => tch (↑k) x) d.succ 0
  | case2 d => simp [der]
  --> ih : der (fun k => tch (↑k) (1 - x)) d 0 = (-1) ^ d * (-1) ^ 0 * der (fun k => tch (↑k) x) d 0
  --> ⊢ der (fun k => tch (↑k) (1 - x)) d.succ 1 = (-1) ^ d.succ * (-1) ^ 1 * der (fun k => tch (↑k) x) d.succ 1
  | case3 d ih => simp only [der, ih, pow_succ]; /-> ⊢ 2 * ((-1) ^ d * (-1) ^ 0 * der (fun k => tch (↑k) x) d 0) = (-1) ^ d * -1 * ((-1) ^ 0 * -1) * (2 * der (fun k => tch (↑k) x) d 0) -/ ring
  --> ih : der (fun k => tch (↑k) (1 - x)) d 1 = (-1) ^ d * (-1) ^ 1 * der (fun k => tch (↑k) x) d 1
  --> ⊢ der (fun k => tch (↑k) (1 - x)) d.succ 2 = (-1) ^ d.succ * (-1) ^ 2 * der (fun k => tch (↑k) x) d.succ 2
  | case4 d ih => simp only [der, ih, pow_succ]; /-> ⊢ 8 * ((-1) ^ d * ((-1) ^ 0 * -1) * der (fun k => tch (↑k) x) d 1) = (-1) ^ d * -1 * ((-1) ^ 0 * -1 * -1) * (8 * der (fun k => tch (↑k) x) d 1) -/ ring
  --> a : der (fun k => tch (↑k) (1 - x)) d (k + 2) = (-1) ^ d * (-1) ^ (k + 2) * der (fun k => tch (↑k) x) d (k + 2)
  --> b : der (fun k => tch (↑k) (1 - x)) (d + 1) (k + 1) = (-1) ^ (d + 1) * (-1) ^ (k + 1) * der (fun k => tch (↑k) x) (d + 1) (k + 1)
  --> ⊢ der (fun k => tch (↑k) (1 - x)) d.succ k.succ.succ.succ = (-1) ^ d.succ * (-1) ^ k.succ.succ.succ * der (fun k => tch (↑k) x) d.succ k.succ.succ.succ
  | case5 d k a b => simp only [der, a, b, pow_succ]; /-> ⊢ ↑(k + 3) * (4 * ((-1) ^ d * ((-1) ^ k * -1 * -1) * der (fun k => tch (↑k) x) d (k + 2)) + (-1) ^ d * -1 * ((-1) ^ k * -1) * der (fun k => tch (↑k) x) (d + 1) (k + 1) / ↑(k + 1)) = (-1) ^ d * -1 * ((-1) ^ k * -1 * -1 * -1) * (↑(k + 3) * (4 * der (fun k => tch (↑k) x) d (k + 2) + der (fun k => tch (↑k) x) (d + 1) (k + 1) / ↑(k + 1))) -/ ring
lemma ch_one (d k : ℕ) : ch d k 1 = der (fun _ => 1) d k := by unfold ch tch; /-> ⊢ der (fun k => Polynomial.eval (2 * 1 - 1) (Polynomial.Chebyshev.T ℝ ↑k)) d k = der (fun x => 1) d k -/ norm_num
lemma norm_cos_le (z : ℂ) {t : ℝ} (h : |z.im| ≤ t) : ‖Complex.cos z‖ ≤ cosh t := by
  refine le_trans ?_ (cosh_le_cosh.2 (h.trans (le_abs_self t)))
  --> ⊢ ‖Complex.cos z‖ ≤ cosh z.im
  rw [Complex.cos, norm_div, cosh_eq]; grw [norm_add_le]; /-> ⊢ (‖Complex.exp (z * Complex.I)‖ + ‖Complex.exp (-z * Complex.I)‖) / ‖2‖ ≤ (rexp z.im + rexp (-z.im)) / 2 -/ simp [Complex.norm_exp, add_comm]
lemma an_ch (t : ℝ) (d k : ℕ) : An1 t (ch d k) (der (fun k => exp (k * t)) d k) := by
  unfold ch
  --> ⊢ An1 t (fun x => der (fun k => tch (↑k) x) d k) (der (fun k => rexp (↑k * t)) d k)
  induction d, k using der.induct with
  | case1 k =>
    --> ⊢ An1 t (fun x => der (fun k => tch (↑k) x) 0 k) (der (fun k => rexp (↑k * t)) 0 k)
    refine ⟨fun z => (Polynomial.Chebyshev.T ℂ k).eval (2 * z - 1), (Polynomial.differentiable _).comp (f := fun z : ℂ => 2 * z - 1) (by fun_prop), fun x => by simp [der, tch], fun z hz => ?_⟩
    --> z : ℂ;  hz : |z.im| ≤ t
    --> ⊢ ‖(fun z => Polynomial.eval (2 * z - 1) (Polynomial.Chebyshev.T ℂ ↑k)) (ell z)‖ ≤ der (fun k => rexp (↑k * t)) 0 k
    have t0 : 0 ≤ k * t := mul_nonneg k.cast_nonneg ((abs_nonneg _).trans hz)
    simp only [der]; rw [show 2 * ell z - 1 = Complex.cos z by unfold ell; ring, Polynomial.Chebyshev.T_complex_cos]
    --> ⊢ ‖Complex.cos (↑↑k * z)‖ ≤ rexp (↑k * t)
    refine (norm_cos_le _ (t := k * t) (by simp; gcongr)).trans ?_
    --> ⊢ cosh (↑k * t) ≤ rexp (↑k * t)
    rw [cosh_eq]; /-> ⊢ (rexp (↑k * t) + rexp (-(↑k * t))) / 2 ≤ rexp (↑k * t) -/ linarith [exp_le_exp.2 (neg_le_self t0)]
  --> ⊢ An1 t (fun x => der (fun k => tch (↑k) x) d.succ 0) (der (fun k => rexp (↑k * t)) d.succ 0)
  | case2 d => exact ⟨0, differentiable_const 0, by simp [der], by simp [der]⟩
  --> ih : An1 t (fun x => der (fun k => tch (↑k) x) d 0) (der (fun k => rexp (↑k * t)) d 0)
  --> ⊢ An1 t (fun x => der (fun k => tch (↑k) x) d.succ 1) (der (fun k => rexp (↑k * t)) d.succ 1)
  | case3 d ih => obtain ⟨F, a, b, c⟩ := ih; /-> F : ℂ → ℂ;  a : Differentiable ℂ F;  b : ∀ (x : ℝ), F ↑x = ↑((fun x => der (fun k => tch (↑k) x) d 0) x);  c : ∀ (z : ℂ), |z.im| ≤ t → ‖F (ell z)‖ ≤ der (fun k => rexp (↑k * t)) d 0 -/ exact ⟨fun z => 2 * F z, by fun_prop, by simp [der, b], by simpa [der] using c⟩
  --> ih : An1 t (fun x => der (fun k => tch (↑k) x) d 1) (der (fun k => rexp (↑k * t)) d 1)
  --> ⊢ An1 t (fun x => der (fun k => tch (↑k) x) d.succ 2) (der (fun k => rexp (↑k * t)) d.succ 2)
  | case4 d ih => obtain ⟨F, a, b, c⟩ := ih; /-> F : ℂ → ℂ;  a : Differentiable ℂ F;  b : ∀ (x : ℝ), F ↑x = ↑((fun x => der (fun k => tch (↑k) x) d 1) x);  c : ∀ (z : ℂ), |z.im| ≤ t → ‖F (ell z)‖ ≤ der (fun k => rexp (↑k * t)) d 1 -/ exact ⟨fun z => 8 * F z, by fun_prop, by simp [der, b], by simpa [der] using c⟩
  | case5 d k x y =>
    --> x : An1 t (fun x => der (fun k => tch (↑k) x) d (k + 2)) (der (fun k => rexp (↑k * t)) d (k + 2))
    --> y : An1 t (fun x => der (fun k => tch (↑k) x) (d + 1) (k + 1)) (der (fun k => rexp (↑k * t)) (d + 1) (k + 1))
    --> ⊢ An1 t (fun x => der (fun k => tch (↑k) x) d.succ k.succ.succ.succ) (der (fun k => rexp (↑k * t)) d.succ k.succ.succ.succ)
    obtain ⟨F, a, b, c⟩ := x; obtain ⟨G, a', b', c'⟩ := y
    --> F : ℂ → ℂ;  a : Differentiable ℂ F
    --> b : ∀ (x : ℝ), F ↑x = ↑((fun x => der (fun k => tch (↑k) x) d (k + 2)) x)
    --> c : ∀ (z : ℂ), |z.im| ≤ t → ‖F (ell z)‖ ≤ der (fun k => rexp (↑k * t)) d (k + 2);  G : ℂ → ℂ
    --> a' : Differentiable ℂ G
    --> b' : ∀ (x : ℝ), G ↑x = ↑((fun x => der (fun k => tch (↑k) x) (d + 1) (k + 1)) x)
    --> c' : ∀ (z : ℂ), |z.im| ≤ t → ‖G (ell z)‖ ≤ der (fun k => rexp (↑k * t)) (d + 1) (k + 1)
    refine ⟨fun z => (k + 3 : ℕ) * (4 * F z + G z / (k + 1 : ℕ)), by fun_prop, by simp [der, b, b'], fun z hz => ?_⟩
    --> z : ℂ;  hz : |z.im| ≤ t
    --> ⊢ ‖(fun z => ↑(k + 3) * (4 * F z + G z / ↑(k + 1))) (ell z)‖ ≤ der (fun k => rexp (↑k * t)) d.succ k.succ.succ.succ
    simp only [der, norm_mul]; grw [norm_add_le]; simp only [norm_mul, norm_div, Complex.norm_natCast, Complex.norm_ofNat]; /-> ⊢ ↑(k + 3) * (4 * ‖F (ell z)‖ + ‖G (ell z)‖ / ↑(k + 1)) ≤ ↑(k + 3) * (4 * der (fun k => rexp (↑k * t)) d (k + 2) + der (fun k => rexp (↑k * t)) (d + 1) (k + 1) / ↑(k + 1)) -/ grw [c z hz, c' z hz]
lemma ch_le (d k : ℕ) {x : ℝ} (h : x ∈ Icc 0 1) : |ch d k x| ≤ der (fun _ => 1) d k := by
  obtain ⟨θ, rfl⟩ := exists_angle h
  --> θ : ℝ;  h : (1 + cos θ) / 2 ∈ Icc 0 1  ⊢ |ch d k ((1 + cos θ) / 2)| ≤ der (fun x => 1) d k
  obtain ⟨F, _, b, c⟩ := an_ch 0 d k
  --> F : ℂ → ℂ;  left✝ : Differentiable ℂ F;  b : ∀ (x : ℝ), F ↑x = ↑(ch d k x)
  --> c : ∀ (z : ℂ), |z.im| ≤ 0 → ‖F (ell z)‖ ≤ der (fun k => rexp (↑k * 0)) d k
  have := c θ (by simp)
  --> this : ‖F (ell ↑θ)‖ ≤ der (fun k => rexp (↑k * 0)) d k
  rw [ell_real, b] at this; /-> this : ‖↑(ch d k ((1 + cos θ) / 2))‖ ≤ der (fun k => rexp (↑k * 0)) d k -/ simpa using this

lemma tch_integral (k : ℕ) : ∫ x in (0 : ℝ)..1, tch k x = if k % 2 = 0 then 1 / (1 - (k : ℝ) ^ 2) else 0 := by
  have I (k : ℕ) : ∫ x in (0 : ℝ)..1, ch 1 k x = 1 - (-1) ^ k := by
    rw [intervalIntegral.integral_eq_sub_of_hasDerivAt (fun x _ => ch_deriv 0 k x) ((continuous_ch _ _).intervalIntegrable _ _),
      show ch 0 k 0 = ch 0 k (1 - 1) by simp, ch_mirror, ch_one]; /-> ⊢ der (fun x => 1) 0 k - (-1) ^ 0 * (-1) ^ k * der (fun x => 1) 0 k = 1 - (-1) ^ k -/ simp [der]
  match k with
  --> ⊢ ∫ (x : ℝ) in 0..1, tch (↑0) x = if 0 % 2 = 0 then 1 / (1 - ↑0 ^ 2) else 0
  | 0 => simp [tch]
  --> ⊢ ∫ (x : ℝ) in 0..1, tch (↑1) x = if 1 % 2 = 0 then 1 / (1 - ↑1 ^ 2) else 0
  | 1 => have := I 2; /-> this : ∫ (x : ℝ) in 0..1, ch 1 2 x = 1 - (-1) ^ 2 -/ simpa [ch, der] using this
  | k + 2 =>
    --> ⊢ ∫ (x : ℝ) in 0..1, tch (↑(k + 2)) x = if (k + 2) % 2 = 0 then 1 / (1 - ↑(k + 2) ^ 2) else 0
    have e (x : ℝ) : tch (k + 2 : ℕ) x = (ch 1 (k + 3) x / (k + 3) - ch 1 (k + 1) x / (k + 1)) / 4 := by
      simp only [ch, der]; push_cast; field_simp; /-> ⊢ tch (↑k + 2) x * 4 * (↑k + 1) = tch (↑k + 2) x * 4 * (↑k + 1) + der (fun k => tch (↑k) x) 1 (k + 1) - der (fun k => tch (↑k) x) 1 (k + 1) -/ ring
    simp only [e]
    --> ⊢ ∫ (x : ℝ) in 0..1, (ch 1 (k + 3) x / (↑k + 3) - ch 1 (k + 1) x / (↑k + 1)) / 4 = …
    rw [intervalIntegral.integral_div, intervalIntegral.integral_sub (Continuous.intervalIntegrable (by fun_prop) _ _) (Continuous.intervalIntegrable (by fun_prop) _ _),
      intervalIntegral.integral_div, intervalIntegral.integral_div, I, I, show 1 - ((k + 2 : ℕ) : ℝ) ^ 2 = -((k + 1) * (k + 3)) by push_cast; /-> ⊢ 1 - (↑k + 2) ^ 2 = -((↑k + 1) * (↑k + 3)) -/ ring,
      pow_add, pow_add, neg_one_pow_eq_pow_mod_two (n := k)]
    --> ⊢ ((1 - (-1) ^ (k % 2) * (-1) ^ 3) / (↑k + 3) - (1 - (-1) ^ (k % 2) * (-1) ^ 1) / (↑k + 1)) / 4 = if (k + 2) % 2 = 0 then 1 / -((↑k + 1) * (↑k + 3)) else 0
    rcases k.mod_two_eq_zero_or_one with h | h <;> norm_num [h]; field_simp; /-> h : k % 2 = 0  ⊢ 2 * (↑k + 1 - (↑k + 3)) = -4 -/ ring

structure Rule where
  n : ℕ
  x : ℕ → ℝ
  w : ℕ → ℝ
  t : ℝ
def Rule.sum (Q : Rule) (f : ℝ → ℝ) : ℝ := ∑ m ∈ Finset.range Q.n, Q.w m * f (Q.x m)
structure Rule.Within (Q : Rule) (e : ℝ) : Prop where
  bound : ∀ (f : ℝ → ℝ) C, (∀ x ∈ Icc 0 1, |f x| ≤ C) → |Q.sum f| ≤ 2 * C
  err : ∀ f M, An1 Q.t f M → |Q.sum f - ∫ x in (0 : ℝ)..1, f x| ≤ M * e

lemma Rule.within (Q : Rule) {d e : ℝ} (d0 : 0 ≤ d) (d1 : d ≤ 1) (t0 : 0 < Q.t) (hx : ∀ m, Q.x m ∈ Icc 0 1) (hw : ∀ m < Q.n, 0 ≤ Q.w m) (N : ℕ) (N0 : 0 < N)
    (exact : ∀ k < N, |Q.sum (tch k) - if k % 2 = 0 then 1 / (1 - (k : ℝ) ^ 2) else 0| ≤ d)
    (he : 2 * (d + 3 * exp (-Q.t) ^ N) / (1 - exp (-Q.t)) ≤ e) : Q.Within e := by
  have tot : ∑ m ∈ Finset.range Q.n, Q.w m ≤ 2 := by have := exact 0 N0; simp [Rule.sum, tch, abs_le] at this; /-> this : 1 ≤ ∑ x ∈ Finset.range Q.n, Q.w x + d ∧ ∑ x ∈ Finset.range Q.n, Q.w x ≤ d + 1 -/ linarith
  have bound (f : ℝ → ℝ) (C : ℝ) (h : ∀ x ∈ Icc 0 1, |f x| ≤ C) : |Q.sum f| ≤ 2 * C := by
    have C0 := (abs_nonneg _).trans (h 0 (by simp))
    --> C0 : 0 ≤ C
    grw [← tot, Rule.sum, Finset.abs_sum_le_sum_abs, Finset.sum_mul]
    --> ⊢ ∑ i ∈ Finset.range Q.n, |Q.w i * f (Q.x i)| ≤ ∑ i ∈ Finset.range Q.n, Q.w i * C
    refine Finset.sum_le_sum fun m hm => ?_
    --> m : ℕ;  hm : m ∈ Finset.range Q.n  ⊢ |Q.w m * f (Q.x m)| ≤ Q.w m * C
    have := hw m (Finset.mem_range.1 hm)
    --> this : 0 ≤ Q.w m
    rw [abs_mul, abs_of_nonneg this]; /-> ⊢ Q.w m * |f (Q.x m)| ≤ Q.w m * C -/ grw [h _ (hx m)]
  refine ⟨bound, fun f M h => ?_⟩
  --> f : ℝ → ℝ;  M : ℝ;  h : An1 Q.t f M  ⊢ |Q.sum f - ∫ (x : ℝ) in 0..1, f x| ≤ M * e
  obtain ⟨a, le, S⟩ := h.series t0
  --> a : ℕ → ℝ;  le : ∀ (n : ℕ), |a n| ≤ 2 * M * rexp (-Q.t) ^ n
  --> S : ∀ x ∈ Icc 0 1, HasSum (fun n => a n * tch (↑n) x) (f x)
  have M0 : 0 ≤ M := by have := (abs_nonneg _).trans (le 0); /-> this : 0 ≤ 2 * M * rexp (-Q.t) ^ 0 -/ simpa using this
  have q0 := exp_pos (-Q.t)
  --> q0 : 0 < rexp (-Q.t)
  have geo := hasSum_geometric_of_lt_one q0.le (by simpa)
  --> geo : HasSum (fun n => rexp (-Q.t) ^ n) (1 - rexp (-Q.t))⁻¹
  generalize exp (-Q.t) = q at *
  --> q : ℝ;  he : 2 * (d + 3 * q ^ N) / (1 - q) ≤ e;  le : ∀ (n : ℕ), |a n| ≤ 2 * M * q ^ n;  q0 : 0 < q
  --> geo : HasSum (fun n => q ^ n) (1 - q)⁻¹
  have s1 : HasSum (fun n => a n * Q.sum (tch n)) (Q.sum f) := by
    simp only [Rule.sum, Finset.mul_sum, mul_left_comm (a _)]; /-> ⊢ HasSum (fun n => ∑ x ∈ Finset.range Q.n, Q.w x * (a n * tch (↑n) (Q.x x))) (∑ m ∈ Finset.range Q.n, Q.w m * f (Q.x m)) -/ exact hasSum_sum fun m _ => (S _ (hx m)).mul_left _
  have io {x : ℝ} (h : x ∈ uIoc 0 1) : x ∈ Icc 0 1 := by rw [uIoc_of_le zero_le_one] at h; /-> h : x ∈ Ioc 0 1 -/ exact Ioc_subset_Icc_self h
  have s2 := intervalIntegral.hasSum_integral_of_dominated_convergence (μ := volume) (a := 0) (b := 1) (F := fun (n : ℕ) x => a n * tch n x) (f := f) (fun n _ => 2 * M * q ^ n)
    (fun n => Continuous.aestronglyMeasurable (by fun_prop))
    (fun n => .of_forall fun x h => by rw [norm_eq_abs, abs_mul]; /-> n : ℕ;  x : ℝ;  h : x ∈ uIoc 0 1  ⊢ |a n| * |tch (↑n) x| ≤ 2 * M * q ^ n -/ grw [tch_le _ (io h), le n, mul_one])
    (.of_forall fun _ _ => geo.summable.mul_left _) (by simp) (.of_forall fun x h => S x (io h))
  --> s2 : HasSum (fun n => ∫ (t : ℝ) in 0..1, a n * tch (↑n) t) (∫ (t : ℝ) in 0..1, f t)
  have s3 : HasSum (fun n => if n < N then 0 else q ^ n) (q ^ N * (1 - q)⁻¹) := by
    rw [← hasSum_nat_add_iff' N, Finset.sum_eq_zero fun n hn => if_pos (Finset.mem_range.1 hn)]
    --> ⊢ HasSum (fun n => if n + N < N then 0 else q ^ (n + N)) (q ^ N * (1 - q)⁻¹ - 0)
    simpa [pow_add, mul_comm] using geo.mul_left (q ^ N)
  refine ((s1.sub s2).norm_le_of_bounded (((geo.mul_left d).add (s3.mul_left 3)).mul_left (2 * M)) fun n => ?_).trans (by grw [← he]; apply le_of_eq; /-> ⊢ 2 * M * (d * (1 - q)⁻¹ + 3 * (q ^ N * (1 - q)⁻¹)) = M * (2 * (d + 3 * q ^ N) / (1 - q)) -/ ring)
  --> n : ℕ
  --> ⊢ ‖a n * Q.sum (tch ↑n) - ∫ (t : ℝ) in 0..1, a n * tch (↑n) t‖ ≤ 2 * M * (d * q ^ n + 3 * if n < N then 0 else q ^ n)
  rw [intervalIntegral.integral_const_mul, ← mul_sub, norm_eq_abs, abs_mul]; grw [le n]
  --> ⊢ 2 * M * q ^ n * |Q.sum (tch ↑n) - ∫ (x : ℝ) in 0..1, tch (↑n) x| ≤ …
  split_ifs with h
  --> h : n < N
  --> ⊢ 2 * M * q ^ n * |Q.sum (tch ↑n) - ∫ (x : ℝ) in 0..1, tch (↑n) x| ≤ 2 * M * (d * q ^ n + 3 * 0)
  · rw [tch_integral]; grw [exact n h]; /-> ⊢ 2 * M * q ^ n * d ≤ 2 * M * (d * q ^ n + 3 * 0) -/ linarith
  --> h : ¬n < N
  --> ⊢ 2 * M * q ^ n * |Q.sum (tch ↑n) - ∫ (x : ℝ) in 0..1, tch (↑n) x| ≤ 2 * M * (d * q ^ n + 3 * q ^ n)
  · have := intervalIntegral.norm_integral_le_of_norm_le_const (a := 0) (b := 1) (f := tch n) fun x h => tch_le n (io h)
    --> this : ‖∫ (x : ℝ) in 0..1, tch (↑n) x‖ ≤ 1 * |1 - 0|
    simp at this
    --> this : |∫ (x : ℝ) in 0..1, tch (↑n) x| ≤ 1
    grw [abs_sub, this, bound _ 1 fun x => tch_le n]; /-> ⊢ 2 * M * q ^ n * (2 * 1 + 1) ≤ 2 * M * (d * q ^ n + 3 * q ^ n) -/ linarith [show 0 ≤ M * d * q ^ n by positivity]

lemma cube_iter {F : V → ℝ} (h : Continuous F) : ∫ t in Cube, F t = ∫ a in (0 : ℝ)..1, ∫ b in (0 : ℝ)..1, ∫ c in (0 : ℝ)..1, F ![a, b, c] := by
  rw [cube_avg 2 h, cube_avg 1 (by fun_prop), cube_avg 0 (by fun_prop)]
  --> ⊢ ∫ (t : V) in Cube, ∫ (s : ℝ) (s_1 : ℝ) (s_2 : ℝ) in 0..1, F (Function.update (Function.update (Function.update t 0 s) 1 s_1) 2 s_2) = …
  have (t : V) (a b c : ℝ) : Function.update (Function.update (Function.update t 0 a) 1 b) 2 c = ![a, b, c] := by apply ext3 <;> simp
  simp [this, Cube, Measure.real, volume_pi_pi]

lemma Rule.Within.step {Q : Rule} {e : ℝ} (h : Q.Within e) {F : ℝ → V → ℝ} (c : Continuous F.uncurry) {M C : ℝ} {g : ℝ → ℝ}
    (an : ∀ t ∈ Cube, An1 Q.t (F · t) M) (le : ∀ x ∈ Icc 0 1, |g x - ∫ t in Cube, F x t| ≤ C) :
    |Q.sum g - ∫ t in Cube, ∫ x in (0 : ℝ)..1, F x t| ≤ 2 * C + M * e := by
  refine (abs_sub_le _ (Q.sum fun x => ∫ t in Cube, F x t) _).trans (add_le_add (by simpa [Rule.sum, mul_sub] using h.bound _ C le) ?_)
  --> ⊢ |(Q.sum fun x => ∫ (t : V) in Cube, F x t) - ∫ (t : V) in Cube, ∫ (x : ℝ) in 0..1, F x t| ≤ M * e
  have := norm_setIntegral_le_of_norm_le_const (μ := volume) (s := Cube) (by simp [Cube, volume_pi_pi]) (f := fun t => Q.sum (F · t) - ∫ x in (0 : ℝ)..1, F x t)
    fun t ht => h.err _ M (an t ht)
  --> this : ‖∫ (x : V) in Cube, (Q.sum fun x_1 => F x_1 x) - ∫ (x_1 : ℝ) in 0..1, F x_1 x‖ ≤ M * e * volume.real Cube
  simp only [Rule.sum] at this ⊢
  --> this : ‖∫ (x : V) in Cube, ∑ x_1 ∈ Finset.range Q.n, Q.w x_1 * F (Q.x x_1) x - ∫ (x_1 : ℝ) in 0..1, F x_1 x‖ ≤ M * e * volume.real Cube
  --> ⊢ |(∑ x ∈ Finset.range Q.n, Q.w x * ∫ (t : V) in Cube, F (Q.x x) t) - …| ≤ M * e
  rw [integral_sub (cube_int (by fun_prop)) (cube_int (by fun_prop)), integral_finsetSum _ fun _ _ => cube_int (by fun_prop)] at this
  --> this : ‖(∑ i ∈ Finset.range Q.n, ∫ (a : V) in Cube, Q.w i * F (Q.x i) a) - ∫ (a : V) in Cube, ∫ (x : ℝ) in 0..1, F x a‖ ≤ M * e * volume.real Cube
  simpa [integral_const_mul, show volume.real Cube = 1 by simp [Cube, Measure.real, volume_pi_pi]] using this

def Box (t : V) : Prop := ∀ i, t i ∈ Icc (0 : ℝ) 1
lemma Box.of {t : V} (h : t ∈ Cube) : Box t := fun i => Ioo_subset_Icc_self (h i trivial)
lemma Box.update {t : V} (h : Box t) (μ : Fin 3) {x : ℝ} (hx : x ∈ Icc 0 1) : Box (Function.update t μ x) := fun i => by
  --> ⊢ Function.update t μ x i ∈ Icc 0 1
  rw [Function.update_apply]; split_ifs; /-> h✝ : i = μ  ⊢ x ∈ Icc 0 1 -/ exacts [hx, h i]
structure An (T : V) (f : V → ℝ) (M : ℝ) : Prop where
  c : Continuous f
  an : ∀ μ t, Box t → An1 (T μ) (fun s => f (Function.update t μ s)) M

lemma quad3 {Q : Fin 3 → Rule} {e M : ℝ} (h : ∀ i, (Q i).Within e) {f : V → ℝ} (a : An (fun i => (Q i).t) f M) :
    |((Q 0).sum fun a => (Q 1).sum fun b => (Q 2).sum fun c => f ![a, b, c]) - ∫ t in Cube, f t| ≤ 7 * (M * e) := by
  have c := a.c
  --> c : Continuous f
  rw [cube_avg 0 c]
  --> ⊢ |… - ∫ (t : V) in Cube, ∫ (s : ℝ) in 0..1, f (Function.update t 0 s)| ≤ 7 * (M * e)
  refine ((h 0).step (C := 3 * (M * e)) (by fun_prop) (fun t ht => a.an 0 t (.of ht)) fun x hx => ?_).trans_eq (by ring)
  --> x : ℝ;  hx : x ∈ Icc 0 1
  --> ⊢ |((Q 1).sum fun b => (Q 2).sum fun c => f ![x, b, c]) - ∫ (t : V) in Cube, f (Function.update t 0 x)| ≤ 3 * (M * e)
  rw [cube_avg 1 (by fun_prop)]
  --> ⊢ |… - ∫ (t : V) in Cube, ∫ (s : ℝ) in 0..1, f (Function.update (Function.update t 1 s) 0 x)| ≤ 3 * (M * e)
  refine ((h 1).step (C := M * e) (M := M) (by fun_prop) (fun t ht => ?_) fun y hy => ?_).trans_eq (by ring)
  --> t : V;  ht : t ∈ Cube  ⊢ An1 (Q 1).t (fun x_1 => f (Function.update (Function.update t 1 x_1) 0 x)) M
  · convert a.an 1 _ ((Box.of ht).update 0 hx) using 3; /-> ⊢ Function.update (Function.update t 1 x✝) 0 x = Function.update (Function.update t 0 x) 1 x✝ -/ apply ext3 <;> simp
  --> y : ℝ;  hy : y ∈ Icc 0 1
  --> ⊢ |((Q 2).sum fun c => f ![x, y, c]) - ∫ (t : V) in Cube, f (Function.update (Function.update t 1 y) 0 x)| ≤ M * e
  rw [cube_avg 2 (by fun_prop)]
  --> ⊢ |((Q 2).sum fun c => f ![x, y, c]) - ∫ (t : V) in Cube, ∫ (s : ℝ) in 0..1, f (Function.update (Function.update (Function.update t 2 s) 1 y) 0 x)| ≤ M * e
  refine ((h 2).step (C := 0) (M := M) (by fun_prop) (fun t ht => ?_) fun z hz => ?_).trans_eq (by ring)
  --> t : V;  ht : t ∈ Cube
  --> ⊢ An1 (Q 2).t (fun x_1 => f (Function.update (Function.update (Function.update t 2 x_1) 1 y) 0 x)) M
  · convert a.an 2 _ (((Box.of ht).update 0 hx).update 1 hy) using 3; /-> ⊢ Function.update (Function.update (Function.update t 2 x✝) 1 y) 0 x = Function.update (Function.update (Function.update t 0 x) 1 y) 2 x✝ -/ apply ext3 <;> simp
  --> z : ℝ;  hz : z ∈ Icc 0 1
  --> ⊢ |f ![x, y, z] - ∫ (t : V) in Cube, f (Function.update (Function.update (Function.update t 2 z) 1 y) 0 x)| ≤ 0
  have (t : V) : Function.update (Function.update (Function.update t 2 z) 1 y) 0 x = ![x, y, z] := by apply ext3 <;> simp
  simp [this, Cube, Measure.real, volume_pi_pi]

lemma quad2 {Q : Fin 3 → Rule} {e M : ℝ} (h : ∀ i, (Q i).Within e) {f : V → ℝ} (μ : Fin 3) (a : An (fun i => (Q i).t) (fun t => f (Function.update t μ 1)) M) :
    |((Q (μ.succAbove 0)).sum fun a => (Q (μ.succAbove 1)).sum fun b => f (μ.insertNth 1 ![a, b])) - ∫ t in Cube, f (Function.update t μ 1)| ≤ 3 * (M * e) := by
  have key (t : V) (x y : ℝ) : Function.update (Function.update (Function.update t (μ.succAbove 1) y) (μ.succAbove 0) x) μ 1 = μ.insertNth 1 ![x, y] := by
    fin_cases μ <;> apply ext3 <;> rfl
  have key (t : V) (x y : ℝ) : (fun t => f (Function.update t μ 1)) (Function.update (Function.update t (μ.succAbove 1) y) (μ.succAbove 0) x) = _ := congrArg f (key t x y)
  --> key : ∀ (t : V) (x y : ℝ), (fun t => f (Function.update t μ 1)) … = f (μ.insertNth 1 ![x, y])
  obtain ⟨g, hg⟩ : ∃ g : V → ℝ, ∀ t, f (Function.update t μ 1) = g t := ⟨_, fun _ => rfl⟩
  simp only [hg] at key a ⊢
  --> key : ∀ (t : V) (x y : ℝ), g … = f (μ.insertNth 1 ![x, y])
  --> a : An (fun i => (Q i).t) (fun t => g t) M  ⊢ |… - ∫ (t : V) in Cube, g t| ≤ 3 * (M * e)
  have c := a.c
  --> c : Continuous fun t => g t
  rw [cube_avg (μ.succAbove 0) c]
  --> ⊢ |… - ∫ (t : V) in Cube, ∫ (s : ℝ) in 0..1, g (Function.update t (μ.succAbove 0) s)| ≤ 3 * (M * e)
  refine ((h _).step (C := M * e) (by fun_prop) (fun t ht => a.an _ t (.of ht)) fun x hx => ?_).trans_eq (by ring)
  --> x : ℝ;  hx : x ∈ Icc 0 1
  --> ⊢ |((Q (μ.succAbove 1)).sum fun b => f (μ.insertNth 1 ![x, b])) - ∫ (t : V) in Cube, g (Function.update t (μ.succAbove 0) x)| ≤ M * e
  rw [cube_avg (μ.succAbove 1) (by fun_prop)]
  --> ⊢ |… - ∫ (t : V) in Cube, ∫ (s : ℝ) in 0..1, g (Function.update (Function.update t (μ.succAbove 1) s) (μ.succAbove 0) x)| ≤ M * e
  refine ((h _).step (C := 0) (M := M) (by fun_prop) (fun t ht => ?_) fun y hy => ?_).trans_eq (by ring)
  --> t : V;  ht : t ∈ Cube
  --> ⊢ An1 (Q (μ.succAbove 1)).t (fun x_1 => g (Function.update (Function.update t (μ.succAbove 1) x_1) (μ.succAbove 0) x)) M
  · convert a.an (μ.succAbove 1) _ ((Box.of ht).update (μ.succAbove 0) hx) using 3; /-> ⊢ Function.update (Function.update t (μ.succAbove 1) x✝) (μ.succAbove 0) x = Function.update (Function.update t (μ.succAbove 0) x) (μ.succAbove 1) x✝ -/ exact Function.update_comm (by simp) _ _ _
  --> y : ℝ;  hy : y ∈ Icc 0 1
  --> ⊢ |f (μ.insertNth 1 ![x, y]) - ∫ (t : V) in Cube, g (Function.update (Function.update t (μ.succAbove 1) y) (μ.succAbove 0) x)| ≤ 0
  simp [key, Cube, Measure.real, volume_pi_pi]

namespace An
variable {T : V} {f g : V → ℝ} {M N : ℝ}
lemma mono (a : An T f M) (h : M ≤ N) : An T f N := ⟨a.c, fun μ t ht => let ⟨F, x, y, z⟩ := a.an μ t ht; ⟨F, x, y, fun u hu => (z u hu).trans h⟩⟩
lemma const (c : ℝ) : An T (fun _ => c) |c| := ⟨continuous_const, fun _ _ _ => ⟨fun _ => c, by fun_prop, by simp, by simp⟩⟩
lemma add (a : An T f M) (b : An T g N) : An T (fun t => f t + g t) (M + N) := ⟨a.c.add b.c, fun μ t ht =>
  let ⟨F, x, y, z⟩ := a.an μ t ht; let ⟨G, x', y', z'⟩ := b.an μ t ht; ⟨F + G, x.add x', by simp [y, y'], fun u hu => norm_add_le_of_le (z u hu) (z' u hu)⟩⟩
lemma mul (a : An T f M) (b : An T g N) : An T (fun t => f t * g t) (M * N) := ⟨a.c.mul b.c, fun μ t ht =>
  let ⟨F, x, y, z⟩ := a.an μ t ht; let ⟨G, x', y', z'⟩ := b.an μ t ht; ⟨F * G, x.mul x', by simp [y, y'], fun u hu => norm_mul_le_of_le (z u hu) (z' u hu)⟩⟩
lemma neg (a : An T f M) : An T (fun t => -f t) M := by simpa using (const (-1)).mul a
lemma sub (a : An T f M) (b : An T g N) : An T (fun t => f t - g t) (M + N) := a.add b.neg
lemma div (c : ℝ) (a : An T f M) : An T (fun t => f t / c) (M * |c⁻¹|) := a.mul (const c⁻¹)
lemma pow (n : ℕ) (a : An T f M) : An T (fun t => f t ^ n) (M ^ n) := by
  induction n with
  --> ⊢ An T (fun t => f t ^ 0) (M ^ 0)
  | zero => simpa using const 1
  --> ih : An T (fun t => f t ^ n) (M ^ n)  ⊢ An T (fun t => f t ^ (n + 1)) (M ^ (n + 1))
  | succ n ih => exact ih.mul a
lemma sum {f : ℕ → V → ℝ} {M : ℕ → ℝ} (n : ℕ) (a : ∀ i, An T (f i) (M i)) : An T (fun t => ∑ i ∈ Finset.range n, f i t) (∑ i ∈ Finset.range n, M i) := by
  induction n with
  --> ⊢ An T (fun t => ∑ i ∈ Finset.range 0, f i t) (∑ i ∈ Finset.range 0, M i)
  | zero => simpa using const 0
  --> ih : An T (fun t => ∑ i ∈ Finset.range n, f i t) (∑ i ∈ Finset.range n, M i)
  --> ⊢ An T (fun t => ∑ i ∈ Finset.range (n + 1), f i t) (∑ i ∈ Finset.range (n + 1), M i)
  | succ n ih => simpa only [Finset.sum_range_succ] using ih.add (a n)
lemma face {S : V} (μ : Fin 3) (a : An S f M) (h : ∀ ν ≠ μ, S ν = T ν) (s0 : 0 ≤ S μ) : An T (fun t => f (Function.update t μ 1)) M := by
  refine ⟨a.c.comp (by fun_prop), fun ν t ht => ?_⟩
  --> ν : Fin 3;  t : V;  ht : Box t
  --> ⊢ An1 (T ν) (fun s => f (Function.update (Function.update t ν s) μ 1)) M
  by_cases e : ν = μ
  --> e : ν = μ
  · subst e
    --> h : ∀ (ν_1 : Fin 3), ν_1 ≠ ν → S ν_1 = T ν_1;  s0 : 0 ≤ S ν
    --> ⊢ An1 (T ν) (fun s => f (Function.update (Function.update t ν s) ν 1)) M
    obtain ⟨F, _, y, z⟩ := a.an ν t ht
    --> F : ℂ → ℂ;  left✝ : Differentiable ℂ F
    --> y : ∀ (x : ℝ), F ↑x = ↑((fun s => f (Function.update t ν s)) x)
    --> z : ∀ (z : ℂ), |z.im| ≤ S ν → ‖F (ell z)‖ ≤ M
    exact ⟨fun _ => F (1 : ℝ), by fun_prop, fun _ => by rw [y]; simp, fun _ _ => by simpa [ell] using z 0 (by simpa)⟩
  --> e : ¬ν = μ
  · simpa only [Function.update_comm e, h ν e] using a.an ν _ (ht.update μ (x := 1) (by simp))
end An

/-- Derivatives of a sum of products of Chebyshev polynomials. -/
def jet (n : Fin 3 → ℕ) (c : ℕ → ℕ → ℕ → ℝ) (d0 d1 d2 : ℕ) (t : V) : ℝ :=
  ∑ k ∈ Finset.range (n 2), (∑ j ∈ Finset.range (n 1), (∑ i ∈ Finset.range (n 0), c i j k * ch d0 i (t 0)) * ch d1 j (t 1)) * ch d2 k (t 2)
lemma an_jet (T : V) (n : Fin 3 → ℕ) (c : ℕ → ℕ → ℕ → ℝ) (d0 d1 d2 : ℕ) {M : ℝ} (B : Fin 3 → Fin 3 → ℕ → ℕ → ℝ)
    (hB : ∀ μ ν d k, B μ ν d k = if μ = ν then der (fun k => exp (k * T ν)) d k else der (fun _ => 1) d k)
    (h : ∀ μ, ∑ k ∈ Finset.range (n 2), (∑ j ∈ Finset.range (n 1), (∑ i ∈ Finset.range (n 0), |c i j k| * B μ 0 d0 i) * B μ 1 d1 j) * B μ 2 d2 k ≤ M) :
    An T (jet n c d0 d1 d2) M := by
  refine ⟨by unfold jet; fun_prop, fun μ t ht => ?_⟩
  --> μ : Fin 3;  t : V;  ht : Box t  ⊢ An1 (T μ) (fun s => jet n c d0 d1 d2 (Function.update t μ s)) M
  have (ν : Fin 3) (d k : ℕ) : An1 (T μ) (fun s => ch d k (Function.update t μ s ν)) (B μ ν d k) := by
    rw [hB]; split_ifs with e
    --> e : μ = ν
    --> ⊢ An1 (T μ) (fun s => ch d k (Function.update t μ s ν)) (der (fun k => rexp (↑k * T ν)) d k)
    · subst e; /-> ⊢ An1 (T μ) (fun s => ch d k (Function.update t μ s μ)) (der (fun k => rexp (↑k * T μ)) d k) -/ simpa using an_ch (T μ) d k
    --> e : ¬μ = ν  ⊢ An1 (T μ) (fun s => ch d k (Function.update t μ s ν)) (der (fun x => 1) d k)
    · exact ⟨fun _ => ch d k (t ν), by fun_prop, by simp [Ne.symm e], fun _ _ => by simpa using ch_le d k (ht ν)⟩
  choose F a b le using this
  --> F : Fin 3 → ℕ → ℕ → ℂ → ℂ;  a : ∀ (ν : Fin 3) (d k : ℕ), Differentiable ℂ (F ν d k)
  --> b : ∀ (ν : Fin 3) (d k : ℕ) (x : ℝ), F ν d k ↑x = ↑((fun s => ch d k (Function.update t μ s ν)) x)
  --> le : ∀ (ν : Fin 3) (d k : ℕ) (z : ℂ), |z.im| ≤ T μ → ‖F ν d k (ell z)‖ ≤ B μ ν d k
  refine ⟨fun z => ∑ k ∈ Finset.range (n 2), (∑ j ∈ Finset.range (n 1), (∑ i ∈ Finset.range (n 0), c i j k * F 0 d0 i z) * F 1 d1 j z) * F 2 d2 k z,
    by fun_prop, by simp [b, jet], fun z hz => le_trans ?_ (h μ)⟩
  --> z : ℂ;  hz : |z.im| ≤ T μ
  --> ⊢ ‖(fun z => ∑ k ∈ Finset.range (n 2), (∑ j ∈ Finset.range (n 1), (∑ i ∈ Finset.range (n 0), ↑(c i j k) * F 0 d0 i z) * F 1 d1 j z) * F 2 d2 k z) (ell z)‖ ≤ ∑ k ∈ Finset.range (n 2), (∑ j ∈ Finset.range (n 1), (∑ i ∈ Finset.range (n 0), |c i j k| * B μ 0 d0 i) * B μ 1 d1 j) * B μ 2 d2 k
  iterate 3 refine norm_sum_le_of_le _ fun _ _ => norm_mul_le_of_le ?_ (le _ _ _ z hz)
  --> x✝⁴ : x✝⁵ ∈ Finset.range (n 2);  x✝² : x✝³ ∈ Finset.range (n 1);  x✝ : x✝¹ ∈ Finset.range (n 0)
  --> ⊢ ‖↑(c x✝¹ x✝³ x✝⁵)‖ ≤ |c x✝¹ x✝³ x✝⁵|
  simp

structure Jets (J : ℕ → ℕ → ℕ → V → ℝ) : Prop where
  smooth : ContDiff ℝ 1 (J 0 0 0)
  d0 : ∀ i j k, HD 0 (J i j k) (J (i + 1) j k)
  d1 : ∀ i j k, HD 1 (J i j k) (J i (j + 1) k)
  d2 : ∀ i j k, HD 2 (J i j k) (J i j (k + 1))
lemma jets_jet (n : Fin 3 → ℕ) (c : ℕ → ℕ → ℕ → ℝ) : Jets (jet n c) := by
  refine ⟨by unfold jet; fun_prop, ?_, ?_, ?_⟩ <;> refine fun i j k => ⟨by unfold jet; fun_prop, by unfold jet; fun_prop, fun t s => ?_⟩ <;> simp [jet]
  --> i j k : ℕ;  t : Fin 3 → ℝ;  s : ℝ
  --> ⊢ HasDerivAt (fun s => ∑ x ∈ Finset.range (n 2), (∑ x_1 ∈ Finset.range (n 1), (∑ x_2 ∈ Finset.range (n 0), c x_2 x_1 x * ch i x_2 s) * ch j x_1 (t 1)) * ch k x (t 2)) (∑ x ∈ Finset.range (n 2), (∑ x_1 ∈ Finset.range (n 1), (∑ x_2 ∈ Finset.range (n 0), c x_2 x_1 x * ch (i + 1) x_2 s) * ch j x_1 (t 1)) * ch k x (t 2)) s
  · exact .fun_sum fun _ _ => .mul_const (.fun_sum fun _ _ => .mul_const (.fun_sum fun _ _ => (ch_deriv _ _ _).const_mul _) _) _
  --> i j k : ℕ;  t : Fin 3 → ℝ;  s : ℝ
  --> ⊢ HasDerivAt (fun s => ∑ x ∈ Finset.range (n 2), (∑ x_1 ∈ Finset.range (n 1), (∑ x_2 ∈ Finset.range (n 0), c x_2 x_1 x * ch i x_2 (t 0)) * ch j x_1 s) * ch k x (t 2)) (∑ x ∈ Finset.range (n 2), (∑ x_1 ∈ Finset.range (n 1), (∑ x_2 ∈ Finset.range (n 0), c x_2 x_1 x * ch i x_2 (t 0)) * ch (j + 1) x_1 s) * ch k x (t 2)) s
  · exact .fun_sum fun _ _ => .mul_const (.fun_sum fun _ _ => (ch_deriv _ _ _).const_mul _) _
  --> i j k : ℕ;  t : Fin 3 → ℝ;  s : ℝ
  --> ⊢ HasDerivAt (fun s => ∑ x ∈ Finset.range (n 2), (∑ x_1 ∈ Finset.range (n 1), (∑ x_2 ∈ Finset.range (n 0), c x_2 x_1 x * ch i x_2 (t 0)) * ch j x_1 (t 1)) * ch k x s) (∑ x ∈ Finset.range (n 2), (∑ x_1 ∈ Finset.range (n 1), (∑ x_2 ∈ Finset.range (n 0), c x_2 x_1 x * ch i x_2 (t 0)) * ch j x_1 (t 1)) * ch (k + 1) x s) s
  · exact .fun_sum fun _ _ => (ch_deriv _ _ _).const_mul _
end Y
end
/-! # Eighteen cubes cover the triangles -/
noncomputable section
namespace Y
open MeasureTheory Set Filter Topology Real Numerics

abbrev Idx := Equiv.Perm (Fin 3) × Fin 3
lemma three (p : Fin 3) : p = 0 ∨ p = 1 ∨ p = 2 := by omega
def np (μ p : Fin 3) : Fin 3 := ![![1, 0, 2], ![0, 2, 1], ![0, 1, 2]] μ p
def ns (μ p : Fin 3) : Equiv.Perm (Fin 3) := if μ = 2 then Equiv.swap 1 2 else if np μ p = p then Equiv.swap 0 1 else 1
def nb (μ : Fin 3) (i : Idx) : Idx := (i.1 * ns μ i.2, np μ i.2)
lemma nb_nb : ∀ μ i, nb μ (nb μ i) = i := by decide +kernel
def la (R : ℝ) (p : Fin 3) (r : V) : ℝ := l1a p * (log (r 0) - log R) + l2a p * (log (r 1) - log R)
def lb (R : ℝ) (p : Fin 3) (r : V) : ℝ := l1b p * (log (r 0) - log R) + l2b p * (log (r 1) - log R)
def coords (R : ℝ) (p : Fin 3) (r : V) : V := ![exp (la R p r), exp (lb R p r), 1 - (r 2 - r 1) * (r 0)⁻¹]
def scale (R : ℝ) (p : Fin 3) (r : V) : ℝ := exp (ka p * la R p r + kb p * lb R p r)
def side0 (R : ℝ) (p : Fin 3) (t : V) : ℝ := exp (log R + ![5, 0, 0] p * log (t 0) + ![2, 2, -3] p * log (t 1))
def side1 (R : ℝ) (p : Fin 3) (t : V) : ℝ := exp (log R + ![5, -3, -3] p * log (t 0) + ![0, 0, -3] p * log (t 1))
def chart (R : ℝ) (p : Fin 3) (t : V) : V := ![side0 R p t, side1 R p t, side1 R p t + (1 - t 2) * side0 R p t]
def Closed (R : ℝ) (p : Fin 3) (r : V) : Prop := r 0 ≤ r 1 ∧ r 1 ≤ r 2 ∧ ![r 1 ≤ R, r 0 ≤ R ∧ R ≤ r 1, R ≤ r 0] p
def Open (R : ℝ) (p : Fin 3) : Set V := {r | r 0 < r 1 ∧ r 1 < r 2 ∧ r 2 < r 0 + r 1 ∧ ![r 1 < R, r 0 < R ∧ R < r 1, R < r 0] p}
def loc (R : ℝ) (p : Fin 3) (X : V → ℝ) (r : V) : ℝ := scale R p r * X (coords R p r)
def sv (p : Fin 3) (t : V) (u ua ub uc : ℝ) : V :=
  ![l1a p * (t 0 * ua + ka p * u) + l1b p * (t 1 * ub + kb p * u) + (1 - t 2) * uc,
    ratio p (t 0) (t 1) * (l2a p * (t 0 * ua + ka p * u) + l2b p * (t 1 * ub + kb p * u)) + uc, -uc]
def sx (p : Fin 3) (X : V → ℝ) (t : V) : V := sv p t (X t) (grad X t 0) (grad X t 1) (grad X t 2)
def omega (p : Fin 3) (t : V) : ℝ := stretch p * density p (t 0) (t 1)
@[fun_prop] lemma continuous_omega (p : Fin 3) : Continuous (omega p) := by unfold omega density; /-> ⊢ Continuous fun t => stretch ↑p * ((t 0 ^ if ↑p = 0 then 1 else 0) * t 1) -/ fun_prop

variable {R : ℝ} {p : Fin 3} {r : V}
lemma Open.tri (h : r ∈ Open R p) : r ∈ Tri := by obtain ⟨a, b, c, _⟩ := h; /-> a : r 0 < r 1;  b : r 1 < r 2;  c : r 2 < r 0 + r 1;  right✝ : ![r 1 < R, r 0 < R ∧ R < r 1, R < r 0] p -/ refine ⟨?_, ?_, ?_⟩ <;> linarith
lemma Open.pos (h : r ∈ Open R p) : r ∈ Pos := Tri.pos (Open.tri h)
lemma Open.closed (h : r ∈ Open R p) : Closed R p r := by
  obtain ⟨a, b, _, c⟩ := h
  --> a : r 0 < r 1;  b : r 1 < r 2;  left✝ : r 2 < r 0 + r 1;  c : ![r 1 < R, r 0 < R ∧ R < r 1, R < r 0] p
  refine ⟨a.le, b.le, ?_⟩
  --> ⊢ ![r 1 ≤ R, r 0 ≤ R ∧ R ≤ r 1, R ≤ r 0] p
  rcases three p with rfl | rfl | rfl; /-> c : ![r 1 < R, r 0 < R ∧ R < r 1, R < r 0] 0  ⊢ ![r 1 ≤ R, r 0 ≤ R ∧ R ≤ r 1, R ≤ r 0] 0 -/ exacts [le_of_lt c, ⟨le_of_lt c.1, le_of_lt c.2⟩, le_of_lt c]
lemma isOpen_Open (R : ℝ) (p : Fin 3) : IsOpen (Open R p) := by
  rcases three p with rfl | rfl | rfl <;> simp only [Open, Matrix.cons_val] <;> (repeat' with_reducible apply IsOpen.and) <;> apply isOpen_lt <;> fun_prop
lemma isClosed_Closed (R : ℝ) (p : Fin 3) : IsClosed {r | Closed R p r} := by
  rcases three p with rfl | rfl | rfl <;> simp only [Closed, Matrix.cons_val] <;> (repeat' with_reducible apply IsClosed.and) <;> apply isClosed_le <;> fun_prop
lemma chart_coords (h : r ∈ Pos) : chart R p (coords R p r) = r := by
  have : side0 R p (coords R p r) = exp (log (r 0)) ∧ side1 R p (coords R p r) = exp (log (r 1)) := by
    constructor <;> rcases three p with rfl | rfl | rfl <;> simp [side0, side1, coords, la, lb, l1a, l1b, l2a, l2b] <;> ring
  rw [chart, this.1, this.2, exp_log (h 0), exp_log (h 1)]
  --> ⊢ ![r 0, r 1, r 1 + (1 - coords R p r 2) * r 0] = r
  apply ext3 <;> simp [coords, (h 0).ne']
lemma coords_chart {t : V} (a : 0 < t 0) (b : 0 < t 1) : coords R p (chart R p t) = t := by
  have : la R p (chart R p t) = log (t 0) ∧ lb R p (chart R p t) = log (t 1) := by
    constructor <;> rcases three p with rfl | rfl | rfl <;> simp [side0, side1, chart, la, lb, l1a, l1b, l2a, l2b] <;> ring
  rw [coords, this.1, this.2, exp_log a, exp_log b]
  --> ⊢ ![t 0, t 1, 1 - (chart R p t 2 - chart R p t 1) * (chart R p t 0)⁻¹] = t
  apply ext3 <;> simp [chart, side0]
lemma open_iff (R0 : 0 < R) (h : r ∈ Pos) : r ∈ Open R p ↔ coords R p r ∈ Cube := by
  have a := h 0; have b := h 1
  --> a : 0 < r 0;  b : 0 < r 1
  have : (la R p r < 0 ∧ lb R p r < 0) ↔ r 0 < r 1 ∧ ![r 1 < R, r 0 < R ∧ R < r 1, R < r 0] p := by
    rw [← log_lt_log_iff a b, ← log_lt_log_iff b R0, ← log_lt_log_iff a R0, ← log_lt_log_iff R0 a, ← log_lt_log_iff R0 b]
    --> ⊢ la R p r < 0 ∧ lb R p r < 0 ↔ log (r 0) < log (r 1) ∧ ![log (r 1) < log R, log (r 0) < log R ∧ log R < log (r 1), log R < log (r 0)] p
    rcases three p with rfl | rfl | rfl <;> simp only [la, lb, Matrix.cons_val] <;> norm_num [l1a, l1b, l2a, l2b] <;> grind
  have c : (r 2 - r 1) * (r 0)⁻¹ < 1 ↔ r 2 < r 0 + r 1 := by rw [mul_inv_lt_iff₀ a]; /-> ⊢ r 2 - r 1 < 1 * r 0 ↔ r 2 < r 0 + r 1 -/ constructor <;> intro <;> linarith
  simp [mem_Cube, coords, exp_pos, Open, a, c]; /-> ⊢ r 0 < r 1 ∧ r 1 < r 2 ∧ r 2 < r 0 + r 1 ∧ ![r 1 < R, r 0 < R ∧ R < r 1, R < r 0] p ↔ la R p r < 0 ∧ lb R p r < 0 ∧ r 2 < r 0 + r 1 ∧ r 1 < r 2 -/ tauto
lemma image_Open (R0 : 0 < R) : coords R p '' Open R p = Cube := by
  refine subset_antisymm (image_subset_iff.2 fun r h => (open_iff R0 (Open.pos h)).1 h) fun t ht => ?_
  --> t : V;  ht : t ∈ Cube  ⊢ t ∈ coords R p '' Open R p
  obtain ⟨⟨a, _⟩, ⟨b, _⟩, _, c⟩ := mem_Cube.1 ht
  --> a : 0 < t 0;  right✝¹ : t 0 < 1;  b : 0 < t 1;  right✝ : t 1 < 1;  left✝ : 0 < t 2;  c : t 2 < 1
  refine ⟨chart R p t, (open_iff R0 (all3.2 ⟨exp_pos _, exp_pos _, add_pos (exp_pos _) (mul_pos (sub_pos.2 c) (exp_pos _))⟩)).2 ?_, coords_chart a b⟩
  --> ⊢ coords R p (chart R p t) ∈ Cube
  rwa [coords_chart a b]
lemma smooth_coords (h : r ∈ Pos) : ContDiffAt ℝ 1 (coords R p) r ∧ ContDiffAt ℝ 1 (scale R p) r := by
  have := h 0; have := h 1
  --> this✝ : 0 < r 0;  this : 0 < r 1
  refine ⟨contDiffAt_pi.2 (all3.2 ⟨?_, ?_, ?_⟩), ?_⟩
  --> ⊢ ContDiffAt ℝ 1 (fun x => coords R p x 0) r
  iterate 3 simp only [coords, la, lb, Matrix.cons_val]; fun_prop (disch := positivity)
  --> ⊢ ContDiffAt ℝ 1 (scale R p) r
  unfold scale la lb; /-> ⊢ ContDiffAt ℝ 1 (fun r => rexp (ka ↑p * (l1a ↑p * (log (r 0) - log R) + l2a ↑p * (log (r 1) - log R)) + kb ↑p * (l1b ↑p * (log (r 0) - log R) + l2b ↑p * (log (r 1) - log R)))) r -/ fun_prop (disch := positivity)
def jacobi (R : ℝ) (p : Fin 3) (r : V) : Matrix (Fin 3) (Fin 3) ℝ :=
  !![coords R p r 0 * l1a p / r 0, coords R p r 0 * l2a p / r 1, 0; coords R p r 1 * l1b p / r 0, coords R p r 1 * l2b p / r 1, 0;
    (1 - coords R p r 2) / r 0, 1 / r 0, -1 / r 0]
lemma deriv_coords (h : r ∈ Pos) : HasFDerivAt (coords R p) (matL (jacobi R p r)) r ∧
    ∃ L : V →L[ℝ] ℝ, HasFDerivAt (scale R p) L r ∧ ∀ v, L v = scale R p r * ((ka p * l1a p + kb p * l1b p) * v 0 / r 0 + (ka p * l2a p + kb p * l2b p) * v 1 / r 1) := by
  have x (i : Fin 3) := hasFDerivAt_apply (𝕜 := ℝ) i r
  --> x : ∀ (i : Fin 3), HasFDerivAt (fun f => f i) (ContinuousLinearMap.proj i) r
  have l (a b : ℝ) := ((((x 0).log (h 0).ne').sub_const (log R)).const_mul a).fun_add ((((x 1).log (h 1).ne').sub_const (log R)).const_mul b)
  --> l : ∀ (a b : ℝ), HasFDerivAt (fun i => a * (log (i 0) - log R) + b * (log (i 1) - log R)) (a • (r 0)⁻¹ • ContinuousLinearMap.proj 0 + b • (r 1)⁻¹ • ContinuousLinearMap.proj 1) r
  have i : HasFDerivAt (fun r : V => (r 0)⁻¹) _ r := (hasDerivAt_inv (h 0).ne').comp_hasFDerivAt r (x 0)
  --> i : HasFDerivAt (fun r => (r 0)⁻¹) (-(r 0 ^ 2)⁻¹ • ContinuousLinearMap.proj 0) r
  refine ⟨hasFDerivAt_pi'.2 (all3.2 ⟨(l _ _).exp.congr_fderiv ?_, (l _ _).exp.congr_fderiv ?_, ((((x 2).fun_sub (x 1)).fun_mul i).const_sub 1).congr_fderiv ?_⟩),
    _, (((l _ _).const_mul _).fun_add ((l _ _).const_mul _)).exp, fun v => by simp [scale, la, lb]; /-> v : V  ⊢ (long) -/ ring⟩
  --> ⊢ rexp (l1a ↑p * (log (r 0) - log R) + l2a ↑p * (log (r 1) - log R)) • (l1a ↑p • (r 0)⁻¹ • ContinuousLinearMap.proj 0 + l2a ↑p • (r 1)⁻¹ • ContinuousLinearMap.proj 1) = ContinuousLinearMap.proj 0 ∘SL matL (jacobi R p r)
  all_goals ext v; simp [matL_apply, jacobi, coords, la, lb]; ring
lemma grad_loc {X : V → ℝ} (hX : ContDiff ℝ 1 X) (h : r ∈ Pos) : grad (loc R p X) r = (scale R p r / r 0) • sx p X (coords R p r) := by
  obtain ⟨a, L, b, c⟩ := deriv_coords (R := R) (p := p) h
  --> a : HasFDerivAt (coords R p) (matL (jacobi R p r)) r;  L : V →L[ℝ] ℝ;  b : HasFDerivAt (scale R p) L r
  --> c : ∀ (v : V), L v = scale R p r * ((ka ↑p * l1a ↑p + kb ↑p * l1b ↑p) * v 0 / r 0 + (ka ↑p * l2a ↑p + kb ↑p * l2b ↑p) * v 1 / r 1)
  have d : HasFDerivAt (loc R p X) _ r := b.mul ((hX.differentiable one_ne_zero _).hasFDerivAt.comp r a)
  --> d : HasFDerivAt (loc R p X) (scale R p r • fderiv ℝ X (coords R p r) ∘SL matL (jacobi R p r) + X (coords R p r) • L) r
  have x : ratio p (coords R p r 0) (coords R p r 1) = exp (log (r 0) - log (r 1)) := by
    simp only [ratio, coords, Matrix.cons_val, ← exp_nat_mul, ← exp_add]; congr 1
    --> ⊢ ↑(if ↑p = 0 then 0 else 3) * la R p r + ↑(if ↑p = 2 then 0 else 2) * lb R p r = log (r 0) - log (r 1)
    rcases three p with rfl | rfl | rfl <;> simp [la, lb, l1a, l1b, l2a, l2b] <;> ring
  rw [exp_sub, exp_log (h 0), exp_log (h 1)] at x
  --> x : ratio (↑p) (coords R p r 0) (coords R p r 1) = r 0 / r 1
  have := h 0; have := h 1
  --> this✝ : 0 < r 0;  this : 0 < r 1
  apply ext3 <;> rw [grad, d.fderiv] <;> simp [c, fderiv_grad, matL_apply, jacobi, sx, sv, x] <;> field_simp <;> ring
lemma coords_facts (R0 : 0 < R) (h : r ∈ Pos) : ratio p (coords R p r 0) (coords R p r 1) = r 0 / r 1 ∧
    R ^ 4 * density p (coords R p r 0) (coords R p r 1) * coords R p r 0 * coords R p r 1 = r 0 * r 1 ^ 3 * scale R p r ^ 2 ∧
    (p ≠ 2 → shortest R p (coords R p r 0) (coords R p r 1) = r 0) ∧ (p = 0 → R * coords R p r 0 ^ 5 = r 1) := by
  obtain ⟨L, rfl⟩ : ∃ L, exp L = R := ⟨_, exp_log R0⟩
  --> ⊢ ratio (↑p) (coords (rexp L) p r 0) (coords (rexp L) p r 1) = r 0 / r 1 ∧ rexp L ^ 4 * density (↑p) (coords (rexp L) p r 0) (coords (rexp L) p r 1) * coords (rexp L) p r 0 * coords (rexp L) p r 1 = r 0 * r 1 ^ 3 * scale (rexp L) p r ^ 2 ∧ (p ≠ 2 → shortest (rexp L) (↑p) (coords (rexp L) p r 0) (coords (rexp L) p r 1) = r 0) ∧ (p = 0 → rexp L * coords (rexp L) p r 0 ^ 5 = r 1)
  obtain ⟨x, hx⟩ : ∃ x, r 0 = exp x := ⟨_, (exp_log (h 0)).symm⟩
  obtain ⟨y, hy⟩ : ∃ y, r 1 = exp y := ⟨_, (exp_log (h 1)).symm⟩
  simp only [ratio, density, shortest, scale, coords, la, lb, hx, hy, log_exp, Matrix.cons_val, ← exp_nat_mul, ← exp_add, ← exp_sub, exp_eq_exp]
  refine ⟨?_, ?_, ?_, ?_⟩ <;> rcases three p with rfl | rfl | rfl <;> simp [l1a, l1b, l2a, l2b, ka, kb] <;> ring

lemma one_cube (R0 : 0 < R) {F G : V → ℝ} (c : Continuous G) (h : ∀ r ∈ Open R p, F r = r 1 ^ 2 * scale R p r ^ 2 / r 0 * G (coords R p r)) :
    IntegrableOn F (Open R p) ∧ ∫ r in Open R p, F r = R ^ 4 * ∫ t in Cube, omega p t * G t := by
  have m := (isOpen_Open R p).measurableSet
  --> m : MeasurableSet (Open R p)
  have d (r : V) (hr : r ∈ Open R p) := (deriv_coords (R := R) (p := p) (Open.pos hr)).1.hasFDerivWithinAt (s := Open R p)
  --> d : ∀ r ∈ Open R p, HasFDerivWithinAt (coords R p) (matL (jacobi R p r)) (Open R p) r
  have inj : InjOn (coords R p) (Open R p) := LeftInvOn.injOn (f₁' := chart R p) fun r hr => chart_coords (Open.pos hr)
  have e : EqOn F (fun r => |(matL (jacobi R p r)).det| • (R ^ 4 * (omega p (coords R p r) * G (coords R p r)))) (Open R p) := fun r hr => by
    --> r : V;  hr : r ∈ Open R p
    --> ⊢ F r = (fun r => |(matL (jacobi R p r)).det| • (R ^ 4 * (omega p (coords R p r) * G (coords R p r)))) r
    obtain ⟨r0, r1, _⟩ := all3.1 (Open.pos hr)
    --> r0 : 0 < r 0;  r1 : 0 < r 1;  right✝ : 0 < r 2
    have a : 0 < coords R p r 0 := exp_pos _
    have b : 0 < coords R p r 1 := exp_pos _
    have s : 0 < stretch p := by unfold stretch; /-> ⊢ 0 < if ↑p = 0 then 10 else if ↑p = 1 then 6 else 9 -/ split_ifs <;> norm_num
    have : |(matL (jacobi R p r)).det| = coords R p r 0 * coords R p r 1 / (stretch p * r 0 ^ 2 * r 1) := by
      rw [← sq_eq_sq₀ (abs_nonneg _) (by positivity), sq_abs, matL_det, Matrix.det_fin_three]
      --> ⊢ (jacobi R p r 0 0 * jacobi R p r 1 1 * jacobi R p r 2 2 - jacobi R p r 0 0 * jacobi R p r 1 2 * jacobi R p r 2 1 - jacobi R p r 0 1 * jacobi R p r 1 0 * jacobi R p r 2 2 + jacobi R p r 0 1 * jacobi R p r 1 2 * jacobi R p r 2 0 + jacobi R p r 0 2 * jacobi R p r 1 0 * jacobi R p r 2 1 - jacobi R p r 0 2 * jacobi R p r 1 1 * jacobi R p r 2 0) ^ 2 = (coords R p r 0 * coords R p r 1 / (stretch ↑p * r 0 ^ 2 * r 1)) ^ 2
      rcases three p with rfl | rfl | rfl <;> simp [jacobi, l1a, l1b, l2a, l2b, stretch] <;> ring
    simp only [h r hr, this, smul_eq_mul, omega]; field_simp
    --> ⊢ r 1 ^ 3 * scale R p r ^ 2 * r 0 * G (coords R p r) = G (coords R p r) * coords R p r 0 * coords R p r 1 * R ^ 4 * density (↑p) (coords R p r 0) (coords R p r 1)
    linear_combination -G (coords R p r) * (coords_facts (p := p) R0 (Open.pos hr)).2.1
  rw [integrableOn_congr_fun e m, setIntegral_congr_fun m e, ← integrableOn_image_iff_integrableOn_abs_det_fderiv_smul volume m d inj (fun t => R ^ 4 * (omega p t * G t)),
    ← integral_image_eq_integral_abs_det_fderiv_smul volume m d inj (fun t => R ^ 4 * (omega p t * G t)), image_Open R0]
  --> ⊢ IntegrableOn (fun t => R ^ 4 * (omega p t * G t)) Cube volume ∧ ∫ (x : V) in Cube, R ^ 4 * (omega p x * G x) = …
  exact ⟨cube_int (by fun_prop), integral_const_mul _ _⟩

lemma perms : ∀ σ : Equiv.Perm (Fin 3), (σ 0 = 0 ∧ σ 1 = 1 ∧ σ 2 = 2) ∨ (σ 0 = 0 ∧ σ 1 = 2 ∧ σ 2 = 1) ∨ (σ 0 = 1 ∧ σ 1 = 0 ∧ σ 2 = 2) ∨
    (σ 0 = 1 ∧ σ 1 = 2 ∧ σ 2 = 0) ∨ (σ 0 = 2 ∧ σ 1 = 0 ∧ σ 2 = 1) ∨ (σ 0 = 2 ∧ σ 1 = 1 ∧ σ 2 = 0) := by decide +kernel
lemma tri_perm (σ : Equiv.Perm (Fin 3)) (r : V) : r ∘ σ ∈ Tri ↔ r ∈ Tri := by
  rcases perms σ with h | h | h | h | h | h <;> simp only [Tri, mem_setOf_eq, Function.comp, h] <;> grind
lemma exists_closed (R : ℝ) (r : V) : ∃ i : Idx, Closed R i.2 (r ∘ i.1) := by
  have m := Tuple.monotone_sort r
  --> m : Monotone (r ∘ ⇑(Tuple.sort r))
  have a := m (show 0 ≤ 1 by decide); have b := m (show 1 ≤ 2 by decide)
  --> a : (r ∘ ⇑(Tuple.sort r)) 0 ≤ (r ∘ ⇑(Tuple.sort r)) 1
  --> b : (r ∘ ⇑(Tuple.sort r)) 1 ≤ (r ∘ ⇑(Tuple.sort r)) 2
  rcases le_total ((r ∘ Tuple.sort r) 1) R with h | h
  --> h : (r ∘ ⇑(Tuple.sort r)) 1 ≤ R
  · exact ⟨(Tuple.sort r, 0), a, b, h⟩
  --> h : R ≤ (r ∘ ⇑(Tuple.sort r)) 1
  rcases le_total ((r ∘ Tuple.sort r) 0) R with k | k
  --> k : (r ∘ ⇑(Tuple.sort r)) 0 ≤ R
  exacts [⟨(Tuple.sort r, 1), a, b, k, h⟩, ⟨(Tuple.sort r, 2), a, b, k⟩]
lemma Closed.mono (h : Closed R p r) : Monotone r := Fin.monotone_iff_le_succ.2 (Fin.forall_fin_two.2 ⟨h.1, h.2.1⟩)

theorem decompose (R0 : 0 < R) {F : V → ℝ} (G : Idx → V → ℝ) (c : ∀ i, Continuous (G i))
    (h : ∀ (i : Idx) (r : V), r ∘ i.1 ∈ Open R i.2 → F r = (r ∘ i.1) 1 ^ 2 * scale R i.2 (r ∘ i.1) ^ 2 / (r ∘ i.1) 0 * G i (coords R i.2 (r ∘ i.1))) :
    IntegrableOn F Tri ∧ ∫ r in Tri, F r = R ^ 4 * ∑ i : Idx, ∫ t in Cube, omega i.2 t * G i t := by
  let S (i : Idx) : Set V := (fun r => r ∘ i.1) ⁻¹' Open R i.2
  have each (i : Idx) : IntegrableOn F (S i) ∧ ∫ r in S i, F r = R ^ 4 * ∫ t in Cube, omega i.2 t * G i t := by
    have m := volume_preserving_arrowCongr' i.1.symm (.refl ℝ) (.id _)
    --> m : MeasurePreserving (⇑(MeasurableEquiv.arrowCongr' (Equiv.symm i.1) (MeasurableEquiv.refl ℝ))) volume volume
    have me := (MeasurableEquiv.arrowCongr' i.1.symm (.refl ℝ)).measurableEmbedding
    --> me : MeasurableEmbedding ⇑(MeasurableEquiv.arrowCongr' (Equiv.symm i.1) (MeasurableEquiv.refl ℝ))
    have e : ⇑(MeasurableEquiv.arrowCongr' i.1.symm (.refl ℝ)) = fun r : V => r ∘ i.1 := rfl
    rw [e] at m me
    --> m : MeasurePreserving (fun r => r ∘ ⇑i.1) volume volume;  me : MeasurableEmbedding fun r => r ∘ ⇑i.1
    have := one_cube (p := i.2) R0 (F := fun r => F (r ∘ i.1.symm)) (c i) fun r hr => by
      --> r : V;  hr : r ∈ Open R i.2
      --> ⊢ F (r ∘ ⇑(Equiv.symm i.1)) = r 1 ^ 2 * scale R i.2 r ^ 2 / r 0 * G i (coords R i.2 r)
      simpa [Function.comp_assoc, hr] using h i (r ∘ i.1.symm)
    --> this : IntegrableOn (fun r => F (r ∘ ⇑(Equiv.symm i.1))) (Open R i.2) volume ∧ ∫ (r : V) in Open R i.2, F (r ∘ ⇑(Equiv.symm i.1)) = R ^ 4 * ∫ (t : V) in Cube, omega i.2 t * G i t
    rw [← m.integrableOn_comp_preimage me, ← m.setIntegral_preimage_emb me] at this
    --> this : IntegrableOn (… ∘ fun r => r ∘ ⇑i.1) ((fun r => r ∘ ⇑i.1) ⁻¹' Open R i.2) volume ∧ ∫ (x : Fin 3 → ℝ) in (fun r => r ∘ ⇑i.1) ⁻¹' Open R i.2, F ((x ∘ ⇑i.1) ∘ ⇑(Equiv.symm i.1)) ∂volume = …
    simpa [Function.comp_def, S] using this
  have cover : Tri =ᵐ[volume] ⋃ i, S i := by
    have ne (i j : Fin 3) : ∀ᵐ r : V, i ≠ j → r i ≠ r j := by
      by_cases e : i = j; /-> e : i = j -/ · simp [e]
      --> e : ¬i = j
      have := Measure.addHaar_submodule volume (LinearMap.ker ((LinearMap.proj i : V →ₗ[ℝ] ℝ) - LinearMap.proj j)) fun h => by
        --> h : (LinearMap.proj i - LinearMap.proj j).ker = ⊤  ⊢ False
        simpa [Ne.symm e] using Submodule.eq_top_iff'.1 h (Pi.single i 1)
      --> this : volume ↑(LinearMap.proj i - LinearMap.proj j).ker = 0
      filter_upwards [measure_eq_zero_iff_ae_notMem.1 this] with r hr _
      --> r : V;  hr : r ∉ ↑(LinearMap.proj i - LinearMap.proj j).ker;  a✝ : i ≠ j
      simpa [sub_eq_zero] using hr
    filter_upwards [ae_all_iff.2 fun i => ae_all_iff.2 (ne i), ae_all_iff.2 fun i : Fin 3 => Measure.ae_eval_ne (fun _ => (volume : Measure ℝ)) i R] with r a b
    --> r : V;  a : ∀ (i i_1 : Fin 3), i ≠ i_1 → r i ≠ r i_1;  b : ∀ (i : Fin 3), r i ≠ R
    --> ⊢ Tri r = (⋃ (i : Idx), S i) r
    refine propext ⟨fun hr => ?_, fun hr => let ⟨i, hi⟩ := mem_iUnion.1 (show r ∈ ⋃ i, S i from hr); (tri_perm i.1 r).1 (Open.tri hi)⟩
    --> hr : Tri r  ⊢ (⋃ (i : Idx), S i) r
    obtain ⟨⟨σ, p⟩, x, y, z⟩ := exists_closed R r
    --> σ : Equiv.Perm (Fin 3);  p : Fin 3;  x : (r ∘ ⇑(σ, p).1) 0 ≤ (r ∘ ⇑(σ, p).1) 1
    --> y : (r ∘ ⇑(σ, p).1) 1 ≤ (r ∘ ⇑(σ, p).1) 2
    --> z : ![(r ∘ ⇑(σ, p).1) 1 ≤ R, (r ∘ ⇑(σ, p).1) 0 ≤ R ∧ R ≤ (r ∘ ⇑(σ, p).1) 1, R ≤ (r ∘ ⇑(σ, p).1) 0] (σ, p).2
    change r ∈ ⋃ i, S i
    refine mem_iUnion.2 ⟨(σ, p), x.lt_of_ne (a _ _ (by simp)), y.lt_of_ne (a _ _ (by simp)), ((tri_perm σ r).2 hr).2.2, ?_⟩
    --> ⊢ ![(fun r => r ∘ ⇑(σ, p).1) r 1 < R, (fun r => r ∘ ⇑(σ, p).1) r 0 < R ∧ R < (fun r => r ∘ ⇑(σ, p).1) r 1, R < (fun r => r ∘ ⇑(σ, p).1) r 0] (σ, p).2
    rcases three p with rfl | rfl | rfl
    --> x : (r ∘ ⇑(σ, 0).1) 0 ≤ (r ∘ ⇑(σ, 0).1) 1;  y : (r ∘ ⇑(σ, 0).1) 1 ≤ (r ∘ ⇑(σ, 0).1) 2
    --> z : ![(r ∘ ⇑(σ, 0).1) 1 ≤ R, (r ∘ ⇑(σ, 0).1) 0 ≤ R ∧ R ≤ (r ∘ ⇑(σ, 0).1) 1, R ≤ (r ∘ ⇑(σ, 0).1) 0] (σ, 0).2
    --> ⊢ ![(fun r => r ∘ ⇑(σ, 0).1) r 1 < R, (fun r => r ∘ ⇑(σ, 0).1) r 0 < R ∧ R < (fun r => r ∘ ⇑(σ, 0).1) r 1, R < (fun r => r ∘ ⇑(σ, 0).1) r 0] (σ, 0).2
    exacts [lt_of_le_of_ne z (b _), ⟨lt_of_le_of_ne z.1 (b _), lt_of_le_of_ne' z.2 (b _)⟩, lt_of_le_of_ne' z (b _)]
  refine ⟨(integrableOn_finite_iUnion.2 fun i => (each i).1).congr_set_ae cover, ?_⟩
  --> ⊢ ∫ (r : V) in Tri, F r = R ^ 4 * ∑ i, ∫ (t : V) in Cube, omega i.2 t * G i t
  rw [setIntegral_congr_set cover, integral_iUnion_fintype (s := S) (fun i => ((isOpen_Open R i.2).preimage (by fun_prop)).measurableSet) ?_ fun i => (each i).1, Finset.mul_sum]
  --> ⊢ ∑ i, ∫ (x : V) in S i, F x ∂volume = ∑ i, R ^ 4 * ∫ (t : V) in Cube, omega i.2 t * G i t
  · exact Finset.sum_congr rfl fun i _ => (each i).2
  --> ⊢ Pairwise (Function.onFun Disjoint S)
  rintro ⟨σ, p⟩ ⟨τ, q⟩ ne
  --> σ : Equiv.Perm (Fin 3);  p : Fin 3;  τ : Equiv.Perm (Fin 3);  q : Fin 3;  ne : (σ, p) ≠ (τ, q)
  --> ⊢ Function.onFun Disjoint S (σ, p) (τ, q)
  refine disjoint_left.2 fun r (a : r ∘ σ ∈ Open R p) (b : r ∘ τ ∈ Open R q) => ne ?_
  --> r : V;  a : r ∘ ⇑σ ∈ Open R p;  b : r ∘ ⇑τ ∈ Open R q  ⊢ (σ, p) = (τ, q)
  have sm : StrictMono (r ∘ σ) := Fin.strictMono_iff_lt_succ.2 (Fin.forall_fin_two.2 ⟨a.1, a.2.1⟩)
  obtain rfl : σ = τ := Equiv.ext fun k => (σ.injective_comp r).1 sm.injective (congrFun (Tuple.unique_monotone (Open.closed a).mono (Open.closed b).mono) k)
  --> ⊢ (σ, p) = (σ, q)
  obtain ⟨x, _, _, a⟩ := a; have b := b.2.2.2
  --> x : (r ∘ ⇑σ) 0 < (r ∘ ⇑σ) 1;  left✝¹ : (r ∘ ⇑σ) 1 < (r ∘ ⇑σ) 2
  --> left✝ : (r ∘ ⇑σ) 2 < (r ∘ ⇑σ) 0 + (r ∘ ⇑σ) 1
  --> a : ![(r ∘ ⇑σ) 1 < R, (r ∘ ⇑σ) 0 < R ∧ R < (r ∘ ⇑σ) 1, R < (r ∘ ⇑σ) 0] p
  --> b : ![(r ∘ ⇑σ) 1 < R, (r ∘ ⇑σ) 0 < R ∧ R < (r ∘ ⇑σ) 1, R < (r ∘ ⇑σ) 0] q
  rcases three p with rfl | rfl | rfl <;> rcases three q with rfl | rfl | rfl <;> simp only [Matrix.cons_val] at a b <;> first | rfl | (exfalso; casesm* _ ∧ _ <;> linarith) | (exfalso; linarith)

open Classical in
def phi (R : ℝ) (U : Idx → V → ℝ) (r : V) : ℝ := loc R (exists_closed R r).choose.2 (U (exists_closed R r).choose) (r ∘ (exists_closed R r).choose.1)
def Glued (U : Idx → V → ℝ) : Prop := ∀ μ i t, t μ = 1 → U (nb μ i) t = U i t
lemma face_coords (μ : Fin 3) (hr : r ∈ Pos) (h : coords R p r μ = 1) :
    r ∘ ns μ p = r ∧ coords R (np μ p) r = coords R p r ∧ scale R (np μ p) r = scale R p r := by
  have sw (i j : Fin 3) (h : r i = r j) : r ∘ Equiv.swap i j = r := funext (Equiv.apply_swap_eq_self h)
  have lg (h : log (r 0) = log (r 1)) := sw 0 1 (log_injOn_pos (hr 0) (hr 1) h)
  --> lg : log (r 0) = log (r 1) → r ∘ ⇑(Equiv.swap 0 1) = r
  rcases three μ with rfl | rfl | rfl <;> simp [coords, (hr 0).ne'] at h
  rotate_right
  --> h : r 2 - r 1 = 0
  --> ⊢ r ∘ ⇑(ns 2 p) = r ∧ coords R (np 2 p) r = coords R p r ∧ scale R (np 2 p) r = scale R p r
  · have : np 2 p = p := by revert p; /-> ⊢ ∀ {p : Fin 3}, np 2 p = p -/ decide
    rw [this]; /-> ⊢ r ∘ ⇑(ns 2 p) = r ∧ coords R p r = coords R p r ∧ scale R p r = scale R p r -/ exact ⟨sw 1 2 (by linarith), rfl, rfl⟩
  --> h : la R p r = 0
  --> ⊢ r ∘ ⇑(ns 0 p) = r ∧ coords R (np 0 p) r = coords R p r ∧ scale R (np 0 p) r = scale R p r
  all_goals rcases three p with rfl | rfl | rfl <;> simp [la, lb, l1a, l1b, l2a, l2b] at h <;>
    first | exact ⟨lg (by linarith), rfl, rfl⟩ | simp [ns, np, coords, scale, la, lb, l1a, l1b, l2a, l2b, ka, kb, h]
lemma phi_eq {U : Idx → V → ℝ} (g : Glued U) (hr : r ∈ Pos) {i : Idx} (h : Closed R i.2 (r ∘ i.1)) : phi R U r = loc R i.2 (U i) (r ∘ i.1) := by
  let v (i : Idx) := loc R i.2 (U i) (r ∘ i.1)
  have step (μ : Fin 3) (i : Idx) (h : coords R i.2 (r ∘ i.1) μ = 1) : v (nb μ i) = v i := by
    obtain ⟨a, b, c⟩ := face_coords (r := r ∘ i.1) μ (fun k => hr _) h
    --> a : (r ∘ ⇑i.1) ∘ ⇑(ns μ i.2) = r ∘ ⇑i.1;  b : coords R (np μ i.2) (r ∘ ⇑i.1) = coords R i.2 (r ∘ ⇑i.1)
    --> c : scale R (np μ i.2) (r ∘ ⇑i.1) = scale R i.2 (r ∘ ⇑i.1)
    change scale R (np μ i.2) ((r ∘ i.1) ∘ ns μ i.2) * U (nb μ i) (coords R (np μ i.2) ((r ∘ i.1) ∘ ns μ i.2)) = _
    --> ⊢ scale R (np μ i.2) ((r ∘ ⇑i.1) ∘ ⇑(ns μ i.2)) * U (nb μ i) (coords R (np μ i.2) ((r ∘ ⇑i.1) ∘ ⇑(ns μ i.2))) = v i
    rw [a, b, c, g μ i _ h]; /-> ⊢ scale R i.2 (r ∘ ⇑i.1) * U i (coords R i.2 (r ∘ ⇑i.1)) = v i -/ rfl
  have v01 (σ : Equiv.Perm (Fin 3)) (h : r (σ 1) = R) : v (σ, 1) = v (σ, 0) := step 0 (σ, 0) (by simp [coords, la, l1a, h])
  have v12 (σ : Equiv.Perm (Fin 3)) (h : r (σ 0) = R) : v (σ, 2) = v (σ, 1) := step 1 (σ, 1) (by simp [coords, lb, l2b, h])
  let u (σ : Equiv.Perm (Fin 3)) := if r (σ 1) ≤ R then v (σ, 0) else if r (σ 0) ≤ R then v (σ, 1) else v (σ, 2)
  have vu (i : Idx) (h : Closed R i.2 (r ∘ i.1)) : v i = u i.1 := by
    obtain ⟨σ, p⟩ := i
    --> σ : Equiv.Perm (Fin 3);  p : Fin 3;  h : Closed R (σ, p).2 (r ∘ ⇑(σ, p).1)  ⊢ v (σ, p) = u (σ, p).1
    have := v01 σ; have := v12 σ
    --> this✝ : r (σ 1) = R → v (σ, 1) = v (σ, 0);  this : r (σ 0) = R → v (σ, 2) = v (σ, 1)
    simp only [u]; clear v01 v12 step u; clear_value v
    --> ⊢ v (σ, p) = if r (σ 1) ≤ R then v (σ, 0) else if r (σ 0) ≤ R then v (σ, 1) else v (σ, 2)
    rcases three p with rfl | rfl | rfl <;> simp only [Closed, Matrix.cons_val, Function.comp] at h <;> grind only
  have u01 (σ : Equiv.Perm (Fin 3)) (h : r (σ 0) = r (σ 1)) : u (σ * Equiv.swap 0 1) = u σ := by
    simp only [u, Equiv.Perm.mul_apply, Equiv.swap_apply_left, Equiv.swap_apply_right, h]
    --> ⊢ (if r (σ 1) ≤ R then v (σ * Equiv.swap 0 1, 0) else if r (σ 1) ≤ R then v (σ * Equiv.swap 0 1, 1) else v (σ * Equiv.swap 0 1, 2)) = if r (σ 1) ≤ R then v (σ, 0) else if r (σ 1) ≤ R then v (σ, 1) else v (σ, 2)
    split_ifs
    --> h✝ : r (σ 1) ≤ R  ⊢ v (σ * Equiv.swap 0 1, 0) = v (σ, 0)
    exacts [step 1 (σ, 0) (by simp [coords, lb, l1b, l2b, h]; ring), step 0 (σ, 2) (by simp [coords, la, l1a, l2a, h]; /-> h✝ : ¬r (σ 1) ≤ R  ⊢ 3⁻¹ * (log (r (σ 1)) - log R) + -1 / 3 * (log (r (σ 1)) - log R) = 0 -/ ring)]
  have u12 (σ : Equiv.Perm (Fin 3)) (h : r (σ 1) = r (σ 2)) : u (σ * Equiv.swap 1 2) = u σ := by
    have (p : Fin 3) := step 2 (σ, p) (by simp [coords, h])
    --> this : ∀ (p : Fin 3), v (nb 2 (σ, p)) = v (σ, p)
    simp only [u, Equiv.Perm.mul_apply, Equiv.swap_apply_left, show Equiv.swap (1 : Fin 3) 2 0 = 0 by decide, h]
    --> ⊢ (if r (σ 2) ≤ R then v (σ * Equiv.swap 1 2, 0) else if r (σ 0) ≤ R then v (σ * Equiv.swap 1 2, 1) else v (σ * Equiv.swap 1 2, 2)) = if r (σ 2) ≤ R then v (σ, 0) else if r (σ 0) ≤ R then v (σ, 1) else v (σ, 2)
    split_ifs; /-> h✝ : r (σ 2) ≤ R  ⊢ v (σ * Equiv.swap 1 2, 0) = v (σ, 0) -/ exacts [this 0, this 1, this 2]
  change v _ = v i
  --> ⊢ v ⋯.choose = v i
  have k := (exists_closed R r).choose_spec
  --> k : Closed R ⋯.choose.2 (r ∘ ⇑⋯.choose.1)
  generalize (exists_closed R r).choose = j at k
  --> j : Idx;  k : Closed R j.2 (r ∘ ⇑j.1)  ⊢ v j = v i
  rw [vu j k, vu i h]
  --> ⊢ u j.1 = u i.1
  have e := congrFun (Tuple.unique_monotone k.mono h.mono)
  --> e : ∀ (a : Fin 3), (r ∘ ⇑j.1) a = (r ∘ ⇑i.1) a
  obtain ⟨τ, t⟩ : ∃ τ, j.1 = i.1 * τ := ⟨i.1⁻¹ * j.1, by simp⟩
  rw [t] at e ⊢
  --> e : ∀ (a : Fin 3), (r ∘ ⇑(i.1 * τ)) a = (r ∘ ⇑i.1) a  ⊢ u (i.1 * τ) = u i.1
  have all : ∀ τ : Equiv.Perm (Fin 3), τ = 1 ∨ τ = Equiv.swap 0 1 ∨ τ = Equiv.swap 1 2 ∨ τ = Equiv.swap 0 1 * Equiv.swap 1 2 ∨ τ = Equiv.swap 1 2 * Equiv.swap 0 1 ∨
    τ = Equiv.swap 0 1 * Equiv.swap 1 2 * Equiv.swap 0 1 := by decide +kernel
  obtain ⟨x, y, _⟩ := h
  --> x : (r ∘ ⇑i.1) 0 ≤ (r ∘ ⇑i.1) 1;  y : (r ∘ ⇑i.1) 1 ≤ (r ∘ ⇑i.1) 2
  --> right✝ : ![(r ∘ ⇑i.1) 1 ≤ R, (r ∘ ⇑i.1) 0 ≤ R ∧ R ≤ (r ∘ ⇑i.1) 1, R ≤ (r ∘ ⇑i.1) 0] i.2
  have e0 := e 0; have e1 := e 1; have e2 := e 2
  --> e0 : (r ∘ ⇑(i.1 * τ)) 0 = (r ∘ ⇑i.1) 0;  e1 : (r ∘ ⇑(i.1 * τ)) 1 = (r ∘ ⇑i.1) 1
  --> e2 : (r ∘ ⇑(i.1 * τ)) 2 = (r ∘ ⇑i.1) 2
  clear_value u
  rcases all τ with rfl | rfl | rfl | rfl | rfl | rfl <;> simp [Equiv.swap_apply_def] at e0 e1 e2 x y <;> (try simp only [← mul_assoc, mul_one]) <;>
    repeat first | rw [u01 _ (by (try simp [Equiv.swap_apply_def]); linarith)] | rw [u12 _ (by (try simp [Equiv.swap_apply_def]); linarith)]

lemma phi_lip {U : Idx → V → ℝ} (g : Glued U) (s : ∀ i, ContDiff ℝ 1 (U i)) (hr : r ∈ Pos) : LipAt (phi R U) r := by
  have (i : Idx) : LipAt (fun r => loc R i.2 (U i) (r ∘ i.1)) r := by
    obtain ⟨a, b⟩ := smooth_coords (R := R) (p := i.2) (r := r ∘ i.1) fun k => hr _
    --> a : ContDiffAt ℝ 1 (coords R i.2) (r ∘ ⇑i.1);  b : ContDiffAt ℝ 1 (scale R i.2) (r ∘ ⇑i.1)
    exact .of ((b.mul ((s i).contDiffAt.comp _ a)).comp (f := fun r : V => r ∘ i.1) r (contDiffAt_pi.2 fun k => by simp only [Function.comp]; /-> k : Fin 3  ⊢ ContDiffAt ℝ 1 (fun x => x (i.1 k)) r -/ fun_prop))
  choose K S hS lip using this
  --> K : Idx → NNReal;  S : Idx → Set V;  hS : ∀ (i : Idx), S i ∈ 𝓝 r
  --> lip : ∀ (i : Idx), LipschitzOnWith (K i) (fun r => loc R i.2 (U i) (r ∘ ⇑i.1)) (S i)
  obtain ⟨e, e0, sub⟩ := Metric.mem_nhds_iff.1 (inter_mem (isOpen_Pos.mem_nhds hr) (iInter_mem.2 hS))
  --> e : ℝ;  e0 : e > 0;  sub : Metric.ball r e ⊆ Pos ∩ ⋂ i, S i
  refine ⟨∑ i, K i, _, Metric.ball_mem_nhds r e0, lip_of_pointwise (convex_ball _ _) fun x hx => ?_⟩
  --> x : V;  hx : x ∈ Metric.ball r e
  --> ⊢ ∀ᶠ (y : V) in 𝓝 x, dist (phi R U y) (phi R U x) ≤ ↑(∑ i, K i) * dist y x
  have near (i : Idx) : ∀ᶠ y in 𝓝 x, Closed R i.2 (y ∘ i.1) → Closed R i.2 (x ∘ i.1) := by
    by_cases h : Closed R i.2 (x ∘ i.1); /-> h : Closed R i.2 (x ∘ ⇑i.1) -/ · simp [h]
    --> h : ¬Closed R i.2 (x ∘ ⇑i.1)
    filter_upwards [((isClosed_Closed R i.2).preimage (f := fun r : V => r ∘ i.1) (by fun_prop)).compl_mem_nhds h] with y a b using (a b).elim
  filter_upwards [eventually_all.2 near, Metric.isOpen_ball.mem_nhds hx] with y a hy
  --> y : V;  a : ∀ (i : Idx), Closed R i.2 (y ∘ ⇑i.1) → Closed R i.2 (x ∘ ⇑i.1);  hy : y ∈ Metric.ball r e
  obtain ⟨i, hi⟩ := exists_closed R y
  --> i : Idx;  hi : Closed R i.2 (y ∘ ⇑i.1)
  rw [phi_eq g (sub hy).1 hi, phi_eq g (sub hx).1 (a i hi)]
  --> ⊢ dist (loc R i.2 (U i) (y ∘ ⇑i.1)) (loc R i.2 (U i) (x ∘ ⇑i.1)) ≤ ↑(∑ i, K i) * dist y x
  refine ((lip i).dist_le_mul y (mem_iInter.1 (sub hy).2 i) x (mem_iInter.1 (sub hx).2 i)).trans ?_
  --> ⊢ ↑(K i) * dist y x ≤ ↑(∑ i, K i) * dist y x
  gcongr; /-> ⊢ K i ≤ ∑ i, K i -/ exact Finset.single_le_sum (fun _ _ => bot_le) (Finset.mem_univ i)

/-- On each open cube, `f` is the monomial times the smooth function `X i`. -/
structure Pieces (R : ℝ) (f : V → ℝ) (X : Idx → V → ℝ) : Prop where
  smooth : ∀ i, ContDiff ℝ 1 (X i)
  eq : ∀ (i : Idx) (r : V), r ∘ i.1 ∈ Open R i.2 → f r = loc R i.2 (X i) (r ∘ i.1)
lemma phi_pieces {U : Idx → V → ℝ} (g : Glued U) (s : ∀ i, ContDiff ℝ 1 (U i)) : Pieces R (phi R U) U :=
  ⟨s, fun i r h => phi_eq g (Tri.pos ((tri_perm i.1 r).1 (Open.tri h))) (Open.closed h)⟩
lemma Test.pieces (R : ℝ) {f : V → ℝ} (hf : Test f) : ∃ X, Pieces R f X ∧ ∀ μ i, ∀ t ∈ Cube, X (nb μ i) (Function.update t μ 1) = X i (Function.update t μ 1) := by
  let O : Set V := {t | 0 < t 0 ∧ 0 < t 1}
  have o : IsOpen O := by apply IsOpen.and <;> apply isOpen_lt <;> fun_prop
  have mem (p : Fin 3) (r : V) : coords R p r ∈ O := ⟨exp_pos _, exp_pos _⟩
  let X (i : Idx) := O.indicator fun t => f (chart R i.2 t ∘ i.1.symm) * exp (-(ka i.2 * log (t 0) + kb i.2 * log (t 1)))
  have val (i : Idx) (r : V) (hr : r ∈ Pos) : X i (coords R i.2 r) = f (r ∘ i.1.symm) / scale R i.2 r := by
    simp only [X, indicator_of_mem (mem _ _), chart_coords hr, exp_neg]; /-> ⊢ f (r ∘ ⇑(Equiv.symm i.1)) * (rexp (ka ↑i.2 * log (coords R i.2 r 0) + kb ↑i.2 * log (coords R i.2 r 1)))⁻¹ = … -/ simp [coords, scale, div_eq_mul_inv]
  refine ⟨X, ⟨fun i => ?_, fun i r hr => ?_⟩, fun μ i t ht => ?_⟩
  --> i : Idx  ⊢ ContDiff ℝ 1 (X i)
  · have c : IsCompact ((fun r : V => coords R i.2 (r ∘ i.1)) '' tsupport f) := hf.compact.isCompact.image_of_continuousOn fun r hr =>
      ((smooth_coords (r := r ∘ i.1) fun k => hf.pos hr _).1.continuousAt.comp (f := fun r : V => r ∘ i.1) (Continuous.continuousAt (by fun_prop))).continuousWithinAt
    refine (smooth_indicator o c.isClosed (image_subset_iff.2 fun _ _ => mem _ _) (fun t ⟨a, b⟩ => .mul ?_ (by fun_prop (disch := positivity)))
      fun t ht h => ⟨_, subset_tsupport _ (left_ne_zero_of_mul h), by simpa [Function.comp_assoc] using coords_chart ht.1 ht.2⟩).1
    --> t : V;  x✝ : t ∈ O;  a : 0 < t 0;  b : 0 < t 1
    --> ⊢ ContDiffAt ℝ 1 (fun t => f (chart R i.2 t ∘ ⇑(Equiv.symm i.1))) t
    have : ∀ k, ContDiffAt ℝ 1 (fun t => chart R i.2 t k) t := by
      refine all3.2 ⟨?_, ?_, ?_⟩ <;> simp only [chart, side0, side1, Matrix.cons_val] <;> fun_prop (disch := positivity)
    exact hf.c1.contDiffAt.comp t (contDiffAt_pi.2 fun k => this _)
  --> i : Idx;  r : V;  hr : r ∘ ⇑i.1 ∈ Open R i.2  ⊢ f r = loc R i.2 (X i) (r ∘ ⇑i.1)
  · rw [loc, val i _ (Open.pos hr), mul_div_cancel₀ _ (show scale _ _ _ ≠ 0 from (exp_pos _).ne')]; /-> ⊢ f r = f ((r ∘ ⇑i.1) ∘ ⇑(Equiv.symm i.1)) -/ simp [Function.comp_assoc]
  --> μ : Fin 3;  i : Idx;  t : V;  ht : t ∈ Cube
  · have b := (fun k => by rw [Function.update_apply]; split_ifs; exacts [by simp, ⟨(ht k trivial).1, (ht k trivial).2.le⟩] :
      ∀ k, 0 < Function.update t μ 1 k ∧ Function.update t μ 1 k ≤ 1)
    --> b : ∀ (k : Fin 3), 0 < Function.update t μ 1 k ∧ Function.update t μ 1 k ≤ 1
    have one : Function.update t μ 1 μ = 1 := by simp
    generalize Function.update t μ 1 = s at b one
    --> s : Fin 3 → ℝ;  b : ∀ (k : Fin 3), 0 < s k ∧ s k ≤ 1;  one : s μ = 1  ⊢ X (nb μ i) s = X i s
    obtain ⟨r, hr, rfl⟩ : ∃ r ∈ Pos, coords R i.2 r = s := ⟨chart R i.2 s, all3.2 ⟨exp_pos _, exp_pos _,
      add_pos_of_pos_of_nonneg (exp_pos _) (mul_nonneg (sub_nonneg.2 (b 2).2) (exp_pos _).le)⟩, coords_chart (b 0).1 (b 1).1⟩
    --> ⊢ X (nb μ i) (coords R i.2 r) = X i (coords R i.2 r)
    obtain ⟨x, y, z⟩ := face_coords μ hr one
    --> x : r ∘ ⇑(ns μ i.2) = r;  y : coords R (np μ i.2) r = coords R i.2 r
    --> z : scale R (np μ i.2) r = scale R i.2 r
    rw [val i r hr, ← y, ← z]
    --> ⊢ X (nb μ i) (coords R (np μ i.2) r) = f (r ∘ ⇑(Equiv.symm i.1)) / scale R (np μ i.2) r
    refine (val (nb μ i) r hr).trans ?_
    --> ⊢ f (r ∘ ⇑(Equiv.symm (nb μ i).1)) / scale R (nb μ i).2 r = f (r ∘ ⇑(Equiv.symm i.1)) / scale R (np μ i.2) r
    congr 2; conv_lhs => rw [← x]
    --> ⊢ (r ∘ ⇑(ns μ i.2)) ∘ ⇑(Equiv.symm (nb μ i).1) = r ∘ ⇑(Equiv.symm i.1)
    ext k; /-> k : Fin 3  ⊢ ((r ∘ ⇑(ns μ i.2)) ∘ ⇑(Equiv.symm (nb μ i).1)) k = (r ∘ ⇑(Equiv.symm i.1)) k -/ simp [nb, Equiv.Perm.mul_def]

def bil (w : V) (x h : ℝ) (s u : V) : ℝ := push0 (w 0) (w 1) (w 2) x h (s 0) (s 1) (s 2) * u 0 +
  push1 (w 0) (w 1) (w 2) x h (s 0) (s 1) (s 2) * u 1 + push2 (w 0) (w 1) (w 2) x h (s 0) (s 1) (s 2) * u 2
def cubeKin (w : V) (p : Fin 3) (U X : V → ℝ) (t : V) : ℝ := bil w (ratio p (t 0) (t 1)) (1 - t 2) (sx p U t) (sx p X t)
def cubePot (R : ℝ) (p : Fin 3) (t : V) : ℝ := potential p (shortest R p (t 0) (t 1)) (R * t 0 ^ 5) (exp (-shortest R p (t 0) (t 1)))
  (exp (-(R * t 0 ^ 5))) (ratio p (t 0) (t 1)) (1 - t 2)
lemma continuous_cubeKin (w : V) (p : Fin 3) {U X : V → ℝ} (a : ContDiff ℝ 1 U) (b : ContDiff ℝ 1 X) : Continuous (cubeKin w p U X) := by
  have c {X : V → ℝ} (b : ContDiff ℝ 1 X) : Continuous (sx p X) := by have := continuous_grad b; have := b.continuous; unfold sx sv ratio; /-> this✝ : Continuous (grad X);  this : Continuous X  ⊢ Continuous fun t => ![l1a ↑p * (t 0 * grad X t 0 + ka ↑p * X t) + l1b ↑p * (t 1 * grad X t 1 + kb ↑p * X t) + (1 - t 2) * grad X t 2, ((t 0 ^ if ↑p = 0 then 0 else 3) * t 1 ^ if ↑p = 2 then 0 else 2) * (l2a ↑p * (t 0 * grad X t 0 + ka ↑p * X t) + l2b ↑p * (t 1 * grad X t 1 + kb ↑p * X t)) + grad X t 2, -grad X t 2] -/ fun_prop
  have := c a; have := c b
  --> this✝ : Continuous (sx p U);  this : Continuous (sx p X)
  unfold cubeKin bil push0 push1 push2 ratio; fun_prop
@[fun_prop] lemma continuous_cubePot (R : ℝ) (p : Fin 3) : Continuous (cubePot R p) := by
  unfold cubePot potential shortest ratio; split_ifs <;> fun_prop
lemma Pieces.kinetic (R0 : 0 < R) (w : V) {f g U X} (a : Pieces R f U) (b : Pieces R g X) : IntegrableOn (fun r => kin w r (grad f r) (grad g r)) Tri ∧
    TT w f g = R ^ 4 * ∑ i : Idx, ∫ t in Cube, omega i.2 t * cubeKin (w ∘ i.1) i.2 (U i) (X i) t := by
  refine decompose R0 _ (fun i => continuous_cubeKin _ _ (a.smooth i) (b.smooth i)) fun i r hr => ?_
  --> i : Idx;  r : V;  hr : r ∘ ⇑i.1 ∈ Open R i.2
  --> ⊢ kin w r (grad f r) (grad g r) = (r ∘ ⇑i.1) 1 ^ 2 * scale R i.2 (r ∘ ⇑i.1) ^ 2 / (r ∘ ⇑i.1) 0 * cubeKin (w ∘ ⇑i.1) i.2 (U i) (X i) (coords R i.2 (r ∘ ⇑i.1))
  have gr {f U} (a : Pieces R f U) : grad f r ∘ i.1 = grad (loc R i.2 (U i)) (r ∘ i.1) := by
    let L : V ≃L[ℝ] V := (LinearEquiv.funCongrLeft ℝ ℝ i.1).toContinuousLinearEquiv
    have : f =ᶠ[𝓝 r] loc R i.2 (U i) ∘ L := eventuallyEq_of_mem (((isOpen_Open R i.2).preimage L.continuous).mem_nhds hr) (a.eq i)
    ext k; simp only [Function.comp_apply, grad, this.fderiv_eq, L.comp_right_fderiv]
    --> k : Fin 3
    --> ⊢ (fderiv ℝ (loc R i.2 (U i)) (L r) ∘SL ↑L) (Pi.single (i.1 k) 1) = (fderiv ℝ (loc R i.2 (U i)) (r ∘ ⇑i.1)) (Pi.single k 1)
    change fderiv ℝ _ (r ∘ i.1) (Pi.single (i.1 k) 1 ∘ i.1) = _
    --> ⊢ … (Pi.single (i.1 k) 1 ∘ ⇑i.1) = (fderiv ℝ (loc R i.2 (U i)) (r ∘ ⇑i.1)) (Pi.single k 1)
    congr 1; ext j; /-> j : Fin 3  ⊢ (Pi.single (i.1 k) 1 ∘ ⇑i.1) j = Pi.single k 1 j -/ simp [Pi.single_apply]
  have sym (p q : V) : kin w r p q = kin (w ∘ i.1) (r ∘ i.1) (p ∘ i.1) (q ∘ i.1) := by
    rcases perms i.1 with h | h | h | h | h | h <;> simp only [kin, vol, Function.comp, h] <;> ring
  rw [sym, gr a, gr b]
  --> ⊢ kin (w ∘ ⇑i.1) (r ∘ ⇑i.1) (grad (loc R i.2 (U i)) (r ∘ ⇑i.1)) (grad (loc R i.2 (X i)) (r ∘ ⇑i.1)) = …
  have P := Open.pos hr
  --> P : r ∘ ⇑i.1 ∈ Pos
  generalize r ∘ i.1 = s at P
  --> s : Fin 3 → ℝ;  P : s ∈ Pos
  --> ⊢ kin (w ∘ ⇑i.1) s (grad (loc R i.2 (U i)) s) (grad (loc R i.2 (X i)) s) = s 1 ^ 2 * scale R i.2 s ^ 2 / s 0 * cubeKin (w ∘ ⇑i.1) i.2 (U i) (X i) (coords R i.2 s)
  rw [grad_loc (a.smooth i) P, grad_loc (b.smooth i) P, cubeKin, (coords_facts R0 P).1]
  --> ⊢ kin (w ∘ ⇑i.1) s ((scale R i.2 s / s 0) • sx i.2 (U i) (coords R i.2 s)) ((scale R i.2 s / s 0) • sx i.2 (X i) (coords R i.2 s)) = s 1 ^ 2 * scale R i.2 s ^ 2 / s 0 * bil (w ∘ ⇑i.1) (s 0 / s 1) (1 - coords R i.2 s 2) (sx i.2 (U i) (coords R i.2 s)) (sx i.2 (X i) (coords R i.2 s))
  generalize sx i.2 (U i) _ = u; generalize sx i.2 (X i) _ = v; generalize w ∘ i.1 = w
  --> sym : ∀ (p q : V), kin w✝ r p q = kin (w✝ ∘ ⇑i.1) (r ∘ ⇑i.1) (p ∘ ⇑i.1) (q ∘ ⇑i.1);  u v : V
  --> w : Fin 3 → ℝ
  --> ⊢ kin w s ((scale R i.2 s / s 0) • u) ((scale R i.2 s / s 0) • v) = s 1 ^ 2 * scale R i.2 s ^ 2 / s 0 * bil w (s 0 / s 1) (1 - coords R i.2 s 2) u v
  have := P 0; have := P 1
  --> this✝ : 0 < s 0;  this : 0 < s 1
  simp [kin, vol, bil, push0, push1, push2, coords]; field_simp; ring
lemma Pieces.weight (R0 : 0 < R) {f g U X} (a : Pieces R f U) (b : Pieces R g X) {W : V → ℝ} (C : Fin 3 → V → ℝ) (c : ∀ p, Continuous (C p))
    (sym : ∀ (σ : Equiv.Perm (Fin 3)) r, W (r ∘ σ) = W r) (h : ∀ p, ∀ r ∈ Open R p, W r = r 1 ^ 2 / r 0 * C p (coords R p r)) :
    IntegrableOn (fun r => W r * (f r * g r)) Tri ∧ PP W f g = R ^ 4 * ∑ i : Idx, ∫ t in Cube, omega i.2 t * (C i.2 t * U i t * X i t) :=
  decompose R0 _ (fun i => ((c _).mul (a.smooth i).continuous).mul (b.smooth i).continuous) fun i r hr => by
    --> ⊢ W r * (f r * g r) = (r ∘ ⇑i.1) 1 ^ 2 * scale R i.2 (r ∘ ⇑i.1) ^ 2 / (r ∘ ⇑i.1) 0 * (C i.2 (coords R i.2 (r ∘ ⇑i.1)) * U i (coords R i.2 (r ∘ ⇑i.1)) * X i (coords R i.2 (r ∘ ⇑i.1)))
    rw [← sym i.1, h _ _ hr, a.eq i r hr, b.eq i r hr, loc, loc]; /-> ⊢ (r ∘ ⇑i.1) 1 ^ 2 / (r ∘ ⇑i.1) 0 * C i.2 (coords R i.2 (r ∘ ⇑i.1)) * (scale R i.2 (r ∘ ⇑i.1) * U i (coords R i.2 (r ∘ ⇑i.1)) * (scale R i.2 (r ∘ ⇑i.1) * X i (coords R i.2 (r ∘ ⇑i.1)))) = … -/ ring
def cubeHardy (p : Fin 3) (t : V) : ℝ := 1 + ratio p (t 0) (t 1) * (1 - t 2)
@[fun_prop] lemma continuous_cubeHardy (p : Fin 3) : Continuous (cubeHardy p) := by unfold cubeHardy ratio; /-> ⊢ Continuous fun t => 1 + ((t 0 ^ if ↑p = 0 then 0 else 3) * t 1 ^ if ↑p = 2 then 0 else 2) * (1 - t 2) -/ fun_prop
lemma Pieces.hardy (R0 : 0 < R) {f U} (a : Pieces R f U) :
    IntegrableOn (fun r => hardy r * (f r * f r)) Tri ∧ PP hardy f f = R ^ 4 * ∑ i : Idx, ∫ t in Cube, omega i.2 t * (cubeHardy i.2 t * U i t * U i t) := by
  refine a.weight R0 a _ continuous_cubeHardy (fun σ r => ?_) fun p r hr => ?_
  --> σ : Equiv.Perm (Fin 3);  r : Fin 3 → ℝ  ⊢ Y.hardy (r ∘ ⇑σ) = Y.hardy r
  · rcases perms σ with h | h | h | h | h | h <;> simp only [Y.hardy, least, vol, Function.comp, h] <;> ac_rfl
  --> p : Fin 3;  r : V;  hr : r ∈ Open R p  ⊢ Y.hardy r = r 1 ^ 2 / r 0 * cubeHardy p (coords R p r)
  · obtain ⟨r0, r1, _⟩ := all3.1 (Open.pos hr)
    --> r0 : 0 < r 0;  r1 : 0 < r 1;  right✝ : 0 < r 2
    rw [cubeHardy, (coords_facts R0 (Open.pos hr)).1, Y.hardy, least, min_eq_left hr.2.1.le, min_eq_left hr.1.le]
    --> ⊢ vol r / r 0 ^ 2 = r 1 ^ 2 / r 0 * (1 + r 0 / r 1 * (1 - coords R p r 2))
    simp [coords, vol]; field_simp; /-> ⊢ r 2 = r 1 + (r 2 - r 1) -/ ring
/-- The potential, without some pairs that are further apart than `R`. -/
def near (R : ℝ) (r : V) : ℝ := ∑ k, if r k ≤ R ∨ ∀ j ≠ k, r j ≤ R then vol r * yuk (r k) else 0
lemma Pieces.near (R0 : 0 < R) {f g U X} (a : Pieces R f U) (b : Pieces R g X) :
    PP (near R) f g = R ^ 4 * ∑ i : Idx, ∫ t in Cube, omega i.2 t * (cubePot R i.2 t * U i t * X i t) := by
  refine (a.weight R0 b _ (continuous_cubePot R) (fun σ r => ?_) fun p r hr => ?_).2
  --> σ : Equiv.Perm (Fin 3);  r : Fin 3 → ℝ  ⊢ Y.near R (r ∘ ⇑σ) = Y.near R r
  · have : vol (r ∘ σ) = vol r := by rcases perms σ with h | h | h | h | h | h <;> simp only [vol, Function.comp, h] <;> ring
    refine Fintype.sum_equiv σ _ _ fun k => if_congr (or_congr .rfl (σ.forall_congr (by simp))) (by rw [this]; rfl) rfl
  --> p : Fin 3;  r : V;  hr : r ∈ Open R p  ⊢ Y.near R r = r 1 ^ 2 / r 0 * cubePot R p (coords R p r)
  · obtain ⟨r0, r1, r2⟩ := all3.1 (Open.pos hr)
    --> r0 : 0 < r 0;  r1 : 0 < r 1;  r2 : 0 < r 2
    obtain ⟨x, -, y, z⟩ := coords_facts (p := p) R0 (Open.pos hr)
    --> x : ratio (↑p) (coords R p r 0) (coords R p r 1) = r 0 / r 1
    --> y : p ≠ 2 → shortest R (↑p) (coords R p r 0) (coords R p r 1) = r 0
    --> z : p = 0 → R * coords R p r 0 ^ 5 = r 1
    have c : 1 - coords R p r 2 = (r 2 - r 1) / r 0 := by simp [coords, div_eq_mul_inv]
    obtain ⟨h0, h1, -, h⟩ := hr
    --> h0 : r 0 < r 1;  h1 : r 1 < r 2;  h : ![r 1 < R, r 0 < R ∧ R < r 1, R < r 0] p
    rw [cubePot, x, c, Y.near, Fin.sum_univ_three]
    rcases three p with rfl | rfl | rfl <;> simp only [Matrix.cons_val] at h
    --> x : ratio (↑0) (coords R 0 r 0) (coords R 0 r 1) = r 0 / r 1
    --> y : 0 ≠ 2 → shortest R (↑0) (coords R 0 r 0) (coords R 0 r 1) = r 0
    --> z : 0 = 0 → R * coords R 0 r 0 ^ 5 = r 1;  c : 1 - coords R 0 r 2 = (r 2 - r 1) / r 0;  h : r 1 < R
    --> ⊢ (long)
    · rw [y (by decide), z rfl]; simp [potential, all3, h.le, (h0.trans h).le, r0.ne', vol, yuk]; field_simp; /-> ⊢ r 2 * (r 1 * rexp (-r 0) + r 0 * rexp (-r 1)) + r 0 * r 1 * rexp (-r 2) = (r 1 * rexp (-r 0) + r 0 * rexp (-r 1)) * (r 1 + (r 2 - r 1)) + r 0 * r 1 * rexp (-r 2) -/ ring
    --> x : ratio (↑1) (coords R 1 r 0) (coords R 1 r 1) = r 0 / r 1
    --> y : 1 ≠ 2 → shortest R (↑1) (coords R 1 r 0) (coords R 1 r 1) = r 0
    --> z : 1 = 0 → R * coords R 1 r 0 ^ 5 = r 1;  c : 1 - coords R 1 r 2 = (r 2 - r 1) / r 0
    --> h : r 0 < R ∧ R < r 1  ⊢ (long)
    · rw [y (by decide)]; simp [potential, all3, h.1.le, h.2.not_ge, (h.2.trans h1).not_ge, vol, yuk]; field_simp; ring
    --> x : ratio (↑2) (coords R 2 r 0) (coords R 2 r 1) = r 0 / r 1
    --> y : 2 ≠ 2 → shortest R (↑2) (coords R 2 r 0) (coords R 2 r 1) = r 0
    --> z : 2 = 0 → R * coords R 2 r 0 ^ 5 = r 1;  c : 1 - coords R 2 r 2 = (r 2 - r 1) / r 0;  h : R < r 0
    --> ⊢ (long)
    · simp [potential, all3, h.not_ge, (h.trans h0).not_ge, ((h.trans h0).trans h1).not_ge]
lemma near_le (R1 : 1 ≤ R) (hr : r ∈ Tri) : 0 ≤ near R r ∧ near R r ≤ pot r ∧ pot r ≤ near R r + 3 * R * exp (-R) * hardy r := by
  have P := Tri.pos hr
  --> P : r ∈ Pos
  have h : 0 ≤ R * exp (-R) * hardy r := by have := hardy_pos P; /-> this : 0 < hardy r -/ positivity
  have k (k : Fin 3) (y : ℝ) (e : y = if r k ≤ R ∨ ∀ j ≠ k, r j ≤ R then vol r * yuk (r k) else 0) :
      0 ≤ y ∧ y ≤ vol r * yuk (r k) ∧ vol r * yuk (r k) ≤ y + R * exp (-R) * hardy r := by
    have := (yuk_le P k le_rfl).1
    --> this : 0 ≤ vol r * yuk (r k)
    split_ifs at e with c; /-> c : r k ≤ R ∨ ∀ (j : Fin 3), j ≠ k → r j ≤ R;  e : y = vol r * yuk (r k) -/ · refine ⟨?_, ?_, ?_⟩ <;> linarith
    --> c : ¬(r k ≤ R ∨ ∀ (j : Fin 3), j ≠ k → r j ≤ R);  e : y = 0
    have c := not_le.1 (not_or.1 c).1
    --> c : R < r k
    have := (yuk_le P k (c := R * exp (-R)) (by
      --> ⊢ r k * rexp (-r k) ≤ R * rexp (-R)
      rw [show -R = r k - R + -r k by ring, exp_add, ← mul_assoc]; gcongr; nlinarith [add_one_le_exp (r k - R)])).2
    --> this : vol r * yuk (r k) ≤ R * rexp (-R) * hardy r
    refine ⟨?_, ?_, ?_⟩ <;> linarith
  obtain ⟨_, _, _⟩ := k 0 _ rfl; obtain ⟨_, _, _⟩ := k 1 _ rfl; obtain ⟨_, _, _⟩ := k 2 _ rfl
  --> left✝⁵ : 0 ≤ if r 0 ≤ R ∨ ∀ (j : Fin 3), j ≠ 0 → r j ≤ R then vol r * yuk (r 0) else 0
  --> left✝⁴ : (if r 0 ≤ R ∨ ∀ (j : Fin 3), j ≠ 0 → r j ≤ R then vol r * yuk (r 0) else 0) ≤ vol r * yuk (r 0)
  --> right✝² : vol r * yuk (r 0) ≤ (if r 0 ≤ R ∨ ∀ (j : Fin 3), j ≠ 0 → r j ≤ R then vol r * yuk (r 0) else 0) + R * rexp (-R) * hardy r
  --> left✝³ : 0 ≤ if r 1 ≤ R ∨ ∀ (j : Fin 3), j ≠ 1 → r j ≤ R then vol r * yuk (r 1) else 0
  --> left✝² : (if r 1 ≤ R ∨ ∀ (j : Fin 3), j ≠ 1 → r j ≤ R then vol r * yuk (r 1) else 0) ≤ vol r * yuk (r 1)
  --> right✝¹ : vol r * yuk (r 1) ≤ (if r 1 ≤ R ∨ ∀ (j : Fin 3), j ≠ 1 → r j ≤ R then vol r * yuk (r 1) else 0) + R * rexp (-R) * hardy r
  --> left✝¹ : 0 ≤ if r 2 ≤ R ∨ ∀ (j : Fin 3), j ≠ 2 → r j ≤ R then vol r * yuk (r 2) else 0
  --> left✝ : (if r 2 ≤ R ∨ ∀ (j : Fin 3), j ≠ 2 → r j ≤ R then vol r * yuk (r 2) else 0) ≤ vol r * yuk (r 2)
  --> right✝ : vol r * yuk (r 2) ≤ (if r 2 ≤ R ∨ ∀ (j : Fin 3), j ≠ 2 → r j ≤ R then vol r * yuk (r 2) else 0) + R * rexp (-R) * hardy r
  rw [← vol_yuk3 P, yuk3, near, Fin.sum_univ_three]; refine ⟨?_, ?_, ?_⟩ <;> linarith
lemma weight_near (R1 : 1 ≤ R) : Weight (near R) :=
  ⟨Finset.measurable_sum _ fun k _ => Measurable.ite (by measurability) (by fun_prop) (by fun_prop),
    fun r hr => ⟨(near_le R1 hr).1, (near_le R1 hr).2.1.trans (weight_pot.le r hr).2⟩⟩
end Y
end
/-! # Green's formula and a trace inequality on each cube bound the residual of the trial function -/
noncomputable section
namespace Y
open MeasureTheory Set Filter Topology Real Numerics Function

abbrev JetMap := ℕ → ℕ → ℕ → V → ℝ
def lap (w : V) (p : Fin 3) (J : JetMap) (t : V) : ℝ := laplace p (w 0) (w 1) (w 2) (t 0) (t 1) (ratio p (t 0) (t 1)) (1 - t 2)
  (J 0 0 0 t) (J 1 0 0 t) (J 0 1 0 t) (J 0 0 1 t) (J 2 0 0 t) (J 1 1 0 t) (J 1 0 1 t) (J 0 2 0 t) (J 0 1 1 t) (J 0 0 2 t)
def ener (w : V) (p : Fin 3) (J : JetMap) (t : V) : ℝ := energy p (w 0) (w 1) (w 2) (t 0) (t 1) (ratio p (t 0) (t 1)) (1 - t 2)
  (J 0 0 0 t) (J 1 0 0 t) (J 0 1 0 t) (J 0 0 1 t)
def out (w : V) (p μ : Fin 3) (J : JetMap) (t : V) : ℝ := outflow p μ (w 0) (w 1) (w 2) (t 0) (t 1) (t 2) (J 0 0 0 t) (J 1 0 0 t) (J 0 1 0 t) (J 0 0 1 t)
def resid (R g : ℝ) (w : V) (p : Fin 3) (J : JetMap) (t : V) : ℝ := lap w p J t - g * (cubePot R p t * J 0 0 0 t)
def lam (p μ : Fin 3) (t : V) : ℝ := ratio p (t 0) (t 1) ^ if μ = 0 then 1 else 0
def dns (p : Fin 3) (t : V) : ℝ := density p (t 0) (t 1)
def faceInt (μ : Fin 3) (F : V → ℝ) : ℝ := ∫ t in Cube, F (update t μ 1)
@[fun_prop] lemma continuous_lam (p μ : Fin 3) : Continuous (lam p μ) := by unfold lam ratio; /-> ⊢ Continuous fun t => ((t 0 ^ if ↑p = 0 then 0 else 3) * t 1 ^ if ↑p = 2 then 0 else 2) ^ if μ = 0 then 1 else 0 -/ fun_prop
@[fun_prop] lemma continuous_dns (p : Fin 3) : Continuous (dns p) := by unfold dns density; /-> ⊢ Continuous fun t => (t 0 ^ if ↑p = 0 then 1 else 0) * t 1 -/ fun_prop
variable {J : JetMap} {X : V → ℝ}
lemma Jets.c (h : Jets J) (i j k : ℕ) : Continuous (J i j k) := (h.d0 i j k).c
lemma Jets.lap (h : Jets J) (w : V) (p : Fin 3) : Continuous (lap w p J) := by have := h.c; unfold Y.lap; simp only [laplace, ratio]; /-> this : ∀ (i j k : ℕ), Continuous (J i j k)  ⊢ (long) -/ fun_prop
lemma Jets.out (h : Jets J) (w : V) (p μ : Fin 3) : Continuous (out w p μ J) := by
  have := h.c; unfold Y.out; simp only [outflow, ratio, push0, push1, push2]; split_ifs <;> fun_prop
lemma Jets.sx (h : Jets J) (p : Fin 3) (t : V) : sx p (J 0 0 0) t = sv p t (J 0 0 0 t) (J 1 0 0 t) (J 0 1 0 t) (J 0 0 1 t) := by
  have u {μ f} (a : HD μ (J 0 0 0) f) : grad (J 0 0 0) t μ = f t := by simpa using ((HD.of h.smooth μ).d t (t μ)).unique (a.d t (t μ))
  rw [Y.sx, u (h.d0 0 0 0), u (h.d1 0 0 0), u (h.d2 0 0 0)]
lemma Jets.ener (h : Jets J) (w : V) (p : Fin 3) (t : V) : cubeKin w p (J 0 0 0) (J 0 0 0) t = ener w p J t := by
  simp only [cubeKin, h.sx, sv, bil, Matrix.cons_val, Y.ener, energy, push0, push1, push2]
  generalize l1a p * _ + _ + _ = a; generalize ratio p _ _ * (_ + _) + J 0 0 1 t = b; /-> a b : ℝ  ⊢ (long) -/ ring

lemma divergence {F0 F1 F2 G0 G1 G2 H : V → ℝ} {B : Fin 3 → V → ℝ} (h0 : HD 0 F0 G0) (h1 : HD 1 F1 G1) (h2 : HD 2 F2 G2)
    (e : ∀ t, H t = G0 t + G1 t + G2 t) (b0 : ∀ t, F0 (update t 0 1) - F0 (update t 0 0) = B 0 (update t 0 1))
    (b1 : ∀ t, F1 (update t 1 1) - F1 (update t 1 0) = B 1 (update t 1 1)) (b2 : ∀ t, F2 (update t 2 1) - F2 (update t 2 0) = B 2 (update t 2 1)) :
    Continuous H ∧ ∫ t in Cube, H t = ∑ μ, faceInt μ (B μ) := by
  rw [funext e]
  --> ⊢ (Continuous fun x => G0 x + G1 x + G2 x) ∧ ∫ (t : V) in Cube, (fun x => G0 x + G1 x + G2 x) t = ∑ μ, faceInt μ (B μ)
  refine ⟨(h0.c'.add h1.c').add h2.c', ?_⟩
  --> ⊢ ∫ (t : V) in Cube, (fun x => G0 x + G1 x + G2 x) t = ∑ μ, faceInt μ (B μ)
  rw [integral_add (cube_int (h0.c'.fun_add h1.c')) (cube_int h2.c'), integral_add (cube_int h0.c') (cube_int h1.c'), h0.integral, h1.integral, h2.integral]
  --> ⊢ ((∫ (t : V) in Cube, F0 (update t 0 1) - F0 (update t 0 0)) + ∫ (t : V) in Cube, F1 (update t 1 1) - F1 (update t 1 0)) + ∫ (t : V) in Cube, F2 (update t 2 1) - F2 (update t 2 0) = ∑ μ, faceInt μ (B μ)
  simp only [b0, b1, b2, Fin.sum_univ_three, faceInt]

lemma green (h : Jets J) (hX : ContDiff ℝ 1 X) (w : V) (p : Fin 3) :
    ∫ t in Cube, omega p t * (cubeKin w p (J 0 0 0) X t - lap w p J t * X t) = ∑ μ, faceInt μ fun t => dns p t * lam p μ t * out w p μ J t * X t := by
  let s (t : V) := sv p t (J 0 0 0 t) (J 1 0 0 t) (J 0 1 0 t) (J 0 0 1 t)
  apply And.right (a := Continuous fun t => omega p t * (cubeKin w p (J 0 0 0) X t - lap w p J t * X t))
  --> ⊢ (Continuous fun t => …) ∧ ∫ (t : V) in Cube, omega p t * (cubeKin w p (J 0 0 0) X t - lap w p J t * X t) = …
  apply divergence (F0 := fun t => t 0 * omega p t * (l1a p * push0 (w 0) (w 1) (w 2) (ratio p (t 0) (t 1)) (1 - t 2) (s t 0) (s t 1) (s t 2) +
      l2a p * ratio p (t 0) (t 1) * push1 (w 0) (w 1) (w 2) (ratio p (t 0) (t 1)) (1 - t 2) (s t 0) (s t 1) (s t 2)) * X t)
    (F1 := fun t => t 1 * dns p t * out w p 1 J t * X t) (F2 := fun t => dns p t * out w p 2 J t * X t)
  --> ⊢ HD 0 (fun t => t 0 * omega p t * (l1a ↑p * push0 (w 0) (w 1) (w 2) (ratio (↑p) (t 0) (t 1)) (1 - t 2) (s t 0) (s t 1) (s t 2) + l2a ↑p * ratio (↑p) (t 0) (t 1) * push1 (w 0) (w 1) (w 2) (ratio (↑p) (t 0) (t 1)) (1 - t 2) (s t 0) (s t 1) (s t 2)) * X t) ?m.224
  iterate 3 focus
    simp only [s, sv, Matrix.cons_val, omega, dns, density, out, outflow, push0, push1, push2, ratio, Fin.val_one, Fin.val_two, Nat.reduceEqDiff, ↓reduceIte, one_ne_zero]
    (repeat' first | hd_step | with_reducible first | exact h.d0 _ _ _ | exact h.d1 _ _ _ | exact h.d2 _ _ _ | exact HD.of hX _) <;> skip
  · intro t
    --> t : V  ⊢ (long)
    simp only [cubeKin, h.sx]
    simp only [sx, sv, bil, Matrix.cons_val, omega, density, lap, laplace, push0, push1, push2, ratio, Fin.reduceEq, ↓reduceIte, zero_mul, mul_zero, add_zero, zero_add, sub_zero, Nat.reduceAdd]
    rcases three p with rfl | rfl | rfl <;>
      simp only [ka, kb, l1a, l1b, l2a, l2b, Fin.val_zero, Fin.val_one, Fin.val_two, Nat.reduceEqDiff, ↓reduceIte, one_ne_zero, Nat.reduceSub] <;> push_cast <;> ring
  · intro t
    --> t : Fin 3 → ℝ  ⊢ (long)
    rcases three p with rfl | rfl | rfl <;> simp [s, sv, omega, dns, lam, out, outflow, l1a, ratio, -mul_eq_mul_right_iff] <;> ring
  --> ⊢ ∀ (t : Fin 3 → ℝ), update t 1 1 1 * dns p (update t 1 1) * out w p 1 J (update t 1 1) * X (update t 1 1) - update t 1 0 1 * dns p (update t 1 0) * out w p 1 J (update t 1 0) * X (update t 1 0) = dns p (update t 1 1) * lam p 1 (update t 1 1) * out w p 1 J (update t 1 1) * X (update t 1 1)
  · intro t; /-> t : Fin 3 → ℝ -/ simp [lam]
  --> ⊢ ∀ (t : Fin 3 → ℝ), dns p (update t 2 1) * out w p 2 J (update t 2 1) * X (update t 2 1) - dns p (update t 2 0) * out w p 2 J (update t 2 0) * X (update t 2 0) = dns p (update t 2 1) * lam p 2 (update t 2 1) * out w p 2 J (update t 2 1) * X (update t 2 1)
  · intro t
    --> t : Fin 3 → ℝ
    have : out w p 2 J (update t 2 0) = 0 := by simp [out, outflow, push0, push1, push2]; right; ring
    simp [this, lam]

lemma coercive {w : V} {m : ℝ} (m0 : 0 < m) (hm : ∀ i, m ≤ w i) {x h : ℝ} (x0 : 0 ≤ x) (x1 : 0 ≤ 1 - x) (h0 : 0 ≤ h) (h1 : 0 ≤ 1 - h) (s : V) :
    (s 1 + s 2) ^ 2 + (s 0 + h * s 2) ^ 2 + ((1 - h) * s 2) ^ 2 ≤ 4 * (bil w x h s s / m) := by
  let d := x * (1 - h) * (1 + h) / 2
  have d0 : 0 ≤ d := by positivity
  let A := (1 + x * h) * (s 1 + s 2) ^ 2 - 2 * x * d * s 1 * s 2
  let B := (1 + x * h) * (s 0 ^ 2 + s 2 ^ 2) + (x * (1 + h * h) + 2 * h) * s 0 * s 2
  let C := (1 + x * h) * ((1 - h + d) * (s 0 + s 1) ^ 2 + (1 + h) * (1 + (1 - x) + x * h) / 2 * (s 0 - s 1) ^ 2) / 2
  have a : (s 1 + s 2) ^ 2 / 4 ≤ A := by
    have : 0 ≤ (1 / 2 + x * h + ((1 - x) * (1 + x) + x ^ 2 * h ^ 2) / 4) * (s 1 + s 2) ^ 2 + x * d / 2 * (s 1 - s 2) ^ 2 := by positivity
    simp only [A, d] at this ⊢; /-> this : 0 ≤ … + x * (x * (1 - h) * (1 + h) / 2) / 2 * (s 1 - s 2) ^ 2  ⊢ (s 1 + s 2) ^ 2 / 4 ≤ (1 + x * h) * (s 1 + s 2) ^ 2 - 2 * x * (x * (1 - h) * (1 + h) / 2) * s 1 * s 2 -/ linarith
  have b : ((s 0 + h * s 2) ^ 2 + ((1 - h) * s 2) ^ 2) / 4 ≤ B := by
    have : 0 ≤ d * (s 0 + h * s 2 + s 2) ^ 2 + (1 / 4 + x * h + (1 - x + x * h ^ 2) / 2) * (s 0 + h * s 2) ^ 2 +
      (1 - h) * ((1 + h) * ((1 - x) / 2) + 1 / 4 + 3 / 4 * h) * s 2 ^ 2 := by positivity
    simp only [B, d] at this ⊢; /-> this : 0 ≤ x * (1 - h) * (1 + h) / 2 * (s 0 + h * s 2 + s 2) ^ 2 + … + …  ⊢ … ≤ (1 + x * h) * (s 0 ^ 2 + s 2 ^ 2) + (x * (1 + h * h) + 2 * h) * s 0 * s 2 -/ linarith
  have c : 0 ≤ w 2 * C := by have := m0.trans_le (hm 2); /-> this : 0 < w 2 -/ positivity
  have e : bil w x h s s = w 0 * A + w 1 * B + w 2 * C := by simp only [bil, push0, push1, push2, A, B, C, d]; ring
  rw [e, ← mul_div_assoc, le_div_iff₀ m0]
  --> ⊢ ((s 1 + s 2) ^ 2 + (s 0 + h * s 2) ^ 2 + ((1 - h) * s 2) ^ 2) * m ≤ 4 * (w 0 * A + w 1 * B + w 2 * C)
  linarith [mul_le_mul (hm 0) a (by positivity) (m0.le.trans (hm 0)), mul_le_mul (hm 1) b (by positivity) (m0.le.trans (hm 1))]

lemma cube_facts (p : Fin 3) {t : V} (ht : Box t) : 0 ≤ ratio p (t 0) (t 1) ∧ ratio p (t 0) (t 1) ≤ 1 ∧ 0 ≤ dns p t ∧ 6 * dns p t ≤ omega p t := by
  obtain ⟨a, a1⟩ := ht 0; obtain ⟨b, b1⟩ := ht 1
  --> a : 0 ≤ t 0;  a1 : t 0 ≤ 1;  b : 0 ≤ t 1;  b1 : t 1 ≤ 1
  have : 0 ≤ dns p t := by unfold dns density; /-> ⊢ 0 ≤ (t 0 ^ if ↑p = 0 then 1 else 0) * t 1 -/ positivity
  exact ⟨by unfold ratio; positivity, mul_le_one₀ (pow_le_one₀ a a1) (by positivity) (pow_le_one₀ b b1), this,
    mul_le_mul_of_nonneg_right (by unfold stretch; split_ifs <;> norm_num) this⟩

/-- The far cube has no trace inequality on the face that it shares with the tube. -/
def share (p μ : Fin 3) : ℝ := if p = 2 ∧ μ = 1 then 0 else 1
lemma trace {w : V} {m : ℝ} (m0 : 0 < m) (hm : ∀ i, m ≤ w i) (hX : ContDiff ℝ 1 X) (p : Fin 3) :
    ∑ μ, faceInt μ (fun t => share p μ * dns p t * (lam p μ t * X t) ^ 2) ≤ ∫ t in Cube, omega p t * (5 * X t ^ 2 + 8 * (cubeKin w p X X t / m)) := by
  let K (t : V) := ![20, -3, -3] p * (ratio p (t 0) (t 1) * X t) ^ 2 + ![10, -6, -6] p * (ratio p (t 0) (t 1) * X t) * (sx p X t 1 + sx p X t 2) +
    ![10, 0, 0] p * (ratio p (t 0) (t 1) * (ratio p (t 0) (t 1) * X t)) * (sx p X t 0 + (1 - t 2) * sx p X t 2) +
    ![1, 1, 0] p * (2 * X t ^ 2 + 4 * X t * (sx p X t 0 + (1 - t 2) * sx p X t 2)) + X t ^ 2 - 2 * X t * (t 2 * sx p X t 2)
  have : Continuous (fun t => dns p t * K t) ∧ ∫ t in Cube, dns p t * K t = ∑ μ, faceInt μ (fun t => share p μ * dns p t * (lam p μ t * X t) ^ 2) := by
    apply divergence (F0 := fun t => t 0 * (share p 0 * dns p t * (lam p 0 t * X t) ^ 2)) (F1 := fun t => t 1 * (share p 1 * dns p t * (lam p 1 t * X t) ^ 2))
      (F2 := fun t => t 2 * (share p 2 * dns p t * (lam p 2 t * X t) ^ 2))
    --> ⊢ HD 0 (fun t => t 0 * (share p 0 * dns p t * (lam p 0 t * X t) ^ 2)) ?m.632
    iterate 3 focus
      simp only [dns, density, lam, ratio]
      (repeat' first | hd_step | with_reducible exact HD.of hX _) <;> skip
    · intro t
      --> t : V  ⊢ (long)
      rcases three p with rfl | rfl | rfl <;> simp [K, share, dns, density, ratio, sx, sv, ka, kb, l1a, l1b, l2a, l2b] <;> ring
    --> ⊢ ∀ (t : Fin 3 → ℝ), update t 0 1 0 * (share p 0 * dns p (update t 0 1) * (lam p 0 (update t 0 1) * X (update t 0 1)) ^ 2) - update t 0 0 0 * (share p 0 * dns p (update t 0 0) * (lam p 0 (update t 0 0) * X (update t 0 0)) ^ 2) = share p 0 * dns p (update t 0 1) * (lam p 0 (update t 0 1) * X (update t 0 1)) ^ 2
    all_goals simp
  have c := hX.continuous; have c' := continuous_cubeKin w p hX hX
  --> c : Continuous X;  c' : Continuous (cubeKin w p X X)
  rw [← this.2]
  --> ⊢ ∫ (t : V) in Cube, dns p t * K t ≤ ∫ (t : V) in Cube, omega p t * (5 * X t ^ 2 + 8 * (cubeKin w p X X t / m))
  refine setIntegral_mono_on (cube_int this.1) (cube_int (by fun_prop)) mCube fun t ht => ?_
  --> t : V;  ht : t ∈ Cube  ⊢ dns p t * K t ≤ omega p t * (5 * X t ^ 2 + 8 * (cubeKin w p X X t / m))
  obtain ⟨x0, x1, d0, d1⟩ := cube_facts p (Box.of ht)
  --> x0 : 0 ≤ ratio (↑p) (t 0) (t 1);  x1 : ratio (↑p) (t 0) (t 1) ≤ 1;  d0 : 0 ≤ dns p t
  --> d1 : 6 * dns p t ≤ omega p t
  obtain ⟨c0, c1⟩ := Box.of ht 2
  --> c0 : 0 ≤ t 2;  c1 : t 2 ≤ 1
  have co := coercive m0 hm x0 (sub_nonneg.2 x1) (sub_nonneg.2 c1) (by linarith) (sx p X t)
  --> co : (sx p X t 1 + sx p X t 2) ^ 2 + (sx p X t 0 + (1 - t 2) * sx p X t 2) ^ 2 + ((1 - (1 - t 2)) * sx p X t 2) ^ 2 ≤ 4 * (bil w (ratio (↑p) (t 0) (t 1)) (1 - t 2) (sx p X t) (sx p X t) / m)
  have le (z : ℝ) : (ratio p (t 0) (t 1) * z) ^ 2 ≤ z ^ 2 := by rw [mul_pow]; /-> ⊢ ratio (↑p) (t 0) (t 1) ^ 2 * z ^ 2 ≤ z ^ 2 -/ exact mul_le_of_le_one_left (sq_nonneg _) (pow_le_one₀ x0 x1)
  replace le := And.intro (le (X t)) (le (ratio p (t 0) (t 1) * X t))
  --> le : (ratio (↑p) (t 0) (t 1) * X t) ^ 2 ≤ X t ^ 2 ∧ (ratio (↑p) (t 0) (t 1) * (ratio (↑p) (t 0) (t 1) * X t)) ^ 2 ≤ (ratio (↑p) (t 0) (t 1) * X t) ^ 2
  rw [sub_sub_cancel] at co
  --> co : … + (t 2 * sx p X t 2) ^ 2 ≤ …
  simp only [K, cubeKin]
  generalize bil w _ _ _ _ / m = e at co ⊢
  --> e : ℝ
  --> co : (sx p X t 1 + sx p X t 2) ^ 2 + (sx p X t 0 + (1 - t 2) * sx p X t 2) ^ 2 + (t 2 * sx p X t 2) ^ 2 ≤ 4 * e
  --> ⊢ dns p t * (![20, -3, -3] p * (ratio (↑p) (t 0) (t 1) * X t) ^ 2 + ![10, -6, -6] p * (ratio (↑p) (t 0) (t 1) * X t) * (sx p X t 1 + sx p X t 2) + ![10, 0, 0] p * (ratio (↑p) (t 0) (t 1) * (ratio (↑p) (t 0) (t 1) * X t)) * (sx p X t 0 + (1 - t 2) * sx p X t 2) + ![1, 1, 0] p * (2 * X t ^ 2 + 4 * X t * (sx p X t 0 + (1 - t 2) * sx p X t 2)) + X t ^ 2 - 2 * X t * (t 2 * sx p X t 2)) ≤ omega p t * (5 * X t ^ 2 + 8 * e)
  generalize sx p X t 1 + sx p X t 2 = a at co ⊢
  --> a : ℝ;  co : a ^ 2 + (sx p X t 0 + (1 - t 2) * sx p X t 2) ^ 2 + (t 2 * sx p X t 2) ^ 2 ≤ 4 * e
  --> ⊢ dns p t * (… + … * a + … + … + X t ^ 2 - 2 * X t * (t 2 * sx p X t 2)) ≤ omega p t * (5 * X t ^ 2 + 8 * e)
  generalize sx p X t 0 + _ = b at co ⊢
  --> b : ℝ;  co : a ^ 2 + b ^ 2 + (t 2 * sx p X t 2) ^ 2 ≤ 4 * e
  --> ⊢ dns p t * (… + … * b + ![1, 1, 0] p * (2 * X t ^ 2 + 4 * X t * b) + X t ^ 2 - 2 * X t * (t 2 * sx p X t 2)) ≤ omega p t * (5 * X t ^ 2 + 8 * e)
  generalize t 2 * sx p X t 2 = d at co ⊢
  --> d : ℝ;  co : a ^ 2 + b ^ 2 + d ^ 2 ≤ 4 * e
  --> ⊢ dns p t * (… - 2 * X t * d) ≤ omega p t * (5 * X t ^ 2 + 8 * e)
  generalize ratio p _ _ * X t = y at le ⊢
  --> y : ℝ;  le : y ^ 2 ≤ X t ^ 2 ∧ (ratio (↑p) (t 0) (t 1) * y) ^ 2 ≤ y ^ 2
  --> ⊢ dns p t * (![20, -3, -3] p * y ^ 2 + ![10, -6, -6] p * y * a + ![10, 0, 0] p * (ratio (↑p) (t 0) (t 1) * y) * b + … + X t ^ 2 - 2 * X t * d) ≤ omega p t * (5 * X t ^ 2 + 8 * e)
  generalize ratio p _ _ * y = v at le ⊢
  --> v : ℝ;  le : y ^ 2 ≤ X t ^ 2 ∧ v ^ 2 ≤ y ^ 2
  --> ⊢ dns p t * (… + ![10, 0, 0] p * v * b + … + X t ^ 2 - 2 * X t * d) ≤ omega p t * (5 * X t ^ 2 + 8 * e)
  generalize X t = z at le ⊢
  --> z : ℝ;  le : y ^ 2 ≤ z ^ 2 ∧ v ^ 2 ≤ y ^ 2
  --> ⊢ dns p t * (… + ![1, 1, 0] p * (2 * z ^ 2 + 4 * z * b) + z ^ 2 - 2 * z * d) ≤ omega p t * (5 * z ^ 2 + 8 * e)
  have e0 : 0 ≤ e := by linarith [sq_nonneg a, sq_nonneg b, sq_nonneg d]
  grw [← d1]; rw [mul_comm 6, mul_assoc _ 6]; gcongr
  --> ⊢ … - 2 * z * d ≤ 6 * (5 * z ^ 2 + 8 * e)
  rcases three p with rfl | rfl | rfl <;> simp only [Matrix.cons_val] <;>
    linarith [sq_nonneg a, sq_nonneg b, sq_nonneg d, sq_nonneg y, sq_nonneg (12 * a - 5 * y), sq_nonneg (a + y), le.1, le.2, sq_nonneg v, sq_nonneg (12 * b - 7 * z), sq_nonneg (12 * b - 7 * v), sq_nonneg (12 * d + z)]

def jump (w : V) (J : Idx → JetMap) (μ : Fin 3) (i : Idx) (t : V) : ℝ := out (w ∘ i.1) i.2 μ (J i) t + out (w ∘ (nb μ i).1) (nb μ i).2 μ (J (nb μ i)) t
def cubeErr (R g : ℝ) (w : V) (J : Idx → JetMap) (i : Idx) : ℝ :=
  3 / 2 * (∫ t in Cube, omega i.2 t * resid R g (w ∘ i.1) i.2 (J i) t ^ 2) + 16 * ∑ μ, faceInt μ fun t => dns i.2 t * jump w J μ i t ^ 2

theorem residual {R : ℝ} (R0 : 0 < R) (g : ℝ) {w : V} {m : ℝ} (m0 : 0 < m) (hm : ∀ i, m ≤ w i) {J : Idx → JetMap} (hJ : ∀ i, Jets (J i)) {φ f : V → ℝ}
    (hφ : Pieces R φ fun i => J i 0 0 0) (hf : Test f) (s : ℝ) :
    2 * s * (TT w φ f - g * PP (near R) φ f) ≤ s ^ 2 * (R ^ 4 * ∑ i, cubeErr R g w J i) + (PP hardy f f + TT w f f / m / 2) := by
  obtain ⟨X, hX, glue⟩ := hf.pieces R
  --> X : Idx → V → ℝ;  hX : Pieces R f X
  --> glue : ∀ (μ : Fin 3) (i : Idx), ∀ t ∈ Cube, X (nb μ i) (update t μ 1) = X i (update t μ 1)
  let A (μ : Fin 3) (i : Idx) := faceInt μ fun t => dns i.2 t * lam i.2 μ t * out (w ∘ i.1) i.2 μ (J i) t * X i t
  let B (μ : Fin 3) (i : Idx) := 16 * s ^ 2 * faceInt μ (fun t => dns i.2 t * jump w J μ i t ^ 2) +
    16⁻¹ * faceInt μ (fun t => share i.2 μ * dns i.2 t * (lam i.2 μ t * X i t) ^ 2)
  have cX (i : Idx) := (hX.smooth i).continuous
  --> cX : ∀ (i : Idx), Continuous (X i)
  have d0 (p μ : Fin 3) {t : V} (ht : t ∈ Cube) := (cube_facts p ((Box.of ht).update μ (x := 1) (by simp))).2.2.1
  --> d0 : ∀ (p μ : Fin 3) {t : V}, t ∈ Cube → 0 ≤ dns p (update t μ 1)
  have B0 (μ : Fin 3) (i : Idx) : 0 ≤ B μ i := by
    have : 0 ≤ share i.2 μ := by unfold share; /-> ⊢ 0 ≤ if i.2 = 2 ∧ μ = 1 then 0 else 1 -/ positivity
    apply add_nonneg <;> refine mul_nonneg (by positivity) (setIntegral_nonneg mCube fun t ht => ?_) <;> have := d0 i.2 μ ht <;> positivity
  have pair (μ : Fin 3) (i : Idx) (h : ¬(i.2 = 2 ∧ μ = 1)) : 2 * s * (A μ i + A μ (nb μ i)) ≤ B μ i := by
    have c1 := (hJ i).out (w ∘ i.1) i.2 μ; have c2 := (hJ (nb μ i)).out (w ∘ (nb μ i).1) (nb μ i).2 μ
    --> c1 : Continuous (out (w ∘ ⇑i.1) i.2 μ (J i))
    --> c2 : Continuous (out (w ∘ ⇑(nb μ i).1) (nb μ i).2 μ (J (nb μ i)))
    simp only [A, B, faceInt, jump, share, if_neg h]
    generalize out (w ∘ i.1) i.2 μ (J i) = o1 at c1; generalize out (w ∘ (nb μ i).1) (nb μ i).2 μ (J (nb μ i)) = o2 at c2
    --> o1 : V → ℝ;  c1 : Continuous o1;  o2 : V → ℝ;  c2 : Continuous o2  ⊢ (long)
    rw [← integral_add (cube_int (by fun_prop)) (cube_int (by fun_prop))]
    simp only [← integral_const_mul]
    rw [← integral_add (cube_int (by fun_prop)) (cube_int (by fun_prop))]
    refine setIntegral_mono_on (cube_int (by fun_prop)) (cube_int (by fun_prop)) mCube fun t ht => ?_
    --> t : V;  ht : t ∈ Cube
    --> ⊢ 2 * s * (dns i.2 (update t μ 1) * lam i.2 μ (update t μ 1) * o1 (update t μ 1) * X i (update t μ 1) + dns (nb μ i).2 (update t μ 1) * lam (nb μ i).2 μ (update t μ 1) * o2 (update t μ 1) * X (nb μ i) (update t μ 1)) ≤ 16 * s ^ 2 * (dns i.2 (update t μ 1) * (o1 (update t μ 1) + o2 (update t μ 1)) ^ 2) + 16⁻¹ * (1 * dns i.2 (update t μ 1) * (lam i.2 μ (update t μ 1) * X i (update t μ 1)) ^ 2)
    have e (p : Fin 3) : dns (np μ p) (update t μ 1) * lam (np μ p) μ (update t μ 1) = dns p (update t μ 1) * lam p μ (update t μ 1) := by
      rcases three p with rfl | rfl | rfl <;> rcases three μ with rfl | rfl | rfl <;> simp [np, dns, lam, density, ratio]
    rw [glue μ i t ht, show (nb μ i).2 = np μ i.2 from rfl, e]
    --> ⊢ 2 * s * (… + dns i.2 (update t μ 1) * lam i.2 μ (update t μ 1) * o2 (update t μ 1) * X i (update t μ 1)) ≤ …
    have := d0 i.2 μ ht
    --> this : 0 ≤ dns i.2 (update t μ 1)
    generalize update t μ 1 = u at this
    --> u : Fin 3 → ℝ;  this : 0 ≤ dns i.2 u
    --> ⊢ 2 * s * (dns i.2 u * lam i.2 μ u * o1 u * X i u + dns i.2 u * lam i.2 μ u * o2 u * X i u) ≤ 16 * s ^ 2 * (dns i.2 u * (o1 u + o2 u) ^ 2) + 16⁻¹ * (1 * dns i.2 u * (lam i.2 μ u * X i u) ^ 2)
    linarith [mul_nonneg this (sq_nonneg (16 * s * (o1 u + o2 u) - lam i.2 μ u * X i u))]
  have faces (μ : Fin 3) : ∑ i, (2 * s * A μ i - B μ i) ≤ 0 := by
    have e := (Involutive.bijective (nb_nb μ)).sum_comp fun i => 2 * s * A μ i - B μ i
    --> e : ∑ i, (2 * s * A μ (nb μ i) - B μ (nb μ i)) = ∑ i, (2 * s * A μ i - B μ i)
    have : ∑ i, ((2 * s * A μ i - B μ i) + (2 * s * A μ (nb μ i) - B μ (nb μ i))) ≤ 0 := Finset.sum_nonpos fun i _ => by
      --> i : Idx;  x✝ : i ∈ Finset.univ  ⊢ 2 * s * A μ i - B μ i + (2 * s * A μ (nb μ i) - B μ (nb μ i)) ≤ 0
      rcases (by decide : ∀ p μ : Fin 3, ¬(p = 2 ∧ μ = 1) ∨ ¬(np μ p = 2 ∧ μ = 1)) i.2 μ with h | h
      --> h : ¬(i.2 = 2 ∧ μ = 1)
      · linarith [pair μ i h, B0 μ (nb μ i)]
      --> h : ¬(np μ i.2 = 2 ∧ μ = 1)
      · have := pair μ (nb μ i) h; rw [nb_nb] at this; /-> this : 2 * s * (A μ (nb μ i) + A μ i) ≤ B μ (nb μ i) -/ linarith [B0 μ i]
    rw [Finset.sum_add_distrib, e] at this; /-> this : ∑ x, (2 * s * A μ x - B μ x) + ∑ i, (2 * s * A μ i - B μ i) ≤ 0 -/ linarith
  have total := Finset.sum_nonpos (s := .univ) fun μ _ => faces μ
  --> total : ∑ i, ∑ i_1, (2 * s * A i i_1 - B i i_1) ≤ 0
  rw [Finset.sum_comm] at total
  --> total : ∑ y, ∑ x, (2 * s * A x y - B x y) ≤ 0
  have each (i : Idx) : 2 * s * ((∫ t in Cube, omega i.2 t * cubeKin (w ∘ i.1) i.2 (J i 0 0 0) (X i) t) - g * ∫ t in Cube, omega i.2 t * (cubePot R i.2 t * J i 0 0 0 t * X i t)) ≤
      s ^ 2 * cubeErr R g w J i + ((∫ t in Cube, omega i.2 t * (cubeHardy i.2 t * X i t * X i t)) + m⁻¹ / 2 * ∫ t in Cube, omega i.2 t * cubeKin (w ∘ i.1) i.2 (X i) (X i) t) +
      ∑ μ, (2 * s * A μ i - B μ i) := by
    have G := green (hJ i) (hX.smooth i) (w ∘ i.1) i.2
    --> G : ∫ (t : V) in Cube, omega i.2 t * (cubeKin (w ∘ ⇑i.1) i.2 (J i 0 0 0) (X i) t - lap (w ∘ ⇑i.1) i.2 (J i) t * X i t) = ∑ μ, faceInt μ fun t => dns i.2 t * lam i.2 μ t * out (w ∘ ⇑i.1) i.2 μ (J i) t * X i t
    have T := trace (w := w ∘ i.1) m0 (fun k => hm _) (hX.smooth i) i.2
    --> T : (∑ μ, faceInt μ fun t => share i.2 μ * dns i.2 t * (lam i.2 μ t * X i t) ^ 2) ≤ ∫ (t : V) in Cube, omega i.2 t * (5 * X i t ^ 2 + 8 * (cubeKin (w ∘ ⇑i.1) i.2 (X i) (X i) t / m))
    have c1 := continuous_cubeKin (w ∘ i.1) i.2 (hJ i).smooth (hX.smooth i); have c2 := continuous_cubeKin (w ∘ i.1) i.2 (hX.smooth i) (hX.smooth i)
    --> c1 : Continuous (cubeKin (w ∘ ⇑i.1) i.2 (J i 0 0 0) (X i))
    --> c2 : Continuous (cubeKin (w ∘ ⇑i.1) i.2 (X i) (X i))
    have c3 := (hJ i).lap (w ∘ i.1) i.2; have c4 := (hJ i).c 0 0 0; have c5 := cX i
    --> c3 : Continuous (lap (w ∘ ⇑i.1) i.2 (J i));  c4 : Continuous (J i 0 0 0);  c5 : Continuous (X i)
    simp only [A, B, Finset.sum_sub_distrib, Finset.sum_add_distrib, ← Finset.mul_sum, ← G, cubeErr, resid]
    generalize cubeKin (w ∘ i.1) i.2 (J i 0 0 0) (X i) = k1 at c1
    --> k1 : V → ℝ;  c1 : Continuous k1  ⊢ (long)
    generalize cubeKin (w ∘ i.1) i.2 (X i) (X i) = k2 at c2 T
    --> k2 : V → ℝ;  c2 : Continuous k2
    --> T : … ≤ ∫ (t : V) in Cube, omega i.2 t * (5 * X i t ^ 2 + 8 * (k2 t / m))  ⊢ (long)
    generalize lap (w ∘ i.1) i.2 (J i) = l at c3
    --> l : V → ℝ;  c3 : Continuous l  ⊢ (long)
    generalize J i 0 0 0 = u at c4
    --> u : V → ℝ;  c4 : Continuous u  ⊢ (long)
    generalize X i = x at c5 T
    --> x : V → ℝ;  c5 : Continuous x
    --> T : (∑ μ, faceInt μ fun t => share i.2 μ * dns i.2 t * (lam i.2 μ t * x t) ^ 2) ≤ ∫ (t : V) in Cube, omega i.2 t * (5 * x t ^ 2 + 8 * (k2 t / m))
    --> ⊢ (long)
    suffices 2 * s * (∫ t in Cube, omega i.2 t * k1 t) + 16⁻¹ * (∫ t in Cube, omega i.2 t * (5 * x t ^ 2 + 8 * (k2 t / m))) ≤
        2 * s * g * (∫ t in Cube, omega i.2 t * (cubePot R i.2 t * u t * x t)) + 3 / 2 * s ^ 2 * (∫ t in Cube, omega i.2 t * (l t - g * (cubePot R i.2 t * u t)) ^ 2) +
        (∫ t in Cube, omega i.2 t * (cubeHardy i.2 t * x t * x t)) + m⁻¹ / 2 * (∫ t in Cube, omega i.2 t * k2 t) + 2 * s * ∫ t in Cube, omega i.2 t * (k1 t - l t * x t) by linarith
    simp only [← integral_const_mul]
    iterate 5 rw [← integral_add (cube_int (by fun_prop)) (cube_int (by fun_prop))]
    --> ⊢ ∫ (a : V) in Cube, 2 * s * (omega i.2 a * k1 a) + 16⁻¹ * (omega i.2 a * (5 * x a ^ 2 + 8 * (k2 a / m))) ≤ ∫ (a : V) in Cube, 2 * s * g * (omega i.2 a * (cubePot R i.2 a * u a * x a)) + 3 / 2 * s ^ 2 * (omega i.2 a * (l a - g * (cubePot R i.2 a * u a)) ^ 2) + omega i.2 a * (cubeHardy i.2 a * x a * x a) + m⁻¹ / 2 * (omega i.2 a * k2 a) + 2 * s * (omega i.2 a * (k1 a - l a * x a))
    refine setIntegral_mono_on (cube_int (by fun_prop)) (cube_int (by fun_prop)) mCube fun t ht => ?_
    --> t : V;  ht : t ∈ Cube
    --> ⊢ 2 * s * (omega i.2 t * k1 t) + 16⁻¹ * (omega i.2 t * (5 * x t ^ 2 + 8 * (k2 t / m))) ≤ 2 * s * g * (omega i.2 t * (cubePot R i.2 t * u t * x t)) + 3 / 2 * s ^ 2 * (omega i.2 t * (l t - g * (cubePot R i.2 t * u t)) ^ 2) + omega i.2 t * (cubeHardy i.2 t * x t * x t) + m⁻¹ / 2 * (omega i.2 t * k2 t) + 2 * s * (omega i.2 t * (k1 t - l t * x t))
    obtain ⟨x0, _, a, b⟩ := cube_facts i.2 (Box.of ht)
    --> x0 : 0 ≤ ratio (↑i.2) (t 0) (t 1);  left✝ : ratio (↑i.2) (t 0) (t 1) ≤ 1;  a : 0 ≤ dns i.2 t
    --> b : 6 * dns i.2 t ≤ omega i.2 t
    have o : 0 ≤ omega i.2 t := by linarith
    have := sub_nonneg.2 (Box.of ht 2).2
    --> this : 0 ≤ 1 - t 2
    have : 0 ≤ omega i.2 t * ((3 * s * (l t - g * (cubePot R i.2 t * u t)) - 2 * x t) ^ 2 / 6 + (1 / 48 + ratio i.2 (t 0) (t 1) * (1 - t 2)) * x t ^ 2) := by positivity
    simp only [cubeHardy, div_eq_mul_inv _ m]; /-> ⊢ 2 * s * (omega i.2 t * k1 t) + 16⁻¹ * (omega i.2 t * (5 * x t ^ 2 + 8 * (k2 t * m⁻¹))) ≤ … + omega i.2 t * ((1 + ratio (↑i.2) (t 0) (t 1) * (1 - t 2)) * x t * x t) + m⁻¹ / 2 * (omega i.2 t * k2 t) + … -/ linarith
  have := Finset.sum_le_sum (s := .univ) fun i _ => each i
  --> this : ∑ i, 2 * s * ((∫ (t : V) in Cube, omega i.2 t * cubeKin (w ∘ ⇑i.1) i.2 (J i 0 0 0) (X i) t) - g * ∫ (t : V) in Cube, omega i.2 t * (cubePot R i.2 t * J i 0 0 0 t * X i t)) ≤ ∑ i, (s ^ 2 * cubeErr R g w J i + ((∫ (t : V) in Cube, omega i.2 t * (cubeHardy i.2 t * X i t * X i t)) + m⁻¹ / 2 * ∫ (t : V) in Cube, omega i.2 t * cubeKin (w ∘ ⇑i.1) i.2 (X i) (X i) t) + ∑ μ, (2 * s * A μ i - B μ i))
  rw [Finset.sum_add_distrib] at this
  --> this : … ≤ ∑ x, (s ^ 2 * cubeErr R g w J x + ((∫ (t : V) in Cube, omega x.2 t * (cubeHardy x.2 t * X x t * X x t)) + m⁻¹ / 2 * ∫ (t : V) in Cube, omega x.2 t * cubeKin (w ∘ ⇑x.1) x.2 (X x) (X x) t)) + ∑ x, ∑ μ, (2 * s * A μ x - B μ x)
  grw [total] at this
  --> this : ∑ i, 2 * s * ((∫ (t : V) in Cube, omega i.2 t * cubeKin (w ∘ ⇑i.1) i.2 (J i 0 0 0) (X i) t) - g * ∫ (t : V) in Cube, omega i.2 t * (cubePot R i.2 t * J i 0 0 0 t * X i t)) ≤ ∑ x, (s ^ 2 * cubeErr R g w J x + ((∫ (t : V) in Cube, omega x.2 t * (cubeHardy x.2 t * X x t * X x t)) + m⁻¹ / 2 * ∫ (t : V) in Cube, omega x.2 t * cubeKin (w ∘ ⇑x.1) x.2 (X x) (X x) t)) + 0
  simp only [Finset.sum_sub_distrib, Finset.sum_add_distrib, ← Finset.mul_sum] at this
  --> this : 2 * s * ((∑ x, ∫ (t : V) in Cube, omega x.2 t * cubeKin (w ∘ ⇑x.1) x.2 (J x 0 0 0) (X x) t) - g * ∑ i, …) ≤ s ^ 2 * ∑ i, cubeErr R g w J i + ((∑ x, ∫ (t : V) in Cube, …) + m⁻¹ / 2 * ∑ i, ∫ (t : V) in Cube, omega i.2 t * cubeKin (w ∘ ⇑i.1) i.2 (X i) (X i) t) + 0
  rw [(hφ.kinetic R0 w hX).2, (hX.kinetic R0 w hX).2, hφ.near R0 hX, (hX.hardy R0).2, div_eq_mul_inv _ m]
  --> ⊢ 2 * s * ((R ^ 4 * ∑ i, ∫ (t : V) in Cube, omega i.2 t * cubeKin (w ∘ ⇑i.1) i.2 (J i 0 0 0) (X i) t) - g * (R ^ 4 * ∑ i, ∫ (t : V) in Cube, omega i.2 t * (cubePot R i.2 t * J i 0 0 0 t * X i t))) ≤ … + ((R ^ 4 * ∑ i, ∫ (t : V) in Cube, omega i.2 t * (cubeHardy i.2 t * X i t * X i t)) + (R ^ 4 * ∑ i, ∫ (t : V) in Cube, omega i.2 t * cubeKin (w ∘ ⇑i.1) i.2 (X i) (X i) t) * m⁻¹ / 2)
  linarith [mul_le_mul_of_nonneg_left this (pow_pos R0 4).le]
end Y
end
/-! # Bounds on the integrands in the complex plane -/
noncomputable section
namespace Y
open MeasureTheory Set Filter Topology Real Numerics Function

def reach (ax : ℕ) : ℝ := if ax = 0 then 0.01903 else if ax = 1 then 0.064 else if ax = 4 then 1 else 0.28
lemma cosh_reach {ax : ℕ} {t : ℝ} (t0 : 0 < t) (h : t ≤ widest ax) : cosh t ≤ 1 + 2 * reach ax := by
  refine (cosh_le_cosh.2 (abs_le_abs_of_nonneg t0.le h)).trans ?_
  --> ⊢ cosh (widest ax) ≤ 1 + 2 * reach ax
  have k (x c : ℝ) (hx : |x| ≤ 1) (h : 1 + x ^ 2 / 2 + x ^ 4 / 24 + x ^ 6 / 600 ≤ c) : cosh x ≤ c := by
    have a := (abs_le.1 (exp_bound hx (n := 6) (by norm_num))).2
    --> a : rexp x - ∑ m ∈ Finset.range 6, x ^ m / ↑m.factorial ≤ |x| ^ 6 * (↑(Nat.succ 6) / (↑(Nat.factorial 6) * ↑6))
    have b := (abs_le.1 (exp_bound (x := -x) (by simpa) (n := 6) (by norm_num))).2
    --> b : rexp (-x) - ∑ m ∈ Finset.range 6, (-x) ^ m / ↑m.factorial ≤ |(-x)| ^ 6 * (↑(Nat.succ 6) / (↑(Nat.factorial 6) * ↑6))
    norm_num [Finset.sum_range_succ, Nat.factorial, Even.pow_abs (by decide : Even 6)] at a b
    --> a : rexp x ≤ x ^ 6 * (7 / 4320) + (1 + x + x ^ 2 / 2 + x ^ 3 / 6 + x ^ 4 / 24 + x ^ 5 / 120)
    --> b : rexp (-x) ≤ x ^ 6 * (7 / 4320) + (1 + -x + x ^ 2 / 2 + (-x) ^ 3 / 6 + x ^ 4 / 24 + (-x) ^ 5 / 120)
    rw [cosh_eq]; /-> ⊢ (rexp x + rexp (-x)) / 2 ≤ c -/ linarith [show 0 ≤ x ^ 6 by positivity]
  unfold widest reach; split_ifs
  pick_goal 3
  --> h✝² : ¬ax = 0;  h✝¹ : ¬ax = 1;  h✝ : ax = 4  ⊢ cosh 1.75 ≤ 1 + 2 * 1
  · rw [show (1.75 : ℝ) = 2 * 0.875 by norm_num, cosh_two_mul, sinh_sq]
    --> ⊢ cosh 0.875 ^ 2 + (cosh 0.875 ^ 2 - 1) ≤ 1 + 2 * 1
    nlinarith [k 0.875 1.41 (by norm_num [abs_le]) (by norm_num), cosh_pos 0.875]
  --> h✝ : ax = 0  ⊢ cosh 0.275 ≤ 1 + 2 * 1903e-5
  all_goals exact k _ _ (by norm_num [abs_le]) (by norm_num)
lemma ell_root {z : ℂ} {t c : ℝ} (hz : |z.im| ≤ t) (h : cosh t ≤ 1 + 2 * c) : ∃ u : ℂ, ell z = u ^ 2 ∧ u.im ^ 2 ≤ c := by
  refine ⟨Complex.cos (z / 2), by rw [Complex.cos_sq, ell]; ring_nf, ?_⟩
  --> ⊢ (Complex.cos (z / 2)).im ^ 2 ≤ c
  have e : (Complex.cos (z / 2)).im = -(sin (z / 2).re * sinh (z / 2).im) := by
    rw [Complex.cos_eq (z / 2)]; generalize (z / 2).re = a; generalize (z / 2).im = b; /-> a b : ℝ  ⊢ (Complex.cos ↑a * Complex.cosh ↑b - Complex.sin ↑a * Complex.sinh ↑b * Complex.I).im = -(sin a * sinh b) -/ simp [Complex.sin_ofReal_re, Complex.sinh_ofReal_re]
  have := cosh_le_cosh.2 (hz.trans (le_abs_self t))
  --> this : cosh z.im ≤ cosh t
  rw [show z.im = 2 * (z / 2).im by simp; ring, cosh_two_mul, cosh_sq] at this
  --> this : sinh (z / 2).im ^ 2 + 1 + sinh (z / 2).im ^ 2 ≤ cosh t
  rw [e, neg_sq, mul_pow]; grw [sin_sq_le_one]; /-> ⊢ 1 * sinh (z / 2).im ^ 2 ≤ c -/ linarith
variable {T : V}
lemma An.coord (i : Fin 3) {c : ℝ} (h : cosh (T i) ≤ 1 + 2 * c) : An T (fun t => t i) (1 + c) := by
  refine ⟨by fun_prop, fun μ t ht => ?_⟩
  --> μ : Fin 3;  t : V;  ht : Box t  ⊢ An1 (T μ) (fun s => update t μ s i) (1 + c)
  by_cases e : i = μ
  --> e : i = μ
  · subst e
    --> ⊢ An1 (T i) (fun s => update t i s i) (1 + c)
    refine ⟨id, differentiable_id, by simp, fun z hz => ?_⟩
    --> z : ℂ;  hz : |z.im| ≤ T i  ⊢ ‖id (ell z)‖ ≤ 1 + c
    rw [id, ell, norm_div]; grw [norm_add_le, norm_cos_le z hz]; norm_num; /-> ⊢ (1 + cosh (T i)) / 2 ≤ 1 + c -/ linarith
  --> e : ¬i = μ
  · refine ⟨fun _ => t i, by fun_prop, by simp [e], fun z hz => ?_⟩
    --> z : ℂ;  hz : |z.im| ≤ T μ  ⊢ ‖(fun x => ↑(t i)) (ell z)‖ ≤ 1 + c
    simp [abs_of_nonneg (ht i).1]; /-> ⊢ t i ≤ 1 + c -/ linarith [(ht i).2, one_le_cosh (T i)]
lemma an_exp (n : ℕ) {α β γ : ℝ} (h0 : n = 0 ∨ n = 5 ∧ cosh (T 0) ≤ 1 + 2 * 0.01903) (h1 : cosh (T 1) ≤ 1 + 2 * 0.064) (h2 : cosh (T 2) ≤ 1 + 2 * 1)
    (b0 : 0 ≤ β) (c0 : 0 ≤ γ) (ca : γ ≤ α) (a1 : α ≤ 280) (b1 : β + γ ≤ 280) :
    An T (fun t => exp (-(t 0 ^ n * (α + (β + γ * (1 - t 2)) * t 1 ^ 2)))) 23000 := by
  have k {t : ℝ} {f : ℝ → ℝ} (F : ℂ → ℂ) (d : Differentiable ℂ F) (e : ∀ x : ℝ, F x = f x) (le : ∀ z : ℂ, |z.im| ≤ t → -10 ≤ (F (ell z)).re) : An1 t (fun s => exp (-f s)) 23000 := by
    refine ⟨fun z => Complex.exp (-F z), by fun_prop, by simp [e], fun z hz => ?_⟩
    --> z : ℂ;  hz : |z.im| ≤ t  ⊢ ‖(fun z => Complex.exp (-F z)) (ell z)‖ ≤ 23000
    rw [Complex.norm_exp]
    --> ⊢ rexp (-F (ell z)).re ≤ 23000
    calc _ ≤ exp 1 ^ 10 := by rw [← exp_nat_mul]; gcongr; simp; /-> ⊢ -(F (ell z)).re ≤ 10 -/ linarith [le z hz]
      _ ≤ _ := by grw [exp_one_lt_d9]; /-> ⊢ 2.7182818286 ^ 10 ≤ 23000 -/ norm_num
  refine ⟨by fun_prop, fun μ t ht => ?_⟩
  --> μ : Fin 3;  t : V;  ht : Box t
  --> ⊢ An1 (T μ) (fun s => rexp (-(update t μ s 0 ^ n * (α + (β + γ * (1 - update t μ s 2)) * update t μ s 1 ^ 2)))) 23000
  obtain ⟨⟨x0, x1⟩, ⟨y0, y1⟩, z0, z1⟩ := all3.1 ht
  --> x0 : 0 ≤ t 0;  x1 : t 0 ≤ 1;  y0 : 0 ≤ t 1;  y1 : t 1 ≤ 1;  z0 : 0 ≤ t 2;  z1 : t 2 ≤ 1
  have a0 := c0.trans ca
  --> a0 : 0 ≤ α
  have p0 := pow_nonneg x0 n; have p1 := pow_le_one₀ (n := n) x0 x1
  --> p0 : 0 ≤ t 0 ^ n;  p1 : t 0 ^ n ≤ 1
  have k0 : 0 ≤ β + γ * (1 - t 2) := by nlinarith
  have k1 : β + γ * (1 - t 2) ≤ 280 := by nlinarith
  rcases three μ with rfl | rfl | rfl
  --> ⊢ An1 (T 0) (fun s => rexp (-(update t 0 s 0 ^ n * (α + (β + γ * (1 - update t 0 s 2)) * update t 0 s 1 ^ 2)))) 23000
  · refine k (fun z => (α + (β + γ * (1 - t 2)) * t 1 ^ 2 : ℝ) * z ^ n) (by fun_prop) (fun x => by simp; ring) fun z hz => ?_
    --> z : ℂ;  hz : |z.im| ≤ T 0  ⊢ -10 ≤ (↑(α + (β + γ * (1 - t 2)) * t 1 ^ 2) * ell z ^ n).re
    have l0 : 0 ≤ α + (β + γ * (1 - t 2)) * t 1 ^ 2 := by positivity
    have l1 : α + (β + γ * (1 - t 2)) * t 1 ^ 2 ≤ 560 := by grw [a1, k1, y1]; /-> ⊢ 280 + 280 * 1 ^ 2 ≤ 560 -/ norm_num
    rw [Complex.re_ofReal_mul]
    --> ⊢ -10 ≤ (α + (β + γ * (1 - t 2)) * t 1 ^ 2) * (ell z ^ n).re
    generalize α + _ = l at l0 l1
    --> l : ℝ;  l0 : 0 ≤ l;  l1 : l ≤ 560  ⊢ -10 ≤ l * (ell z ^ n).re
    rcases h0 with rfl | ⟨rfl, h0⟩
    --> p0 : 0 ≤ t 0 ^ 0;  p1 : t 0 ^ 0 ≤ 1  ⊢ -10 ≤ l * (ell z ^ 0).re
    · simp; /-> ⊢ -10 ≤ l -/ linarith
    --> h0 : cosh (T 0) ≤ 1 + 2 * 1903e-5;  p0 : 0 ≤ t 0 ^ 5;  p1 : t 0 ^ 5 ≤ 1  ⊢ -10 ≤ l * (ell z ^ 5).re
    obtain ⟨u, e, le⟩ := ell_root hz h0
    --> u : ℂ;  e : ell z = u ^ 2;  le : u.im ^ 2 ≤ 1903e-5
    have : -7100000 * (u.im ^ 2) ^ 5 ≤ (ell z ^ 5).re := by
      rw [e]; simp only [pow_succ, pow_zero, one_mul, Complex.mul_re, Complex.mul_im]
      generalize u.re = a; generalize u.im = b
      --> a b : ℝ  ⊢ (long)
      linarith [show 0 ≤ (a ^ 2 - 3217 / 100 * b ^ 2) ^ 2 * (a ^ 6 + 967/50 * a ^ 4 * b ^ 2 + 4194267/10000 * a ^ 2 * b ^ 4 + 845096969/125000 * b ^ 6) +
        19297743121/20000000 * a ^ 2 * b ^ 8 + 129015004188759/1250000000 * b ^ 10 by positivity]
    have le : (u.im ^ 2) ^ 5 ≤ 0.01903 ^ 5 := by gcongr
    have : -1 / 56 ≤ (ell z ^ 5).re := by linarith
    nlinarith
  --> ⊢ An1 (T 1) (fun s => rexp (-(update t 1 s 0 ^ n * (α + (β + γ * (1 - update t 1 s 2)) * update t 1 s 1 ^ 2)))) 23000
  · refine k (fun z => (t 0 ^ n : ℝ) * (α + (β + γ * (1 - t 2) : ℝ) * z ^ 2)) (by fun_prop) (fun x => by simp) fun z hz => ?_
    --> z : ℂ;  hz : |z.im| ≤ T 1  ⊢ -10 ≤ (↑(t 0 ^ n) * (↑α + ↑(β + γ * (1 - t 2)) * ell z ^ 2)).re
    rw [Complex.re_ofReal_mul, Complex.add_re, Complex.re_ofReal_mul, Complex.ofReal_re]
    --> ⊢ -10 ≤ t 0 ^ n * (α + (β + γ * (1 - t 2)) * (ell z ^ 2).re)
    obtain ⟨u, e, le⟩ := ell_root hz h1
    --> u : ℂ;  e : ell z = u ^ 2;  le : u.im ^ 2 ≤ 64e-3
    have le : (u.im ^ 2) ^ 2 ≤ 0.064 ^ 2 := by gcongr
    have : -1 / 28 ≤ (ell z ^ 2).re := by
      rw [e]; simp only [sq, Complex.mul_re, Complex.mul_im]; /-> ⊢ -1 / 28 ≤ (u.re * u.re - u.im * u.im) * (u.re * u.re - u.im * u.im) - (u.re * u.im + u.im * u.re) * (u.re * u.im + u.im * u.re) -/ linarith [sq_nonneg (u.re ^ 2 - 3 * u.im ^ 2)]
    generalize β + _ = l at k0 k1
    --> l : ℝ;  k0 : 0 ≤ l;  k1 : l ≤ 280  ⊢ -10 ≤ t 0 ^ n * (α + l * (ell z ^ 2).re)
    have : -10 ≤ α + l * (ell z ^ 2).re := by nlinarith
    nlinarith
  --> ⊢ An1 (T 2) (fun s => rexp (-(update t 2 s 0 ^ n * (α + (β + γ * (1 - update t 2 s 2)) * update t 2 s 1 ^ 2)))) 23000
  · refine k (fun z => (t 0 ^ n : ℝ) * ((α + β * t 1 ^ 2 : ℝ) + (γ * t 1 ^ 2 : ℝ) * (1 - z))) (by fun_prop) (fun x => by simp; left; ring) fun z hz => ?_
    --> z : ℂ;  hz : |z.im| ≤ T 2
    --> ⊢ -10 ≤ (↑(t 0 ^ n) * (↑(α + β * t 1 ^ 2) + ↑(γ * t 1 ^ 2) * (1 - ell z))).re
    rw [Complex.re_ofReal_mul, Complex.add_re, Complex.re_ofReal_mul, Complex.ofReal_re]
    --> ⊢ -10 ≤ t 0 ^ n * (α + β * t 1 ^ 2 + γ * t 1 ^ 2 * (1 - ell z).re)
    have : -1 ≤ (1 - ell z).re := by simp [ell]; /-> ⊢ (1 + (Complex.cos z).re) / 2 ≤ 1 + 1 -/ linarith [(Complex.re_le_norm _).trans (norm_cos_le z hz)]
    refine le_trans (by norm_num) (mul_nonneg p0 ?_)
    --> ⊢ 0 ≤ α + β * t 1 ^ 2 + γ * t 1 ^ 2 * (1 - ell z).re
    grw [← this]
    --> ⊢ 0 ≤ α + β * t 1 ^ 2 + γ * t 1 ^ 2 * -1
    linarith [mul_le_mul_of_nonneg_left (pow_le_one₀ (n := 2) y0 y1) c0, mul_nonneg b0 (sq_nonneg (t 1))]

lemma An.le {c d : ℝ} (h0 : 0 ≤ c) (h : c ≤ d) : An T (fun _ => c) d := (An.const c).mono (by rwa [abs_of_nonneg h0])
macro "an_auto" : tactic => `(tactic| repeat' with_reducible first
  | assumption | apply An.add | apply An.sub | apply An.mul | apply An.neg | apply An.div | apply An.pow | exact An.const _)

structure Bounded (T : V) (p : Fin 3) (w : V) (J : JetMap) (M : ℝ) : Prop where
  ell : ∀ μ : Fin 3, cosh (T μ) ≤ 1 + 2 * reach (axis p μ)
  wt : ∀ i, 0 ≤ w i ∧ w i ≤ 2
  M0 : 0 ≤ M
variable {p : Fin 3} {w : V} {J : JetMap} {M : ℝ}
def Below (T : V) (J : JetMap) (M : ℝ) : Prop := ∀ i j k, i + j + k ≤ 2 → An T (fun t => J i j k t) (M / 100 ^ (2 - (i + j + k)))

lemma Bounded.simple (b : Bounded T p w J M) : An T (omega p) 12 ∧ An T (dns p) 2 ∧ An T (fun t => ratio p (t 0) (t 1)) 2.4 ∧
    An T (fun t => t 0) 1.28 ∧ An T (fun t => t 1) 1.28 ∧ An T (fun t => t 2) 2 ∧ An T (fun _ => ka p) 9 ∧ An T (fun _ => kb p) 7 ∧
    An T (fun _ => l1a p) 0.5 ∧ An T (fun _ => l1b p) 0.5 ∧ An T (fun _ => l2a p) 0.5 ∧ An T (fun _ => l2b p) 0.5 ∧ An T (fun _ => stretch p) 10 := by
  have := An.coord 0 (b.ell 0); have := An.coord 1 (b.ell 1); have := An.coord 2 (b.ell 2)
  --> this✝¹ : An T (fun t => t 0) (1 + reach (axis ↑p ↑0))
  --> this✝ : An T (fun t => t 1) (1 + reach (axis ↑p ↑1))
  --> this : An T (fun t => t 2) (1 + reach (axis ↑p ↑2))
  unfold omega dns density ratio
  --> ⊢ An T (fun t => stretch ↑p * ((t 0 ^ if ↑p = 0 then 1 else 0) * t 1)) 12 ∧ An T (fun t => (t 0 ^ if ↑p = 0 then 1 else 0) * t 1) 2 ∧ An T (fun t => (t 0 ^ if ↑p = 0 then 0 else 3) * t 1 ^ if ↑p = 2 then 0 else 2) 2.4 ∧ …
  refine ⟨?_, ?_, ?_, ?_, ?_, ?_, ?_, ?_, ?_, ?_, ?_, ?_, ?_⟩
  --> ⊢ An T (fun t => stretch ↑p * ((t 0 ^ if ↑p = 0 then 1 else 0) * t 1)) 12
  all_goals
    apply An.mono
    · an_auto
    rcases three p with rfl | rfl | rfl <;> norm_num [reach, axis, stretch, ka, kb, l1a, l1b, l2a, l2b, abs_le]
lemma Bounded.all (b : Bounded T p w J M) (h : Below T J M) : An T (lap w p J) (2e4 * M) ∧ An T (ener w p J) (1e4 * M ^ 2) ∧ ∀ μ, An T (out w p μ J) (1e4 * M) := by
  obtain ⟨-, -, _, _, _, _, _, _, _, _, _, _, _⟩ := b.simple
  --> left✝⁹ : An T (fun t => ratio (↑p) (t 0) (t 1)) 2.4;  left✝⁸ : An T (fun t => t 0) 1.28
  --> left✝⁷ : An T (fun t => t 1) 1.28;  left✝⁶ : An T (fun t => t 2) 2;  left✝⁵ : An T (fun x => ka ↑p) 9
  --> left✝⁴ : An T (fun x => kb ↑p) 7;  left✝³ : An T (fun x => l1a ↑p) 0.5
  --> left✝² : An T (fun x => l1b ↑p) 0.5;  left✝¹ : An T (fun x => l2a ↑p) 0.5
  --> left✝ : An T (fun x => l2b ↑p) 0.5;  right✝ : An T (fun x => stretch ↑p) 10
  obtain ⟨_, _, _⟩ := all3.1 fun i => An.le (T := T) (b.wt i).1 (b.wt i).2
  --> left✝¹ : An T (fun x => w 0) 2;  left✝ : An T (fun x => w 1) 2;  right✝ : An T (fun x => w 2) 2
  have := h 0 0 0 (by decide); have := h 1 0 0 (by decide); have := h 0 1 0 (by decide); have := h 0 0 1 (by decide); have := h 2 0 0 (by decide)
  --> this✝³ : An T (fun t => J 0 0 0 t) (M / 100 ^ (2 - (0 + 0 + 0)))
  --> this✝² : An T (fun t => J 1 0 0 t) (M / 100 ^ (2 - (1 + 0 + 0)))
  --> this✝¹ : An T (fun t => J 0 1 0 t) (M / 100 ^ (2 - (0 + 1 + 0)))
  --> this✝ : An T (fun t => J 0 0 1 t) (M / 100 ^ (2 - (0 + 0 + 1)))
  --> this : An T (fun t => J 2 0 0 t) (M / 100 ^ (2 - (2 + 0 + 0)))
  have := h 1 1 0 (by decide); have := h 1 0 1 (by decide); have := h 0 2 0 (by decide); have := h 0 1 1 (by decide); have := h 0 0 2 (by decide)
  --> this✝³ : An T (fun t => J 1 1 0 t) (M / 100 ^ (2 - (1 + 1 + 0)))
  --> this✝² : An T (fun t => J 1 0 1 t) (M / 100 ^ (2 - (1 + 0 + 1)))
  --> this✝¹ : An T (fun t => J 0 2 0 t) (M / 100 ^ (2 - (0 + 2 + 0)))
  --> this✝ : An T (fun t => J 0 1 1 t) (M / 100 ^ (2 - (0 + 1 + 1)))
  --> this : An T (fun t => J 0 0 2 t) (M / 100 ^ (2 - (0 + 0 + 2)))
  unfold lap ener out
  simp only [laplace, energy, outflow, push0, push1, push2]
  refine ⟨?_, ?_, fun μ => ?_⟩
  on_goal 3 => split_ifs
  all_goals
    apply An.mono
    · an_auto
    simp only [abs_one, abs_two, abs_inv, Nat.reduceAdd, Nat.reduceSub]; linarith only [b.M0, sq_nonneg M]
lemma Bounded.pot (b : Bounded T p w J M) {R : ℝ} (R0 : 0 ≤ R) (R1 : R ≤ 280) : An T (cubePot R p) 1e8 := by
  have := An.coord 0 (b.ell 0); have := An.coord 1 (b.ell 1); have := An.coord 2 (b.ell 2); have := An.le (T := T) R0 R1
  --> this✝² : An T (fun t => t 0) (1 + reach (axis ↑p ↑0))
  --> this✝¹ : An T (fun t => t 1) (1 + reach (axis ↑p ↑1))
  --> this✝ : An T (fun t => t 2) (1 + reach (axis ↑p ↑2));  this : An T (fun x => R) 280
  unfold cubePot
  --> ⊢ An T (fun t => potential (↑p) (shortest R (↑p) (t 0) (t 1)) (R * t 0 ^ 5) (rexp (-shortest R (↑p) (t 0) (t 1))) (rexp (-(R * t 0 ^ 5))) (ratio (↑p) (t 0) (t 1)) (1 - t 2)) 1e8
  rcases three p with rfl | rfl | rfl <;>
    simp only [potential, shortest, ratio, Fin.val_zero, Fin.val_one, Fin.val_two, Nat.reduceEqDiff, ↓reduceIte, one_ne_zero]
  --> b : Bounded T 0 w J M;  this✝¹ : An T (fun t => t 0) (1 + reach (axis ↑0 ↑0))
  --> this✝ : An T (fun t => t 1) (1 + reach (axis ↑0 ↑1))
  --> this : An T (fun t => t 2) (1 + reach (axis ↑0 ↑2))
  --> ⊢ An T (fun t => R * t 0 ^ 5 * t 1 ^ 2 * ((1 + t 0 ^ 0 * t 1 ^ 2 * (1 - t 2)) * (rexp (-(R * t 0 ^ 5 * t 1 ^ 2)) + t 0 ^ 0 * t 1 ^ 2 * rexp (-(R * t 0 ^ 5))) + t 0 ^ 0 * t 1 ^ 2 * rexp (-(R * t 0 ^ 5 + (1 - t 2) * (R * t 0 ^ 5 * t 1 ^ 2))))) 1e8
  · have e {α β γ : ℝ} := an_exp 5 (α := α) (β := β) (γ := γ) (.inr ⟨rfl, b.ell 0⟩) (b.ell 1) (b.ell 2)
    --> e : ∀ {α β γ : ℝ}, 0 ≤ β → 0 ≤ γ → γ ≤ α → α ≤ 280 → β + γ ≤ 280 → An T (fun t => rexp (-(t 0 ^ 5 * (α + (β + γ * (1 - t 2)) * t 1 ^ 2)))) 23000
    have : An T (fun t => exp (-(R * t 0 ^ 5 * t 1 ^ 2))) 23000 := by convert e R0 le_rfl le_rfl (by simp) (by simpa) using 4; /-> ⊢ R * x✝ 0 ^ 5 * x✝ 1 ^ 2 = x✝ 0 ^ 5 * (0 + (R + 0 * (1 - x✝ 2)) * x✝ 1 ^ 2) -/ ring
    have : An T (fun t => exp (-(R * t 0 ^ 5))) 23000 := by convert e le_rfl le_rfl R0 R1 (by simp) using 4; /-> ⊢ R * x✝ 0 ^ 5 = x✝ 0 ^ 5 * (R + (0 + 0 * (1 - x✝ 2)) * x✝ 1 ^ 2) -/ ring
    have : An T (fun t => exp (-(R * t 0 ^ 5 + (1 - t 2) * (R * t 0 ^ 5 * t 1 ^ 2)))) 23000 := by convert e le_rfl R0 le_rfl R1 (by simpa) using 4; /-> ⊢ R * x✝ 0 ^ 5 + (1 - x✝ 2) * (R * x✝ 0 ^ 5 * x✝ 1 ^ 2) = x✝ 0 ^ 5 * (R + (0 + R * (1 - x✝ 2)) * x✝ 1 ^ 2) -/ ring
    apply An.mono
    --> ⊢ An T … ?inl.M
    · an_auto
    --> ⊢ 280 * (1 + reach (axis ↑0 ↑0)) ^ 5 * (1 + reach (axis ↑0 ↑1)) ^ 2 * ((|1| + (1 + reach (axis ↑0 ↑0)) ^ 0 * (1 + reach (axis ↑0 ↑1)) ^ 2 * (|1| + (1 + reach (axis ↑0 ↑2)))) * (23000 + (1 + reach (axis ↑0 ↑0)) ^ 0 * (1 + reach (axis ↑0 ↑1)) ^ 2 * 23000) + (1 + reach (axis ↑0 ↑0)) ^ 0 * (1 + reach (axis ↑0 ↑1)) ^ 2 * 23000) ≤ 1e8
    norm_num [reach, axis]
  --> b : Bounded T 1 w J M;  this✝¹ : An T (fun t => t 0) (1 + reach (axis ↑1 ↑0))
  --> this✝ : An T (fun t => t 1) (1 + reach (axis ↑1 ↑1))
  --> this : An T (fun t => t 2) (1 + reach (axis ↑1 ↑2))
  --> ⊢ An T (fun t => R * t 0 ^ 0 * t 1 ^ 2 * ((1 + t 0 ^ 3 * t 1 ^ 2 * (1 - t 2)) * rexp (-(R * t 0 ^ 0 * t 1 ^ 2)))) 1e8
  · have : An T (fun t => exp (-(R * t 0 ^ 0 * t 1 ^ 2))) 23000 := by
      convert an_exp 0 (.inl rfl) (b.ell 1) (b.ell 2) R0 le_rfl le_rfl (by simp) (by simpa) using 4; /-> ⊢ R * x✝ 0 ^ 0 * x✝ 1 ^ 2 = x✝ 0 ^ 0 * (0 + (R + 0 * (1 - x✝ 2)) * x✝ 1 ^ 2) -/ ring
    apply An.mono
    --> ⊢ An T … ?inr.inl.M
    · an_auto
    --> ⊢ 280 * (1 + reach (axis ↑1 ↑0)) ^ 0 * (1 + reach (axis ↑1 ↑1)) ^ 2 * ((|1| + (1 + reach (axis ↑1 ↑0)) ^ 3 * (1 + reach (axis ↑1 ↑1)) ^ 2 * (|1| + (1 + reach (axis ↑1 ↑2)))) * 23000) ≤ 1e8
    norm_num [reach, axis]
  --> b : Bounded T 2 w J M;  this✝¹ : An T (fun t => t 0) (1 + reach (axis ↑2 ↑0))
  --> this✝ : An T (fun t => t 1) (1 + reach (axis ↑2 ↑1))
  --> this : An T (fun t => t 2) (1 + reach (axis ↑2 ↑2))  ⊢ An T (fun t => 0) 1e8
  · exact An.le le_rfl (by norm_num)
end Y
end
/-! # From the quadrature sums to the two bounds -/
noncomputable section
namespace Y
open MeasureTheory Set Filter Topology Real Numerics Function

lemma cube_sums {R g e M : ℝ} (R0 : 0 ≤ R) (R1 : R ≤ 280) (g0 : 0 ≤ g) (g1 : g ≤ 2) (M0 : 0 ≤ M) (e0 : 0 ≤ e) {w : V} (hw : ∀ i, 0 ≤ w i ∧ w i ≤ 2)
    (Q : ℕ → Rule) (hQ : ∀ ax < 5, 0 < (Q ax).t ∧ (Q ax).t ≤ widest ax ∧ (Q ax).Within e) (J : Idx → JetMap)
    (hJ : ∀ i : Idx, Below (fun μ => (Q (axis i.2 μ)).t) (J i) M) (i : Idx) (S : (V → ℝ) → ℝ) (F : Fin 3 → ℝ) (x y : ℝ)
    (hS : ∀ f, S f = (Q (axis i.2 0)).sum fun a => (Q (axis i.2 1)).sum fun b => (Q 4).sum fun c => omega i.2 ![a, b, c] * f ![a, b, c])
    (hF : ∀ μ, F μ = (Q (axis i.2 (μ.succAbove 0))).sum fun a => (Q (axis i.2 (μ.succAbove 1))).sum fun b =>
      dns i.2 (μ.insertNth 1 ![a, b]) * jump w J μ i (μ.insertNth 1 ![a, b]) ^ 2) :
    |(∫ t in Cube, omega i.2 t * ener (w ∘ i.1) i.2 (J i) t) - x| + |(∫ t in Cube, omega i.2 t * (cubePot R i.2 t * J i 0 0 0 t * J i 0 0 0 t)) - y| + cubeErr R g w J i ≤
    |S (ener (w ∘ i.1) i.2 (J i)) - x| + |S (fun t => cubePot R i.2 t * J i 0 0 0 t * J i 0 0 0 t) - y| + 3 / 2 * S (fun t => resid R g (w ∘ i.1) i.2 (J i) t ^ 2) +
      ∑ μ, 16 * F μ + 500000000000 * M ^ 2 * e := by
  have q (p μ : Fin 3) := hQ (axis p μ) (by revert p μ; /-> ⊢ ∀ (p μ : Fin 3), axis ↑p ↑μ < 5 -/ decide)
  --> q : ∀ (p μ : Fin 3), 0 < (Q (axis ↑p ↑μ)).t ∧ (Q (axis ↑p ↑μ)).t ≤ widest (axis ↑p ↑μ) ∧ (Q (axis ↑p ↑μ)).Within e
  have b (i : Idx) : Bounded (fun μ => (Q (axis i.2 μ)).t) i.2 (w ∘ i.1) (J i) M := ⟨fun μ => cosh_reach (q _ _).1 (q _ _).2.1, fun _ => hw _, M0⟩
  have s {f : V → ℝ} {N : ℝ} (a : An (fun μ => (Q (axis i.2 μ)).t) f N) : |(∫ t in Cube, omega i.2 t * f t) - S f| ≤ 7 * (12 * N * e) := by
    have := quad3 (Q := fun μ => Q (axis i.2 μ)) (fun μ => (q _ _).2.2) ((b i).simple.1.mul a)
    --> this : |((Q (axis ↑i.2 ↑0)).sum fun a => (Q (axis ↑i.2 ↑1)).sum fun b => (Q (axis ↑i.2 ↑2)).sum fun c => omega i.2 ![a, b, c] * f ![a, b, c]) - ∫ (t : V) in Cube, omega i.2 t * f t| ≤ 7 * (12 * N * e)
    simp only [Fin.val_zero, Fin.val_one, Fin.val_two, show axis i.2 2 = 4 from rfl] at this
    --> this : |((Q (axis (↑i.2) 0)).sum fun a => (Q (axis (↑i.2) 1)).sum fun b => (Q 4).sum …) - …| ≤ 7 * (12 * N * e)
    rwa [abs_sub_comm, hS]
  obtain ⟨l, en, o⟩ := (b i).all (hJ i)
  --> l : An (fun μ => (Q (axis ↑i.2 ↑μ)).t) (lap (w ∘ ⇑i.1) i.2 (J i)) (2e4 * M)
  --> en : An (fun μ => (Q (axis ↑i.2 ↑μ)).t) (ener (w ∘ ⇑i.1) i.2 (J i)) (1e4 * M ^ 2)
  --> o : ∀ (μ : Fin 3), An (fun μ => (Q (axis ↑i.2 ↑μ)).t) (out (w ∘ ⇑i.1) i.2 μ (J i)) (1e4 * M)
  have u := hJ i 0 0 0 (by decide)
  --> u : An (fun μ => (Q (axis ↑i.2 ↑μ)).t) (fun t => J i 0 0 0 t) (M / 100 ^ (2 - (0 + 0 + 0)))
  simp only [Nat.reduceAdd, Nat.reduceSub] at u
  --> u : An (fun μ => (Q (axis ↑i.2 ↑μ)).t) (fun t => J i 0 0 0 t) (M / 100 ^ 2)
  have v := ((b i).pot R0 R1).mul u
  --> v : An (fun μ => (Q (axis ↑i.2 ↑μ)).t) (fun t => cubePot R i.2 t * J i 0 0 0 t) (1e8 * (M / 100 ^ 2))
  have f (μ : Fin 3) : (faceInt μ fun t => dns i.2 t * jump w J μ i t ^ 2) ≤ F μ + 3 * (2 * (1e4 * M + 1e4 * M) ^ 2 * e) := by
    have n := (((b (nb μ i)).all (hJ _)).2.2 μ).face (T := fun μ => (Q (axis i.2 μ)).t) μ
      (fun ν h => congrArg (fun a => (Q a).t) ((by decide : ∀ p μ ν : Fin 3, ν ≠ μ → axis (np μ p) ν = axis p ν) i.2 μ ν h)) (q _ _).1.le
    --> n : An (fun μ => (Q (axis ↑i.2 ↑μ)).t) (fun t => out (w ∘ ⇑(nb μ i).1) (nb μ i).2 μ (J (nb μ i)) (update t μ 1)) (1e4 * M)
    have a1 := (b i).simple.2.1.face (T := fun μ => (Q (axis i.2 μ)).t) μ (fun _ _ => rfl) (q _ _).1.le
    --> a1 : An (fun μ => (Q (axis ↑i.2 ↑μ)).t) (fun t => dns i.2 (update t μ 1)) 2
    have a2 := (o μ).face (T := fun μ => (Q (axis i.2 μ)).t) μ (fun _ _ => rfl) (q _ _).1.le
    --> a2 : An (fun μ => (Q (axis ↑i.2 ↑μ)).t) (fun t => out (w ∘ ⇑i.1) i.2 μ (J i) (update t μ 1)) (1e4 * M)
    have a3 := a1.mul ((a2.add n).pow 2)
    --> a3 : An (fun μ => (Q (axis ↑i.2 ↑μ)).t) (fun t => dns i.2 (update t μ 1) * (out (w ∘ ⇑i.1) i.2 μ (J i) (update t μ 1) + out (w ∘ ⇑(nb μ i).1) (nb μ i).2 μ (J (nb μ i)) (update t μ 1)) ^ 2) (2 * (1e4 * M + 1e4 * M) ^ 2)
    have := quad2 (Q := fun μ => Q (axis i.2 μ)) (f := fun t => dns i.2 t * jump w J μ i t ^ 2) (fun μ => (q _ _).2.2) μ a3
    --> this : |((Q (axis ↑i.2 ↑(μ.succAbove 0))).sum fun a => (Q (axis ↑i.2 ↑(μ.succAbove 1))).sum fun b => dns i.2 (μ.insertNth 1 ![a, b]) * jump w J μ i (μ.insertNth 1 ![a, b]) ^ 2) - ∫ (t : V) in Cube, dns i.2 (update t μ 1) * jump w J μ i (update t μ 1) ^ 2| ≤ 3 * (2 * (1e4 * M + 1e4 * M) ^ 2 * e)
    rw [← hF] at this; unfold faceInt; /-> this : |F μ - …| ≤ …  ⊢ ∫ (t : V) in Cube, (fun t => dns i.2 t * jump w J μ i t ^ 2) (update t μ 1) ≤ … -/ linarith [(abs_le.1 this).1]
  have s3 := (abs_le.1 (s (f := fun t => resid R g (w ∘ i.1) i.2 (J i) t ^ 2) ((l.sub ((An.le g0 g1).mul v)).pow 2))).2
  --> s3 : ((∫ (t : V) in Cube, omega i.2 t * resid R g (w ∘ ⇑i.1) i.2 (J i) t ^ 2) - S fun t => resid R g (w ∘ ⇑i.1) i.2 (J i) t ^ 2) ≤ 7 * (12 * (2e4 * M + 2 * (1e8 * (M / 100 ^ 2))) ^ 2 * e)
  have k {a b c : ℝ} (h : |a - b| ≤ c) (x : ℝ) : |a - x| ≤ |b - x| + c := by linarith [abs_sub_le a b x]
  simp only [cubeErr, Fin.sum_univ_three]
  linarith only [k (s en) x, k (s (v.mul u)) y, s3, f 0, f 1, f 2, mul_nonneg (sq_nonneg M) e0]

theorem both {R g m ρ C τ ω e up lo g1 γ : ℝ} (R1 : 1 ≤ R) (g0 : 0 < g) {w : V} (m0 : 0 < m) (hm : ∀ i, m ≤ w i) (gap : Gap w ρ C)
    {J : Idx → JetMap} (hJ : ∀ i, Jets (J i)) (glue : Glued fun i => J i 0 0 0) {x y z : Idx → ℝ}
    (each : ∀ i : Idx, |(∫ t in Cube, omega i.2 t * ener (w ∘ i.1) i.2 (J i) t) - x i| +
      |(∫ t in Cube, omega i.2 t * (cubePot R i.2 t * J i 0 0 0 t * J i 0 0 0 t)) - y i| + cubeErr R g w J i ≤ z i)
    (hx : ∑ i, x i = 2 * τ) (hy : ∑ i, y i = 2 * ω) (hz : ∑ i, z i = 2 * e) (upper : 0 < up ∧ τ + e < up * (ω - e))
    (lower : 0 < lo ∧ 0 < g1 ∧ 0 < γ ∧ up ≤ ρ ∧ 1.01 * γ ≤ 1 - g1 / ρ ∧
      (g1 / g) ^ 2 * (5 / 2 / m) * e + 100 * (1 - g1 / g) ^ 2 * (τ + e) ≤ γ * (τ - e - g1 * (ω + e)) ∧ lo * (1 / g1 + 3 * R * exp (-R) * (2 / m)) ≤ 1) :
    Claim6 w lo ∧ ¬Claim6 w up := by
  obtain ⟨u0, u1⟩ := upper
  --> u0 : 0 < up;  u1 : τ + e < up * (ω - e)
  obtain ⟨l0, l1, γ0, l2, l3, l4, l5⟩ := lower
  --> l0 : 0 < lo;  l1 : 0 < g1;  γ0 : 0 < γ;  l2 : up ≤ ρ;  l3 : 1.01 * γ ≤ 1 - g1 / ρ
  --> l4 : (g1 / g) ^ 2 * (5 / 2 / m) * e + 100 * (1 - g1 / g) ^ 2 * (τ + e) ≤ γ * (τ - e - g1 * (ω + e))
  --> l5 : lo * (1 / g1 + 3 * R * rexp (-R) * (2 / m)) ≤ 1
  have hw : w ∈ Pos := fun i => m0.trans_le (hm i)
  have R0 : 0 < R := by linarith
  have P := phi_pieces (R := R) glue fun i => (hJ i).smooth
  --> P : Pieces R (phi R fun i => J i 0 0 0) fun i => J i 0 0 0
  have good : Good w (phi R fun i => J i 0 0 0) := ⟨fun r hr => phi_lip glue P.smooth hr, by simp only [dens, sq]; /-> ⊢ IntegrableOn (fun r => kin w r (grad (phi R fun i => J i 0 0 0) r) (grad (phi R fun i => J i 0 0 0) r) + hardy r * (phi R (fun i => J i 0 0 0) r * phi R (fun i => J i 0 0 0) r)) Tri volume -/ exact (P.kinetic R0 w P).1.add (P.hardy R0).1⟩
  generalize phi R _ = φ at P good
  --> φ : V → ℝ;  P : Pieces R φ fun i => J i 0 0 0;  good : Good w φ
  have e0 (i : Idx) : 0 ≤ cubeErr R g w J i := by
    refine add_nonneg (mul_nonneg (by norm_num) (setIntegral_nonneg mCube fun t ht => mul_nonneg ?_ (sq_nonneg _)))
      (mul_nonneg (by norm_num) (Finset.sum_nonneg fun μ _ => setIntegral_nonneg mCube fun t ht =>
        mul_nonneg (cube_facts i.2 ((Box.of ht).update μ (x := 1) (by simp))).2.2.1 (sq_nonneg _)))
    --> t : V;  ht : t ∈ Cube  ⊢ 0 ≤ omega i.2 t
    obtain ⟨_, _, a, b⟩ := cube_facts i.2 (Box.of ht); /-> left✝¹ : 0 ≤ ratio (↑i.2) (t 0) (t 1);  left✝ : ratio (↑i.2) (t 0) (t 1) ≤ 1;  a : 0 ≤ dns i.2 t;  b : 6 * dns i.2 t ≤ omega i.2 t -/ linarith
  have all := Finset.sum_le_sum (s := .univ) fun i _ => each i
  --> all : ∑ i, (|(∫ (t : V) in Cube, omega i.2 t * ener (w ∘ ⇑i.1) i.2 (J i) t) - x i| + |(∫ (t : V) in Cube, omega i.2 t * (cubePot R i.2 t * J i 0 0 0 t * J i 0 0 0 t)) - y i| + cubeErr R g w J i) ≤ ∑ i, z i
  simp only [Finset.sum_add_distrib] at all
  --> all : ∑ x_1, |(∫ (t : V) in Cube, omega x_1.2 t * ener (w ∘ ⇑x_1.1) x_1.2 (J x_1) t) - x x_1| + ∑ x, |(∫ (t : V) in Cube, omega x.2 t * (cubePot R x.2 t * J x 0 0 0 t * J x 0 0 0 t)) - y x| + ∑ x, cubeErr R g w J x ≤ ∑ i, z i
  grw [← Finset.abs_sum_le_sum_abs, ← Finset.abs_sum_le_sum_abs] at all
  --> all : |∑ i, ((∫ (t : V) in Cube, omega i.2 t * ener (w ∘ ⇑i.1) i.2 (J i) t) - x i)| + |∑ i, ((∫ (t : V) in Cube, omega i.2 t * (cubePot R i.2 t * J i 0 0 0 t * J i 0 0 0 t)) - y i)| + ∑ x, cubeErr R g w J x ≤ ∑ i, z i
  simp only [Finset.sum_sub_distrib, hx, hy, hz] at all
  --> all : |(∑ x, ∫ (t : V) in Cube, omega x.2 t * ener (w ∘ ⇑x.1) x.2 (J x) t) - 2 * τ| + |(∑ x, ∫ (t : V) in Cube, omega x.2 t * (cubePot R x.2 t * J x 0 0 0 t * J x 0 0 0 t)) - 2 * ω| + ∑ x, cubeErr R g w J x ≤ 2 * e
  have eT := (P.kinetic R0 w P).2
  --> eT : TT w φ φ = R ^ 4 * ∑ i, ∫ (t : V) in Cube, omega i.2 t * cubeKin (w ∘ ⇑i.1) i.2 (J i 0 0 0) (J i 0 0 0) t
  simp only [fun i => (hJ i).ener] at eT
  --> eT : TT w φ φ = R ^ 4 * ∑ x, ∫ (t : V) in Cube, omega x.2 t * ener (w ∘ ⇑x.1) x.2 (J x) t
  have eW := P.near R0 P
  --> eW : PP (near R) φ φ = R ^ 4 * ∑ i, ∫ (t : V) in Cube, omega i.2 t * (cubePot R i.2 t * J i 0 0 0 t * J i 0 0 0 t)
  have res := fun f hf => residual R0 g m0 hm hJ (f := f) P hf
  --> res : ∀ (f : V → ℝ), Test f → ∀ (s : ℝ), 2 * s * (TT w φ f - g * PP (near R) φ f) ≤ s ^ 2 * (R ^ 4 * ∑ i, cubeErr R g w J i) + (PP hardy f f + TT w f f / m / 2)
  replace e0 := Finset.sum_nonneg (s := .univ) fun i _ => e0 i
  --> e0 : 0 ≤ ∑ i, cubeErr R g w J i
  have half (x : ℝ) : ∃ y, x = 2 * y := ⟨x / 2, by ring⟩
  obtain ⟨c, h⟩ := half (∑ i, cubeErr R g w J i); rw [h] at all res e0
  --> c : ℝ;  e0 : 0 ≤ 2 * c
  --> res : ∀ (f : V → ℝ), Test f → ∀ (s : ℝ), … ≤ s ^ 2 * (R ^ 4 * (2 * c)) + (PP hardy f f + TT w f f / m / 2)
  --> all : … + 2 * c ≤ 2 * e;  h : ∑ i, cubeErr R g w J i = 2 * c
  obtain ⟨a, h⟩ := half (∑ i : Idx, ∫ t in Cube, omega i.2 t * ener (w ∘ i.1) i.2 (J i) t); rw [h] at all eT
  --> a : ℝ;  eT : TT w φ φ = R ^ 4 * (2 * a);  all : |2 * a - 2 * τ| + … + 2 * c ≤ 2 * e
  --> h : ∑ i, ∫ (t : V) in Cube, omega i.2 t * ener (w ∘ ⇑i.1) i.2 (J i) t = 2 * a
  obtain ⟨b, h⟩ := half (∑ i : Idx, ∫ t in Cube, omega i.2 t * (cubePot R i.2 t * J i 0 0 0 t * J i 0 0 0 t)); rw [h] at all eW
  --> b : ℝ;  eW : PP (near R) φ φ = R ^ 4 * (2 * b)
  --> all : |2 * a - 2 * τ| + |2 * b - 2 * ω| + 2 * c ≤ 2 * e
  --> h : ∑ i, ∫ (t : V) in Cube, omega i.2 t * (cubePot R i.2 t * J i 0 0 0 t * J i 0 0 0 t) = 2 * b
  obtain ⟨a0, a1, b0, b1, c1⟩ : τ - e ≤ a ∧ a ≤ τ + e ∧ ω - e ≤ b ∧ b ≤ ω + e ∧ c ≤ e := by
    refine ⟨?_, ?_, ?_, ?_, ?_⟩ <;> linarith only [all, e0, le_abs_self (2 * a - 2 * τ), le_abs_self (2 * b - 2 * ω), neg_le_abs (2 * a - 2 * τ), neg_le_abs (2 * b - 2 * ω)]
  have W := weight_near R1
  --> W : Weight (near R)
  have le (r : V) (hr : r ∈ Tri) := (near_le R1 hr).2.1
  --> le : ∀ r ∈ Tri, near R r ≤ pot r
  have bound : TT w φ φ < up * PP (near R) φ φ := by rw [eT, eW, mul_left_comm up, mul_left_comm up]; gcongr; grw [a1, ← b0]; /-> ⊢ τ + e < up * (ω - e) -/ exact u1
  constructor
  --> ⊢ Claim6 w lo
  · refine reduce hw fun f s k => ?_
    --> f : V → ℝ;  s : ContDiff ℝ 1 f;  k : HasCompactSupport f  ⊢ lo * PP pot f f ≤ TT w f f
    have hf : Good w f := good_of_c1 s k
    have T := temple hw W le good gap (e := R ^ 4 * (2 * e) * (5 / 2 / m)) (fun f hf s => by
      --> s✝ : ContDiff ℝ 1 f✝;  k : HasCompactSupport f✝;  hf✝ : Good w f✝;  hf : Test f;  s : ℝ
      --> ⊢ 2 * s * (TT w φ f - g * PP (near R) φ f) ≤ s ^ 2 * (R ^ 4 * (2 * e) * (5 / 2 / m)) + TT w f f
      have := res f hf (s * (5 / 2 / m))
      --> this : 2 * (s * (5 / 2 / m)) * (TT w φ f - g * PP (near R) φ f) ≤ (s * (5 / 2 / m)) ^ 2 * (R ^ 4 * (2 * c)) + (PP hardy f f + TT w f f / m / 2)
      grw [c1, hardy_le hw m0 hm (hf.good hw)] at this
      --> this : … ≤ (s * (5 / 2 / m)) ^ 2 * (R ^ 4 * (2 * e)) + (2 / m * TT w f f + TT w f f / m / 2)
      refine le_of_mul_le_mul_left (a := 5 / 2 / m) ?_ (by positivity)
      --> ⊢ 5 / 2 / m * (2 * s * (TT w φ f - g * PP (near R) φ f)) ≤ 5 / 2 / m * (… + TT w f f)
      linear_combination this) (u0.trans_le l2) g0 l1 γ0 l3 (bound.trans_le (mul_le_mul_of_nonneg_right l2 (PP_nonneg W _))) (by
      --> ⊢ (g1 / g) ^ 2 * (R ^ 4 * (2 * e) * (5 / 2 / m)) + 100 * (1 - g1 / g) ^ 2 * TT w φ φ ≤ γ * (TT w φ φ - g1 * PP (near R) φ φ)
      have : (g1 / g) ^ 2 * (5 / 2 / m) * e + 100 * (1 - g1 / g) ^ 2 * a ≤ γ * (a - g1 * b) := le_trans (by gcongr) (l4.trans (by gcongr γ * (?_ - g1 * ?_)))
      rw [eT, eW]; linear_combination 2 * R ^ 4 * this) hf
    --> T : g1 * PP (near R) f f ≤ TT w f f
    rw [← le_div_iff₀' l1] at T
    --> T : PP (near R) f f ≤ TT w f f / g1
    grw [PP_le weight_pot W (hf.l2 hw) fun r hr => (near_le R1 hr).2.2, T, hardy_le hw m0 hm hf]
    --> ⊢ lo * (TT w f f / g1 + 3 * R * rexp (-R) * (2 / m * TT w f f)) ≤ TT w f f
    linear_combination mul_le_mul_of_nonneg_right l5 (TT_nonneg hw f)
  --> ⊢ ¬Claim6 w up
  · intro H
    --> H : Claim6 w up  ⊢ False
    have := dense hw _ _ (fun f hf => H.test hf) (fun _ _ c => (c.pp hw weight_pot).const_mul up) (fun _ _ c => c.tt hw) good
    --> this : up * PP pot φ φ ≤ TT w φ φ
    grw [PP_le W weight_pot (good.l2 hw) (d := 0) (by simpa using le)] at bound
    --> bound : TT w φ φ < up * (PP pot φ φ + 0 * PP hardy φ φ)
    linarith

lemma sum_pairs (n : ℕ) (f : ℕ → ℝ) : ∑ i ∈ Finset.range (2 * n), f i = ∑ i ∈ Finset.range n, (f (2 * i) + f (2 * i + 1)) := by
  induction n with
  | zero => simp
  | succ n ih => rw [Nat.mul_succ]; simp only [Finset.sum_range_succ, ih, add_assoc]
lemma fold_sum (d m n : ℕ) (c x : ℕ → ℝ) (hx : ∀ k, x (2 * k + 1) = 1 - x (2 * k)) :
    fold d m (∑ i ∈ Finset.range n, c (2 * i + 0) * ch d (2 * i + 0) (x (2 * (m / 2)))) (∑ i ∈ Finset.range n, c (2 * i + 1) * ch d (2 * i + 1) (x (2 * (m / 2)))) =
      ∑ i ∈ Finset.range (2 * n), c i * ch d i (x m) := by
  conv_rhs => rw [sum_pairs, ← Nat.div_add_mod m 2]
  --> ⊢ … = ∑ i ∈ Finset.range n, (c (2 * i) * ch d (2 * i) (x (2 * (m / 2) + m % 2)) + c (2 * i + 1) * ch d (2 * i + 1) (x (2 * (m / 2) + m % 2)))
  rcases m.mod_two_eq_zero_or_one with h | h
  --> h : m % 2 = 0
  · simp [fold, h, Finset.sum_add_distrib]
  --> h : m % 2 = 1
  · rcases d.mod_two_eq_zero_or_one with k | k <;>
      simp [fold, h, k, hx, ch_mirror, neg_one_pow_eq_pow_mod_two (R := ℝ) (n := d), pow_succ, Finset.sum_add_distrib] <;> ring
lemma sum_short {a b : ℕ} (h : a ≤ b) (f g : ℕ → ℝ) : ∑ i ∈ Finset.range a, f i * g i = ∑ i ∈ Finset.range b, (if i < a then f i else 0) * g i :=
  Finset.sum_subset_zero_on_sdiff (Finset.range_mono h) (fun i hi => by rw [if_neg (by simp at hi; omega), zero_mul]) fun i hi => by rw [if_pos (Finset.mem_range.1 hi)]
def rim (n : Fin 3 → ℕ) (c : ℕ → ℕ → ℕ → ℝ) (μ : Fin 3) (d i j : ℕ) : ℝ :=
  ∑ l ∈ Finset.range (n μ), (if (μ : ℕ) = 0 then c l i j else if (μ : ℕ) = 1 then c i l j else c i j l) * ch d l 1
lemma jet_face (n : Fin 3 → ℕ) (c : ℕ → ℕ → ℕ → ℝ) (μ : Fin 3) (d0 d1 d2 : ℕ) {t : V} (h : t μ = 1) : jet n c d0 d1 d2 t =
    ∑ j ∈ Finset.range (n (μ.succAbove 1)), (∑ i ∈ Finset.range (n (μ.succAbove 0)), rim n c μ (![d0, d1, d2] μ) i j *
      ch (![d0, d1, d2] (μ.succAbove 0)) i (t (μ.succAbove 0))) * ch (![d0, d1, d2] (μ.succAbove 1)) j (t (μ.succAbove 1)) := by
  obtain ⟨a, b⟩ := (by decide : ∀ μ : Fin 3, μ.succAbove 0 = ![1, 0, 0] μ ∧ μ.succAbove 1 = ![2, 2, 1] μ) μ
  --> a : μ.succAbove 0 = ![1, 0, 0] μ;  b : μ.succAbove 1 = ![2, 2, 1] μ
  rcases three μ with rfl | rfl | rfl <;> simp only [a, b, Matrix.cons_val] <;> simp [jet, rim, h, Finset.sum_mul]
  --> h : t 1 = 1;  a : Fin.succAbove 1 0 = ![1, 0, 0] 1;  b : Fin.succAbove 1 1 = ![2, 2, 1] 1
  --> ⊢ ∑ x ∈ Finset.range (n 2), ∑ x_1 ∈ Finset.range (n 1), ∑ i ∈ Finset.range (n 0), c i x_1 x * ch d0 i (t 0) * ch d1 x_1 1 * ch d2 x (t 2) = ∑ x ∈ Finset.range (n 2), ∑ x_1 ∈ Finset.range (n 0), ∑ i ∈ Finset.range (n 1), c x_1 i x * ch d1 i 1 * ch d0 x_1 (t 0) * ch d2 x (t 2)
  · congr! 1; rw [Finset.sum_comm]; congr! 2; /-> a✝² : x✝² ∈ Finset.range (n 2);  a✝¹ : x✝¹ ∈ Finset.range (n 0);  a✝ : x✝ ∈ Finset.range (n 1)  ⊢ c x✝¹ x✝ x✝² * ch d0 x✝¹ (t 0) * ch d1 x✝ 1 * ch d2 x✝² (t 2) = c x✝¹ x✝ x✝² * ch d1 x✝ 1 * ch d0 x✝¹ (t 0) * ch d2 x✝² (t 2) -/ ring
  --> h : t 2 = 1;  a : Fin.succAbove 2 0 = ![1, 0, 0] 2;  b : Fin.succAbove 2 1 = ![2, 2, 1] 2
  --> ⊢ ∑ x ∈ Finset.range (n 2), ∑ x_1 ∈ Finset.range (n 1), ∑ i ∈ Finset.range (n 0), c i x_1 x * ch d0 i (t 0) * ch d1 x_1 (t 1) * ch d2 x 1 = ∑ x ∈ Finset.range (n 1), ∑ x_1 ∈ Finset.range (n 0), ∑ i ∈ Finset.range (n 2), c x_1 x i * ch d2 i 1 * ch d0 x_1 (t 0) * ch d1 x (t 1)
  · rw [Finset.sum_comm]; congr! 1; rw [Finset.sum_comm]; congr! 2; /-> a✝² : x✝² ∈ Finset.range (n 1);  a✝¹ : x✝¹ ∈ Finset.range (n 0);  a✝ : x✝ ∈ Finset.range (n 2)  ⊢ c x✝¹ x✝² x✝ * ch d0 x✝¹ (t 0) * ch d1 x✝² (t 1) * ch d2 x✝ 1 = c x✝¹ x✝² x✝ * ch d2 x✝ 1 * ch d0 x✝¹ (t 0) * ch d1 x✝² (t 1) -/ ring
lemma sum_sectors (f : ℕ → ℕ → ℝ) : ∑ i : Idx, f (i.1⁻¹ 0 : Fin 3) i.2 = 2 * ∑ z ∈ Finset.range 3, ∑ p ∈ Finset.range 3, f z p := by
  rw [Fintype.sum_prod_type, ← Finset.sum_fiberwise' _ (fun σ : Equiv.Perm (Fin 3) => σ⁻¹ 0) fun z => ∑ p : Fin 3, f z p]
  --> ⊢ ∑ j, ∑ i with i⁻¹ 0 = j, ∑ p, f ↑j ↑p = 2 * ∑ z ∈ Finset.range 3, ∑ p ∈ Finset.range 3, f z p
  simp only [Finset.sum_const, (by decide +kernel : ∀ z : Fin 3, (Finset.univ.filter fun σ : Equiv.Perm (Fin 3) => σ⁻¹ 0 = z).card = 2), Finset.sum_range]
  --> ⊢ ∑ x, 2 • ∑ p, f ↑x ↑p = 2 * ∑ i, ∑ i_1, f ↑i ↑i_1
  simp [Finset.mul_sum]
end Y
end
noncomputable section
namespace Y
open Numerics
def wA : V := ![w0A, w1A, w1A]
theorem gapA (facts : GapFactsA) : 0 < wminA ∧ (∀ i, wminA ≤ wA i) ∧ ∃ C, Gap wA secondA (helpA * C) := by
  obtain ⟨⟨m0, m1, m2, b0, g0, l0, l1⟩, f0, f1, f2, f3⟩ := facts
  obtain ⟨P, repP⟩ := Rep.input (c := polyPA) (a := tpolyPA) (e := 27) fun _ _ _ => rfl
  have h1 : Rep 27 polyPA (fun r => (P r)) := repP
  obtain ⟨G, repG⟩ := Rep.input (c := polyGA) (a := tpolyGA) (e := 27) fun _ _ _ => rfl
  have h3 : Rep 27 polyGA (fun r => (G r)) := repG
  obtain ⟨M, repM⟩ := Rep.input (c := polyMA) (a := tpolyMA) (e := 8) fun _ _ _ => rfl
  have h5 : Rep 8 polyMA (fun r => (M r)) := repM
  have h6 : Rep 1 poly0A (fun r => (0 * (r 1 + r 2 - r 0) + 1 * (r 0 + r 2 - r 1) + 1 * (r 0 + r 1 - r 2)) / 2) := (Rep.linear 0 1 1).store (by decide) fun _ _ _ => rfl
  have h7 : Rep 1 poly0A (fun r => (r 0)) := h6.congr fun r => by ring
  have h8 : Rep 1 poly1A (fun r => (1 * (r 1 + r 2 - r 0) + 0 * (r 0 + r 2 - r 1) + 1 * (r 0 + r 1 - r 2)) / 2) := (Rep.linear 1 0 1).store (by decide) fun _ _ _ => rfl
  have h9 : Rep 1 poly1A (fun r => (r 1)) := h8.congr fun r => by ring
  have h10 : Rep 1 poly2A (fun r => (1 * (r 1 + r 2 - r 0) + 1 * (r 0 + r 2 - r 1) + 0 * (r 0 + r 1 - r 2)) / 2) := (Rep.linear 1 1 0).store (by decide) fun _ _ _ => rfl
  have h11 : Rep 1 poly2A (fun r => (r 2)) := h10.congr fun r => by ring
  have h12 : Rep 0 poly3A (fun r => (w0A : ℝ)) := (Rep.const (w0A)).store (by decide) fun _ _ _ => rfl
  have h13 : Rep 0 poly3A (fun r => (wA 0)) := h12.congr fun r => rfl
  have h14 : Rep 0 poly4A (fun r => (w1A : ℝ)) := (Rep.const (w1A)).store (by decide) fun _ _ _ => rfl
  have h15 : Rep 0 poly4A (fun r => (wA 1)) := h14.congr fun r => rfl
  have h16 : Rep 0 poly4A (fun r => (wA 2)) := h14.congr fun r => rfl
  have h17 : Rep 0 poly5A (fun r => (4 : ℝ)) := (Rep.const (4)).store (by decide) fun _ _ _ => rfl
  have h18 : Rep 1 poly6A (fun r => ((4 : ℝ) + (r 0))) := (h17.add h7).store (by decide) fun _ _ _ => rfl
  have h19 : Rep 1 poly7A (fun r => ((4 : ℝ) + (r 1))) := (h17.add h9).store (by decide) fun _ _ _ => rfl
  have h20 : Rep 1 poly8A (fun r => ((4 : ℝ) + (r 2))) := (h17.add h11).store (by decide) fun _ _ _ => rfl
  have h21 : Rep 2 poly9A (fun r => (((4 : ℝ) + (r 0)) * ((4 : ℝ) + (r 1)))) := (h18.mul h19).store (by decide) fun _ _ _ => rfl
  have h22 : Rep 3 poly10A (fun r => (((4 : ℝ) + (r 2)) * (((4 : ℝ) + (r 0)) * ((4 : ℝ) + (r 1))))) := (h20.mul h21).store (by decide) fun _ _ _ => rfl
  have h23 : Rep 3 poly10A (fun r => ((((4 : ℝ) + (r 0)) * ((4 : ℝ) + (r 1))) * ((4 : ℝ) + (r 2)))) := h22.congr fun r => mul_comm _ _
  have h24 : Rep 3 poly10A (fun r => (pY r)) := h23.congr fun r => rfl
  have h25 : Rep 0 poly11A (fun r => (6 : ℝ)) := (Rep.const (6)).store (by decide) fun _ _ _ => rfl
  have h26 : Rep 1 poly12A (fun r => (1 * (r 1 + r 2 - r 0) + 1 * (r 0 + r 2 - r 1) + 1 * (r 0 + r 1 - r 2)) / 2) := (Rep.linear 1 1 1).store (by decide) fun _ _ _ => rfl
  have h27 : Rep 1 poly12A (fun r => ((r 0 + r 1 + r 2) / 2)) := h26.congr fun r => by ring
  have h28 : Rep 1 poly13A (fun r => ((6 : ℝ) + ((r 0 + r 1 + r 2) / 2))) := (h25.add h27).store (by decide) fun _ _ _ => rfl
  have h29 : Rep 1 poly13A (fun r => (pS r)) := h28.congr fun r => rfl
  have h30 : Rep 2 poly14A (fun r => ((r 0) * (r 1))) := (h7.mul h9).store (by decide) fun _ _ _ => rfl
  have h31 : Rep 3 poly15A (fun r => ((r 2) * ((r 0) * (r 1)))) := (h11.mul h30).store (by decide) fun _ _ _ => rfl
  have h32 : Rep 3 poly15A (fun r => (((r 0) * (r 1)) * (r 2))) := h31.congr fun r => mul_comm _ _
  have h33 : Rep 3 poly15A (fun r => (vol r)) := h32.congr fun r => rfl
  have h34 : Rep 1 poly0A (fun r => ((r 0) ^ 1)) := h7.congr fun r => (pow_one _).symm
  have h35 : Rep 2 poly16A (fun r => ((r 0) * ((r 0) ^ 1))) := (h7.mul h34).store (by decide) fun _ _ _ => rfl
  have h36 : Rep 2 poly16A (fun r => ((r 0) ^ 2)) := h35.congr fun r => (pow_succ' _ _).symm
  have h37 : Rep 1 poly1A (fun r => ((r 1) ^ 1)) := h9.congr fun r => (pow_one _).symm
  have h38 : Rep 2 poly17A (fun r => ((r 1) * ((r 1) ^ 1))) := (h9.mul h37).store (by decide) fun _ _ _ => rfl
  have h39 : Rep 2 poly17A (fun r => ((r 1) ^ 2)) := h38.congr fun r => (pow_succ' _ _).symm
  have h40 : Rep 1 poly2A (fun r => ((r 2) ^ 1)) := h11.congr fun r => (pow_one _).symm
  have h41 : Rep 2 poly18A (fun r => ((r 2) * ((r 2) ^ 1))) := (h11.mul h40).store (by decide) fun _ _ _ => rfl
  have h42 : Rep 2 poly18A (fun r => ((r 2) ^ 2)) := h41.congr fun r => (pow_succ' _ _).symm
  have h43 : Rep 0 poly19A (fun r => (gaussA : ℝ)) := (Rep.const (gaussA)).store (by decide) fun _ _ _ => rfl
  have h44 : Rep 2 poly20A (fun r => ((wA 0) * ((r 0) ^ 2))) := (h13.mul h36).store (by decide) fun _ _ _ => rfl
  have h45 : Rep 2 poly21A (fun r => ((wA 1) * ((r 1) ^ 2))) := (h15.mul h39).store (by decide) fun _ _ _ => rfl
  have h46 : Rep 2 poly22A (fun r => (((wA 0) * ((r 0) ^ 2)) + ((wA 1) * ((r 1) ^ 2)))) := (h44.add h45).store (by decide) fun _ _ _ => rfl
  have h47 : Rep 2 poly23A (fun r => ((wA 2) * ((r 2) ^ 2))) := (h16.mul h42).store (by decide) fun _ _ _ => rfl
  have h48 : Rep 2 poly24A (fun r => ((((wA 0) * ((r 0) ^ 2)) + ((wA 1) * ((r 1) ^ 2))) + ((wA 2) * ((r 2) ^ 2)))) := (h46.add h47).store (by decide) fun _ _ _ => rfl
  have h49 : Rep 2 poly24A (fun r => (rho wA r)) := h48.congr fun r => rfl
  have h50 : Rep 2 poly25A (fun r => ((gaussA : ℝ) * (rho wA r))) := (h43.mul h49).store (by decide) fun _ _ _ => rfl
  have h51 : Rep 2 poly26A (fun r => ((r 1) * (r 2))) := (h9.mul h11).store (by decide) fun _ _ _ => rfl
  have h52 : Rep 2 poly27A (fun r => (((4 : ℝ) + (r 1)) * ((4 : ℝ) + (r 2)))) := (h19.mul h20).store (by decide) fun _ _ _ => rfl
  have h53 : Rep 2 poly27A (fun r => ((((4 : ℝ) + (r 1)) * ((4 : ℝ) + (r 2))) ^ 1)) := h52.congr fun r => (pow_one _).symm
  have h54 : Rep 4 poly28A (fun r => ((((4 : ℝ) + (r 1)) * ((4 : ℝ) + (r 2))) * ((((4 : ℝ) + (r 1)) * ((4 : ℝ) + (r 2))) ^ 1))) := (h52.mul h53).store (by decide) fun _ _ _ => rfl
  have h55 : Rep 4 poly28A (fun r => ((((4 : ℝ) + (r 1)) * ((4 : ℝ) + (r 2))) ^ 2)) := h54.congr fun r => (pow_succ' _ _).symm
  have h56 : Rep 6 poly29A (fun r => ((((4 : ℝ) + (r 1)) * ((4 : ℝ) + (r 2))) * ((((4 : ℝ) + (r 1)) * ((4 : ℝ) + (r 2))) ^ 2))) := (h52.mul h55).store (by decide) fun _ _ _ => rfl
  have h57 : Rep 6 poly29A (fun r => ((((4 : ℝ) + (r 1)) * ((4 : ℝ) + (r 2))) ^ 3)) := h56.congr fun r => (pow_succ' _ _).symm
  have h58 : Rep 8 poly30A (fun r => ((((4 : ℝ) + (r 1)) * ((4 : ℝ) + (r 2))) * ((((4 : ℝ) + (r 1)) * ((4 : ℝ) + (r 2))) ^ 3))) := (h52.mul h57).store (by decide) fun _ _ _ => rfl
  have h59 : Rep 8 poly30A (fun r => ((((4 : ℝ) + (r 1)) * ((4 : ℝ) + (r 2))) ^ 4)) := h58.congr fun r => (pow_succ' _ _).symm
  have h60 : Rep 10 poly31A (fun r => ((((4 : ℝ) + (r 1)) * ((4 : ℝ) + (r 2))) * ((((4 : ℝ) + (r 1)) * ((4 : ℝ) + (r 2))) ^ 4))) := (h52.mul h59).store (by decide) fun _ _ _ => rfl
  have h61 : Rep 10 poly31A (fun r => ((((4 : ℝ) + (r 1)) * ((4 : ℝ) + (r 2))) ^ 5)) := h60.congr fun r => (pow_succ' _ _).symm
  have h62 : Rep 12 poly32A (fun r => ((((4 : ℝ) + (r 1)) * ((4 : ℝ) + (r 2))) * ((((4 : ℝ) + (r 1)) * ((4 : ℝ) + (r 2))) ^ 5))) := (h52.mul h61).store (by decide) fun _ _ _ => rfl
  have h63 : Rep 12 poly32A (fun r => ((((4 : ℝ) + (r 1)) * ((4 : ℝ) + (r 2))) ^ 6)) := h62.congr fun r => (pow_succ' _ _).symm
  have h64 : Rep 14 poly33A (fun r => ((((4 : ℝ) + (r 1)) * ((4 : ℝ) + (r 2))) * ((((4 : ℝ) + (r 1)) * ((4 : ℝ) + (r 2))) ^ 6))) := (h52.mul h63).store (by decide) fun _ _ _ => rfl
  have h65 : Rep 14 poly33A (fun r => ((((4 : ℝ) + (r 1)) * ((4 : ℝ) + (r 2))) ^ 7)) := h64.congr fun r => (pow_succ' _ _).symm
  have h66 : Rep 16 poly34A (fun r => ((((4 : ℝ) + (r 1)) * ((4 : ℝ) + (r 2))) * ((((4 : ℝ) + (r 1)) * ((4 : ℝ) + (r 2))) ^ 7))) := (h52.mul h65).store (by decide) fun _ _ _ => rfl
  have h67 : Rep 16 poly34A (fun r => ((((4 : ℝ) + (r 1)) * ((4 : ℝ) + (r 2))) ^ 8)) := h66.congr fun r => (pow_succ' _ _).symm
  have h68 : Rep 18 poly35A (fun r => (((r 1) * (r 2)) * ((((4 : ℝ) + (r 1)) * ((4 : ℝ) + (r 2))) ^ 8))) := (h51.mul h67).store (by decide) fun _ _ _ => rfl
  have h69 : Rep 0 poly36A (fun r => (66066 : ℝ)) := (Rep.const (66066)).store (by decide) fun _ _ _ => rfl
  have h70 : Rep 0 poly37A (fun r => (62703 : ℝ)) := (Rep.const (62703)).store (by decide) fun _ _ _ => rfl
  have h71 : Rep 0 poly38A (fun r => (21682 : ℝ)) := (Rep.const (21682)).store (by decide) fun _ _ _ => rfl
  have h72 : Rep 0 poly39A (fun r => (-6890 : ℝ)) := (Rep.const (-6890)).store (by decide) fun _ _ _ => rfl
  have h73 : Rep 0 poly40A (fun r => (197 : ℝ)) := (Rep.const (197)).store (by decide) fun _ _ _ => rfl
  have h74 : Rep 0 poly41A (fun r => (35 : ℝ)) := (Rep.const (35)).store (by decide) fun _ _ _ => rfl
  have h75 : Rep 1 poly42A (fun r => ((35 : ℝ) * (r 0))) := (h74.mul h7).store (by decide) fun _ _ _ => rfl
  have h76 : Rep 1 poly42A (fun r => ((r 0) * (35 : ℝ))) := h75.congr fun r => mul_comm _ _
  have h77 : Rep 1 poly43A (fun r => ((197 : ℝ) + ((r 0) * (35 : ℝ)))) := (h73.add h76).store (by decide) fun _ _ _ => rfl
  have h78 : Rep 2 poly44A (fun r => ((r 0) * ((197 : ℝ) + ((r 0) * (35 : ℝ))))) := (h7.mul h77).store (by decide) fun _ _ _ => rfl
  have h79 : Rep 2 poly45A (fun r => ((-6890 : ℝ) + ((r 0) * ((197 : ℝ) + ((r 0) * (35 : ℝ)))))) := (h72.add h78).store (by decide) fun _ _ _ => rfl
  have h80 : Rep 3 poly46A (fun r => ((r 0) * ((-6890 : ℝ) + ((r 0) * ((197 : ℝ) + ((r 0) * (35 : ℝ))))))) := (h7.mul h79).store (by decide) fun _ _ _ => rfl
  have h81 : Rep 3 poly47A (fun r => ((21682 : ℝ) + ((r 0) * ((-6890 : ℝ) + ((r 0) * ((197 : ℝ) + ((r 0) * (35 : ℝ)))))))) := (h71.add h80).store (by decide) fun _ _ _ => rfl
  have h82 : Rep 4 poly48A (fun r => ((r 0) * ((21682 : ℝ) + ((r 0) * ((-6890 : ℝ) + ((r 0) * ((197 : ℝ) + ((r 0) * (35 : ℝ))))))))) := (h7.mul h81).store (by decide) fun _ _ _ => rfl
  have h83 : Rep 4 poly49A (fun r => ((62703 : ℝ) + ((r 0) * ((21682 : ℝ) + ((r 0) * ((-6890 : ℝ) + ((r 0) * ((197 : ℝ) + ((r 0) * (35 : ℝ)))))))))) := (h70.add h82).store (by decide) fun _ _ _ => rfl
  have h84 : Rep 5 poly50A (fun r => ((r 0) * ((62703 : ℝ) + ((r 0) * ((21682 : ℝ) + ((r 0) * ((-6890 : ℝ) + ((r 0) * ((197 : ℝ) + ((r 0) * (35 : ℝ))))))))))) := (h7.mul h83).store (by decide) fun _ _ _ => rfl
  have h85 : Rep 5 poly51A (fun r => ((66066 : ℝ) + ((r 0) * ((62703 : ℝ) + ((r 0) * ((21682 : ℝ) + ((r 0) * ((-6890 : ℝ) + ((r 0) * ((197 : ℝ) + ((r 0) * (35 : ℝ)))))))))))) := (h69.add h84).store (by decide) fun _ _ _ => rfl
  have h86 : Rep 23 poly52A (fun r => (((66066 : ℝ) + ((r 0) * ((62703 : ℝ) + ((r 0) * ((21682 : ℝ) + ((r 0) * ((-6890 : ℝ) + ((r 0) * ((197 : ℝ) + ((r 0) * (35 : ℝ))))))))))) * (((r 1) * (r 2)) * ((((4 : ℝ) + (r 1)) * ((4 : ℝ) + (r 2))) ^ 8)))) := (h85.mul h68).store (by decide) fun _ _ _ => rfl
  have h87 : Rep 23 poly52A (fun r => ((((r 1) * (r 2)) * ((((4 : ℝ) + (r 1)) * ((4 : ℝ) + (r 2))) ^ 8)) * ((66066 : ℝ) + ((r 0) * ((62703 : ℝ) + ((r 0) * ((21682 : ℝ) + ((r 0) * ((-6890 : ℝ) + ((r 0) * ((197 : ℝ) + ((r 0) * (35 : ℝ))))))))))))) := h86.congr fun r => mul_comm _ _
  have h88 : Rep 2 poly53A (fun r => ((r 0) * (r 2))) := (h7.mul h11).store (by decide) fun _ _ _ => rfl
  have h89 : Rep 2 poly54A (fun r => (((4 : ℝ) + (r 0)) * ((4 : ℝ) + (r 2)))) := (h18.mul h20).store (by decide) fun _ _ _ => rfl
  have h90 : Rep 2 poly54A (fun r => ((((4 : ℝ) + (r 0)) * ((4 : ℝ) + (r 2))) ^ 1)) := h89.congr fun r => (pow_one _).symm
  have h91 : Rep 4 poly55A (fun r => ((((4 : ℝ) + (r 0)) * ((4 : ℝ) + (r 2))) * ((((4 : ℝ) + (r 0)) * ((4 : ℝ) + (r 2))) ^ 1))) := (h89.mul h90).store (by decide) fun _ _ _ => rfl
  have h92 : Rep 4 poly55A (fun r => ((((4 : ℝ) + (r 0)) * ((4 : ℝ) + (r 2))) ^ 2)) := h91.congr fun r => (pow_succ' _ _).symm
  have h93 : Rep 6 poly56A (fun r => ((((4 : ℝ) + (r 0)) * ((4 : ℝ) + (r 2))) * ((((4 : ℝ) + (r 0)) * ((4 : ℝ) + (r 2))) ^ 2))) := (h89.mul h92).store (by decide) fun _ _ _ => rfl
  have h94 : Rep 6 poly56A (fun r => ((((4 : ℝ) + (r 0)) * ((4 : ℝ) + (r 2))) ^ 3)) := h93.congr fun r => (pow_succ' _ _).symm
  have h95 : Rep 8 poly57A (fun r => ((((4 : ℝ) + (r 0)) * ((4 : ℝ) + (r 2))) * ((((4 : ℝ) + (r 0)) * ((4 : ℝ) + (r 2))) ^ 3))) := (h89.mul h94).store (by decide) fun _ _ _ => rfl
  have h96 : Rep 8 poly57A (fun r => ((((4 : ℝ) + (r 0)) * ((4 : ℝ) + (r 2))) ^ 4)) := h95.congr fun r => (pow_succ' _ _).symm
  have h97 : Rep 10 poly58A (fun r => ((((4 : ℝ) + (r 0)) * ((4 : ℝ) + (r 2))) * ((((4 : ℝ) + (r 0)) * ((4 : ℝ) + (r 2))) ^ 4))) := (h89.mul h96).store (by decide) fun _ _ _ => rfl
  have h98 : Rep 10 poly58A (fun r => ((((4 : ℝ) + (r 0)) * ((4 : ℝ) + (r 2))) ^ 5)) := h97.congr fun r => (pow_succ' _ _).symm
  have h99 : Rep 12 poly59A (fun r => ((((4 : ℝ) + (r 0)) * ((4 : ℝ) + (r 2))) * ((((4 : ℝ) + (r 0)) * ((4 : ℝ) + (r 2))) ^ 5))) := (h89.mul h98).store (by decide) fun _ _ _ => rfl
  have h100 : Rep 12 poly59A (fun r => ((((4 : ℝ) + (r 0)) * ((4 : ℝ) + (r 2))) ^ 6)) := h99.congr fun r => (pow_succ' _ _).symm
  have h101 : Rep 14 poly60A (fun r => ((((4 : ℝ) + (r 0)) * ((4 : ℝ) + (r 2))) * ((((4 : ℝ) + (r 0)) * ((4 : ℝ) + (r 2))) ^ 6))) := (h89.mul h100).store (by decide) fun _ _ _ => rfl
  have h102 : Rep 14 poly60A (fun r => ((((4 : ℝ) + (r 0)) * ((4 : ℝ) + (r 2))) ^ 7)) := h101.congr fun r => (pow_succ' _ _).symm
  have h103 : Rep 16 poly61A (fun r => ((((4 : ℝ) + (r 0)) * ((4 : ℝ) + (r 2))) * ((((4 : ℝ) + (r 0)) * ((4 : ℝ) + (r 2))) ^ 7))) := (h89.mul h102).store (by decide) fun _ _ _ => rfl
  have h104 : Rep 16 poly61A (fun r => ((((4 : ℝ) + (r 0)) * ((4 : ℝ) + (r 2))) ^ 8)) := h103.congr fun r => (pow_succ' _ _).symm
  have h105 : Rep 18 poly62A (fun r => (((r 0) * (r 2)) * ((((4 : ℝ) + (r 0)) * ((4 : ℝ) + (r 2))) ^ 8))) := (h88.mul h104).store (by decide) fun _ _ _ => rfl
  have h106 : Rep 1 poly63A (fun r => ((35 : ℝ) * (r 1))) := (h74.mul h9).store (by decide) fun _ _ _ => rfl
  have h107 : Rep 1 poly63A (fun r => ((r 1) * (35 : ℝ))) := h106.congr fun r => mul_comm _ _
  have h108 : Rep 1 poly64A (fun r => ((197 : ℝ) + ((r 1) * (35 : ℝ)))) := (h73.add h107).store (by decide) fun _ _ _ => rfl
  have h109 : Rep 2 poly65A (fun r => ((r 1) * ((197 : ℝ) + ((r 1) * (35 : ℝ))))) := (h9.mul h108).store (by decide) fun _ _ _ => rfl
  have h110 : Rep 2 poly66A (fun r => ((-6890 : ℝ) + ((r 1) * ((197 : ℝ) + ((r 1) * (35 : ℝ)))))) := (h72.add h109).store (by decide) fun _ _ _ => rfl
  have h111 : Rep 3 poly67A (fun r => ((r 1) * ((-6890 : ℝ) + ((r 1) * ((197 : ℝ) + ((r 1) * (35 : ℝ))))))) := (h9.mul h110).store (by decide) fun _ _ _ => rfl
  have h112 : Rep 3 poly68A (fun r => ((21682 : ℝ) + ((r 1) * ((-6890 : ℝ) + ((r 1) * ((197 : ℝ) + ((r 1) * (35 : ℝ)))))))) := (h71.add h111).store (by decide) fun _ _ _ => rfl
  have h113 : Rep 4 poly69A (fun r => ((r 1) * ((21682 : ℝ) + ((r 1) * ((-6890 : ℝ) + ((r 1) * ((197 : ℝ) + ((r 1) * (35 : ℝ))))))))) := (h9.mul h112).store (by decide) fun _ _ _ => rfl
  have h114 : Rep 4 poly70A (fun r => ((62703 : ℝ) + ((r 1) * ((21682 : ℝ) + ((r 1) * ((-6890 : ℝ) + ((r 1) * ((197 : ℝ) + ((r 1) * (35 : ℝ)))))))))) := (h70.add h113).store (by decide) fun _ _ _ => rfl
  have h115 : Rep 5 poly71A (fun r => ((r 1) * ((62703 : ℝ) + ((r 1) * ((21682 : ℝ) + ((r 1) * ((-6890 : ℝ) + ((r 1) * ((197 : ℝ) + ((r 1) * (35 : ℝ))))))))))) := (h9.mul h114).store (by decide) fun _ _ _ => rfl
  have h116 : Rep 5 poly72A (fun r => ((66066 : ℝ) + ((r 1) * ((62703 : ℝ) + ((r 1) * ((21682 : ℝ) + ((r 1) * ((-6890 : ℝ) + ((r 1) * ((197 : ℝ) + ((r 1) * (35 : ℝ)))))))))))) := (h69.add h115).store (by decide) fun _ _ _ => rfl
  have h117 : Rep 23 poly73A (fun r => (((66066 : ℝ) + ((r 1) * ((62703 : ℝ) + ((r 1) * ((21682 : ℝ) + ((r 1) * ((-6890 : ℝ) + ((r 1) * ((197 : ℝ) + ((r 1) * (35 : ℝ))))))))))) * (((r 0) * (r 2)) * ((((4 : ℝ) + (r 0)) * ((4 : ℝ) + (r 2))) ^ 8)))) := (h116.mul h105).store (by decide) fun _ _ _ => rfl
  have h118 : Rep 23 poly73A (fun r => ((((r 0) * (r 2)) * ((((4 : ℝ) + (r 0)) * ((4 : ℝ) + (r 2))) ^ 8)) * ((66066 : ℝ) + ((r 1) * ((62703 : ℝ) + ((r 1) * ((21682 : ℝ) + ((r 1) * ((-6890 : ℝ) + ((r 1) * ((197 : ℝ) + ((r 1) * (35 : ℝ))))))))))))) := h117.congr fun r => mul_comm _ _
  have h119 : Rep 2 poly9A (fun r => ((((4 : ℝ) + (r 0)) * ((4 : ℝ) + (r 1))) ^ 1)) := h21.congr fun r => (pow_one _).symm
  have h120 : Rep 4 poly74A (fun r => ((((4 : ℝ) + (r 0)) * ((4 : ℝ) + (r 1))) * ((((4 : ℝ) + (r 0)) * ((4 : ℝ) + (r 1))) ^ 1))) := (h21.mul h119).store (by decide) fun _ _ _ => rfl
  have h121 : Rep 4 poly74A (fun r => ((((4 : ℝ) + (r 0)) * ((4 : ℝ) + (r 1))) ^ 2)) := h120.congr fun r => (pow_succ' _ _).symm
  have h122 : Rep 6 poly75A (fun r => ((((4 : ℝ) + (r 0)) * ((4 : ℝ) + (r 1))) * ((((4 : ℝ) + (r 0)) * ((4 : ℝ) + (r 1))) ^ 2))) := (h21.mul h121).store (by decide) fun _ _ _ => rfl
  have h123 : Rep 6 poly75A (fun r => ((((4 : ℝ) + (r 0)) * ((4 : ℝ) + (r 1))) ^ 3)) := h122.congr fun r => (pow_succ' _ _).symm
  have h124 : Rep 8 poly76A (fun r => ((((4 : ℝ) + (r 0)) * ((4 : ℝ) + (r 1))) * ((((4 : ℝ) + (r 0)) * ((4 : ℝ) + (r 1))) ^ 3))) := (h21.mul h123).store (by decide) fun _ _ _ => rfl
  have h125 : Rep 8 poly76A (fun r => ((((4 : ℝ) + (r 0)) * ((4 : ℝ) + (r 1))) ^ 4)) := h124.congr fun r => (pow_succ' _ _).symm
  have h126 : Rep 10 poly77A (fun r => ((((4 : ℝ) + (r 0)) * ((4 : ℝ) + (r 1))) * ((((4 : ℝ) + (r 0)) * ((4 : ℝ) + (r 1))) ^ 4))) := (h21.mul h125).store (by decide) fun _ _ _ => rfl
  have h127 : Rep 10 poly77A (fun r => ((((4 : ℝ) + (r 0)) * ((4 : ℝ) + (r 1))) ^ 5)) := h126.congr fun r => (pow_succ' _ _).symm
  have h128 : Rep 12 poly78A (fun r => ((((4 : ℝ) + (r 0)) * ((4 : ℝ) + (r 1))) * ((((4 : ℝ) + (r 0)) * ((4 : ℝ) + (r 1))) ^ 5))) := (h21.mul h127).store (by decide) fun _ _ _ => rfl
  have h129 : Rep 12 poly78A (fun r => ((((4 : ℝ) + (r 0)) * ((4 : ℝ) + (r 1))) ^ 6)) := h128.congr fun r => (pow_succ' _ _).symm
  have h130 : Rep 14 poly79A (fun r => ((((4 : ℝ) + (r 0)) * ((4 : ℝ) + (r 1))) * ((((4 : ℝ) + (r 0)) * ((4 : ℝ) + (r 1))) ^ 6))) := (h21.mul h129).store (by decide) fun _ _ _ => rfl
  have h131 : Rep 14 poly79A (fun r => ((((4 : ℝ) + (r 0)) * ((4 : ℝ) + (r 1))) ^ 7)) := h130.congr fun r => (pow_succ' _ _).symm
  have h132 : Rep 16 poly80A (fun r => ((((4 : ℝ) + (r 0)) * ((4 : ℝ) + (r 1))) * ((((4 : ℝ) + (r 0)) * ((4 : ℝ) + (r 1))) ^ 7))) := (h21.mul h131).store (by decide) fun _ _ _ => rfl
  have h133 : Rep 16 poly80A (fun r => ((((4 : ℝ) + (r 0)) * ((4 : ℝ) + (r 1))) ^ 8)) := h132.congr fun r => (pow_succ' _ _).symm
  have h134 : Rep 18 poly81A (fun r => (((r 0) * (r 1)) * ((((4 : ℝ) + (r 0)) * ((4 : ℝ) + (r 1))) ^ 8))) := (h30.mul h133).store (by decide) fun _ _ _ => rfl
  have h135 : Rep 1 poly82A (fun r => ((35 : ℝ) * (r 2))) := (h74.mul h11).store (by decide) fun _ _ _ => rfl
  have h136 : Rep 1 poly82A (fun r => ((r 2) * (35 : ℝ))) := h135.congr fun r => mul_comm _ _
  have h137 : Rep 1 poly83A (fun r => ((197 : ℝ) + ((r 2) * (35 : ℝ)))) := (h73.add h136).store (by decide) fun _ _ _ => rfl
  have h138 : Rep 2 poly84A (fun r => ((r 2) * ((197 : ℝ) + ((r 2) * (35 : ℝ))))) := (h11.mul h137).store (by decide) fun _ _ _ => rfl
  have h139 : Rep 2 poly85A (fun r => ((-6890 : ℝ) + ((r 2) * ((197 : ℝ) + ((r 2) * (35 : ℝ)))))) := (h72.add h138).store (by decide) fun _ _ _ => rfl
  have h140 : Rep 3 poly86A (fun r => ((r 2) * ((-6890 : ℝ) + ((r 2) * ((197 : ℝ) + ((r 2) * (35 : ℝ))))))) := (h11.mul h139).store (by decide) fun _ _ _ => rfl
  have h141 : Rep 3 poly87A (fun r => ((21682 : ℝ) + ((r 2) * ((-6890 : ℝ) + ((r 2) * ((197 : ℝ) + ((r 2) * (35 : ℝ)))))))) := (h71.add h140).store (by decide) fun _ _ _ => rfl
  have h142 : Rep 4 poly88A (fun r => ((r 2) * ((21682 : ℝ) + ((r 2) * ((-6890 : ℝ) + ((r 2) * ((197 : ℝ) + ((r 2) * (35 : ℝ))))))))) := (h11.mul h141).store (by decide) fun _ _ _ => rfl
  have h143 : Rep 4 poly89A (fun r => ((62703 : ℝ) + ((r 2) * ((21682 : ℝ) + ((r 2) * ((-6890 : ℝ) + ((r 2) * ((197 : ℝ) + ((r 2) * (35 : ℝ)))))))))) := (h70.add h142).store (by decide) fun _ _ _ => rfl
  have h144 : Rep 5 poly90A (fun r => ((r 2) * ((62703 : ℝ) + ((r 2) * ((21682 : ℝ) + ((r 2) * ((-6890 : ℝ) + ((r 2) * ((197 : ℝ) + ((r 2) * (35 : ℝ))))))))))) := (h11.mul h143).store (by decide) fun _ _ _ => rfl
  have h145 : Rep 5 poly91A (fun r => ((66066 : ℝ) + ((r 2) * ((62703 : ℝ) + ((r 2) * ((21682 : ℝ) + ((r 2) * ((-6890 : ℝ) + ((r 2) * ((197 : ℝ) + ((r 2) * (35 : ℝ)))))))))))) := (h69.add h144).store (by decide) fun _ _ _ => rfl
  have h146 : Rep 23 poly92A (fun r => (((66066 : ℝ) + ((r 2) * ((62703 : ℝ) + ((r 2) * ((21682 : ℝ) + ((r 2) * ((-6890 : ℝ) + ((r 2) * ((197 : ℝ) + ((r 2) * (35 : ℝ))))))))))) * (((r 0) * (r 1)) * ((((4 : ℝ) + (r 0)) * ((4 : ℝ) + (r 1))) ^ 8)))) := (h145.mul h134).store (by decide) fun _ _ _ => rfl
  have h147 : Rep 23 poly92A (fun r => ((((r 0) * (r 1)) * ((((4 : ℝ) + (r 0)) * ((4 : ℝ) + (r 1))) ^ 8)) * ((66066 : ℝ) + ((r 2) * ((62703 : ℝ) + ((r 2) * ((21682 : ℝ) + ((r 2) * ((-6890 : ℝ) + ((r 2) * ((197 : ℝ) + ((r 2) * (35 : ℝ))))))))))))) := h146.congr fun r => mul_comm _ _
  have h148 : Rep 1 poly13A (fun r => ((pS r) ^ 1)) := h29.congr fun r => (pow_one _).symm
  have h149 : Rep 2 poly93A (fun r => ((pS r) * ((pS r) ^ 1))) := (h29.mul h148).store (by decide) fun _ _ _ => rfl
  have h150 : Rep 2 poly93A (fun r => ((pS r) ^ 2)) := h149.congr fun r => (pow_succ' _ _).symm
  have h151 : Rep 23 poly94A (fun r => (((((r 1) * (r 2)) * ((((4 : ℝ) + (r 1)) * ((4 : ℝ) + (r 2))) ^ 8)) * ((66066 : ℝ) + ((r 0) * ((62703 : ℝ) + ((r 0) * ((21682 : ℝ) + ((r 0) * ((-6890 : ℝ) + ((r 0) * ((197 : ℝ) + ((r 0) * (35 : ℝ)))))))))))) + ((((r 0) * (r 2)) * ((((4 : ℝ) + (r 0)) * ((4 : ℝ) + (r 2))) ^ 8)) * ((66066 : ℝ) + ((r 1) * ((62703 : ℝ) + ((r 1) * ((21682 : ℝ) + ((r 1) * ((-6890 : ℝ) + ((r 1) * ((197 : ℝ) + ((r 1) * (35 : ℝ)))))))))))))) := (h87.add h118).store (by decide) fun _ _ _ => rfl
  have h152 : Rep 23 poly95A (fun r => ((((((r 1) * (r 2)) * ((((4 : ℝ) + (r 1)) * ((4 : ℝ) + (r 2))) ^ 8)) * ((66066 : ℝ) + ((r 0) * ((62703 : ℝ) + ((r 0) * ((21682 : ℝ) + ((r 0) * ((-6890 : ℝ) + ((r 0) * ((197 : ℝ) + ((r 0) * (35 : ℝ)))))))))))) + ((((r 0) * (r 2)) * ((((4 : ℝ) + (r 0)) * ((4 : ℝ) + (r 2))) ^ 8)) * ((66066 : ℝ) + ((r 1) * ((62703 : ℝ) + ((r 1) * ((21682 : ℝ) + ((r 1) * ((-6890 : ℝ) + ((r 1) * ((197 : ℝ) + ((r 1) * (35 : ℝ))))))))))))) + ((((r 0) * (r 1)) * ((((4 : ℝ) + (r 0)) * ((4 : ℝ) + (r 1))) ^ 8)) * ((66066 : ℝ) + ((r 2) * ((62703 : ℝ) + ((r 2) * ((21682 : ℝ) + ((r 2) * ((-6890 : ℝ) + ((r 2) * ((197 : ℝ) + ((r 2) * (35 : ℝ)))))))))))))) := (h151.add h147).store (by decide) fun _ _ _ => rfl
  have h153 : Rep 25 poly96A (fun r => (((pS r) ^ 2) * ((((((r 1) * (r 2)) * ((((4 : ℝ) + (r 1)) * ((4 : ℝ) + (r 2))) ^ 8)) * ((66066 : ℝ) + ((r 0) * ((62703 : ℝ) + ((r 0) * ((21682 : ℝ) + ((r 0) * ((-6890 : ℝ) + ((r 0) * ((197 : ℝ) + ((r 0) * (35 : ℝ)))))))))))) + ((((r 0) * (r 2)) * ((((4 : ℝ) + (r 0)) * ((4 : ℝ) + (r 2))) ^ 8)) * ((66066 : ℝ) + ((r 1) * ((62703 : ℝ) + ((r 1) * ((21682 : ℝ) + ((r 1) * ((-6890 : ℝ) + ((r 1) * ((197 : ℝ) + ((r 1) * (35 : ℝ))))))))))))) + ((((r 0) * (r 1)) * ((((4 : ℝ) + (r 0)) * ((4 : ℝ) + (r 1))) ^ 8)) * ((66066 : ℝ) + ((r 2) * ((62703 : ℝ) + ((r 2) * ((21682 : ℝ) + ((r 2) * ((-6890 : ℝ) + ((r 2) * ((197 : ℝ) + ((r 2) * (35 : ℝ))))))))))))))) := (h150.mul h152).store (by decide) fun _ _ _ => rfl
  have h154 : Rep 25 poly96A (fun r => (pV r)) := h153.congr fun r => rfl
  have h155 : Rep 4 poly97A (fun r => ((pS r) * (pY r))) := (h29.mul h24).store (by decide) fun _ _ _ => rfl
  have h156 : Rep 4 poly97A (fun r => ((pY r) * (pS r))) := h155.congr fun r => mul_comm _ _
  have h157 : Rep 26 poly98A (fun r => (grad (P) r 0)) := (h1.deriv 0 (-1 / 2) (1 / 2) (1 / 2) ⟨rfl, rfl, rfl⟩).store (by decide) fun _ _ _ => rfl
  have h158 : Rep 30 poly99A (fun r => (((pY r) * (pS r)) * (grad (P) r 0))) := (h156.mul h157).store (by decide) fun _ _ _ => rfl
  have h159 : Rep 1 poly100A (fun r => ((6 : ℝ) * (pS r))) := (h25.mul h29).store (by decide) fun _ _ _ => rfl
  have h160 : Rep 2 poly101A (fun r => (grad (pY) r 0)) := (h24.deriv 0 (-1 / 2) (1 / 2) (1 / 2) ⟨rfl, rfl, rfl⟩).store (by decide) fun _ _ _ => rfl
  have h161 : Rep 3 poly102A (fun r => (((6 : ℝ) * (pS r)) * (grad (pY) r 0))) := (h159.mul h160).store (by decide) fun _ _ _ => rfl
  have h162 : Rep 0 poly103A (fun r => (12 : ℝ)) := (Rep.const (12)).store (by decide) fun _ _ _ => rfl
  have h163 : Rep 3 poly104A (fun r => ((12 : ℝ) * (pY r))) := (h162.mul h24).store (by decide) fun _ _ _ => rfl
  have h164 : Rep 0 poly105A (fun r => (grad (pS) r 0)) := (h29.deriv 0 (-1 / 2) (1 / 2) (1 / 2) ⟨rfl, rfl, rfl⟩).store (by decide) fun _ _ _ => rfl
  have h165 : Rep 3 poly106A (fun r => ((grad (pS) r 0) * ((12 : ℝ) * (pY r)))) := (h164.mul h163).store (by decide) fun _ _ _ => rfl
  have h166 : Rep 3 poly106A (fun r => (((12 : ℝ) * (pY r)) * (grad (pS) r 0))) := h165.congr fun r => mul_comm _ _
  have h167 : Rep 3 poly107A (fun r => ((((6 : ℝ) * (pS r)) * (grad (pY) r 0)) + (((12 : ℝ) * (pY r)) * (grad (pS) r 0)))) := (h161.add h166).store (by decide) fun _ _ _ => rfl
  have h168 : Rep 30 poly108A (fun r => (((((6 : ℝ) * (pS r)) * (grad (pY) r 0)) + (((12 : ℝ) * (pY r)) * (grad (pS) r 0))) * (P r))) := (h167.mul h1).store (by decide) fun _ _ _ => rfl
  have h169 : Rep 0 poly109A (fun r => (-1 : ℝ)) := (Rep.const (-1)).store (by decide) fun _ _ _ => rfl
  have h170 : Rep 30 poly110A (fun r => ((-1 : ℝ) * (((((6 : ℝ) * (pS r)) * (grad (pY) r 0)) + (((12 : ℝ) * (pY r)) * (grad (pS) r 0))) * (P r)))) := (h169.mul h168).store (by decide) fun _ _ _ => rfl
  have h171 : Rep 30 poly111A (fun r => ((((pY r) * (pS r)) * (grad (P) r 0)) + ((-1 : ℝ) * (((((6 : ℝ) * (pS r)) * (grad (pY) r 0)) + (((12 : ℝ) * (pY r)) * (grad (pS) r 0))) * (P r))))) := (h158.add h170).store (by decide) fun _ _ _ => rfl
  have h172 : Rep 30 poly111A (fun r => ((((pY r) * (pS r)) * (grad (P) r 0)) - (((((6 : ℝ) * (pS r)) * (grad (pY) r 0)) + (((12 : ℝ) * (pY r)) * (grad (pS) r 0))) * (P r)))) := h171.congr fun r => add_neg_one_mul _ _
  have h173 : Rep 30 poly111A (fun r => (delta 6 12 (P) r 0)) := h172.congr fun r => by simp only [delta, Nat.cast_ofNat]
  have h174 : Rep 4 poly97A (fun r => ((pY r) * (pS r))) := h155.congr fun r => mul_comm _ _
  have h175 : Rep 26 poly112A (fun r => (grad (P) r 1)) := (h1.deriv 1 (1 / 2) (-1 / 2) (1 / 2) ⟨rfl, rfl, rfl⟩).store (by decide) fun _ _ _ => rfl
  have h176 : Rep 30 poly113A (fun r => (((pY r) * (pS r)) * (grad (P) r 1))) := (h174.mul h175).store (by decide) fun _ _ _ => rfl
  have h177 : Rep 2 poly114A (fun r => (grad (pY) r 1)) := (h24.deriv 1 (1 / 2) (-1 / 2) (1 / 2) ⟨rfl, rfl, rfl⟩).store (by decide) fun _ _ _ => rfl
  have h178 : Rep 3 poly115A (fun r => (((6 : ℝ) * (pS r)) * (grad (pY) r 1))) := (h159.mul h177).store (by decide) fun _ _ _ => rfl
  have h179 : Rep 0 poly116A (fun r => (grad (pS) r 1)) := (h29.deriv 1 (1 / 2) (-1 / 2) (1 / 2) ⟨rfl, rfl, rfl⟩).store (by decide) fun _ _ _ => rfl
  have h180 : Rep 3 poly117A (fun r => ((grad (pS) r 1) * ((12 : ℝ) * (pY r)))) := (h179.mul h163).store (by decide) fun _ _ _ => rfl
  have h181 : Rep 3 poly117A (fun r => (((12 : ℝ) * (pY r)) * (grad (pS) r 1))) := h180.congr fun r => mul_comm _ _
  have h182 : Rep 3 poly118A (fun r => ((((6 : ℝ) * (pS r)) * (grad (pY) r 1)) + (((12 : ℝ) * (pY r)) * (grad (pS) r 1)))) := (h178.add h181).store (by decide) fun _ _ _ => rfl
  have h183 : Rep 30 poly119A (fun r => (((((6 : ℝ) * (pS r)) * (grad (pY) r 1)) + (((12 : ℝ) * (pY r)) * (grad (pS) r 1))) * (P r))) := (h182.mul h1).store (by decide) fun _ _ _ => rfl
  have h184 : Rep 30 poly120A (fun r => ((-1 : ℝ) * (((((6 : ℝ) * (pS r)) * (grad (pY) r 1)) + (((12 : ℝ) * (pY r)) * (grad (pS) r 1))) * (P r)))) := (h169.mul h183).store (by decide) fun _ _ _ => rfl
  have h185 : Rep 30 poly121A (fun r => ((((pY r) * (pS r)) * (grad (P) r 1)) + ((-1 : ℝ) * (((((6 : ℝ) * (pS r)) * (grad (pY) r 1)) + (((12 : ℝ) * (pY r)) * (grad (pS) r 1))) * (P r))))) := (h176.add h184).store (by decide) fun _ _ _ => rfl
  have h186 : Rep 30 poly121A (fun r => ((((pY r) * (pS r)) * (grad (P) r 1)) - (((((6 : ℝ) * (pS r)) * (grad (pY) r 1)) + (((12 : ℝ) * (pY r)) * (grad (pS) r 1))) * (P r)))) := h185.congr fun r => add_neg_one_mul _ _
  have h187 : Rep 30 poly121A (fun r => (delta 6 12 (P) r 1)) := h186.congr fun r => by simp only [delta, Nat.cast_ofNat]
  have h188 : Rep 4 poly97A (fun r => ((pY r) * (pS r))) := h155.congr fun r => mul_comm _ _
  have h189 : Rep 26 poly122A (fun r => (grad (P) r 2)) := (h1.deriv 2 (1 / 2) (1 / 2) (-1 / 2) ⟨rfl, rfl, rfl⟩).store (by decide) fun _ _ _ => rfl
  have h190 : Rep 30 poly123A (fun r => (((pY r) * (pS r)) * (grad (P) r 2))) := (h188.mul h189).store (by decide) fun _ _ _ => rfl
  have h191 : Rep 2 poly124A (fun r => (grad (pY) r 2)) := (h24.deriv 2 (1 / 2) (1 / 2) (-1 / 2) ⟨rfl, rfl, rfl⟩).store (by decide) fun _ _ _ => rfl
  have h192 : Rep 3 poly125A (fun r => (((6 : ℝ) * (pS r)) * (grad (pY) r 2))) := (h159.mul h191).store (by decide) fun _ _ _ => rfl
  have h193 : Rep 0 poly126A (fun r => (grad (pS) r 2)) := (h29.deriv 2 (1 / 2) (1 / 2) (-1 / 2) ⟨rfl, rfl, rfl⟩).store (by decide) fun _ _ _ => rfl
  have h194 : Rep 3 poly127A (fun r => ((grad (pS) r 2) * ((12 : ℝ) * (pY r)))) := (h193.mul h163).store (by decide) fun _ _ _ => rfl
  have h195 : Rep 3 poly127A (fun r => (((12 : ℝ) * (pY r)) * (grad (pS) r 2))) := h194.congr fun r => mul_comm _ _
  have h196 : Rep 3 poly128A (fun r => ((((6 : ℝ) * (pS r)) * (grad (pY) r 2)) + (((12 : ℝ) * (pY r)) * (grad (pS) r 2)))) := (h192.add h195).store (by decide) fun _ _ _ => rfl
  have h197 : Rep 30 poly129A (fun r => (((((6 : ℝ) * (pS r)) * (grad (pY) r 2)) + (((12 : ℝ) * (pY r)) * (grad (pS) r 2))) * (P r))) := (h196.mul h1).store (by decide) fun _ _ _ => rfl
  have h198 : Rep 30 poly130A (fun r => ((-1 : ℝ) * (((((6 : ℝ) * (pS r)) * (grad (pY) r 2)) + (((12 : ℝ) * (pY r)) * (grad (pS) r 2))) * (P r)))) := (h169.mul h197).store (by decide) fun _ _ _ => rfl
  have h199 : Rep 30 poly131A (fun r => ((((pY r) * (pS r)) * (grad (P) r 2)) + ((-1 : ℝ) * (((((6 : ℝ) * (pS r)) * (grad (pY) r 2)) + (((12 : ℝ) * (pY r)) * (grad (pS) r 2))) * (P r))))) := (h190.add h198).store (by decide) fun _ _ _ => rfl
  have h200 : Rep 30 poly131A (fun r => ((((pY r) * (pS r)) * (grad (P) r 2)) - (((((6 : ℝ) * (pS r)) * (grad (pY) r 2)) + (((12 : ℝ) * (pY r)) * (grad (pS) r 2))) * (P r)))) := h199.congr fun r => add_neg_one_mul _ _
  have h201 : Rep 30 poly131A (fun r => (delta 6 12 (P) r 2)) := h200.congr fun r => by simp only [delta, Nat.cast_ofNat]
  have h202 : Rep 0 poly132A (fun r => (1 / 2 : ℝ)) := (Rep.const (1 / 2)).store (by decide) fun _ _ _ => rfl
  have h203 : Rep 0 poly133A (fun r => ((wA 0) * (1 / 2 : ℝ))) := (h13.mul h202).store (by decide) fun _ _ _ => rfl
  have h204 : Rep 1 poly134A (fun r => (((wA 0) * (1 / 2 : ℝ)) * (r 0))) := (h203.mul h7).store (by decide) fun _ _ _ => rfl
  have h205 : Rep 2 poly135A (fun r => (((r 1) ^ 2) + ((r 2) ^ 2))) := (h39.add h42).store (by decide) fun _ _ _ => rfl
  have h206 : Rep 2 poly136A (fun r => ((-1 : ℝ) * ((r 0) ^ 2))) := (h169.mul h36).store (by decide) fun _ _ _ => rfl
  have h207 : Rep 2 poly137A (fun r => ((((r 1) ^ 2) + ((r 2) ^ 2)) + ((-1 : ℝ) * ((r 0) ^ 2)))) := (h205.add h206).store (by decide) fun _ _ _ => rfl
  have h208 : Rep 2 poly137A (fun r => ((((r 1) ^ 2) + ((r 2) ^ 2)) - ((r 0) ^ 2))) := h207.congr fun r => add_neg_one_mul _ _
  have h209 : Rep 3 poly138A (fun r => ((((wA 0) * (1 / 2 : ℝ)) * (r 0)) * ((((r 1) ^ 2) + ((r 2) ^ 2)) - ((r 0) ^ 2)))) := (h204.mul h208).store (by decide) fun _ _ _ => rfl
  have h210 : Rep 0 poly139A (fun r => ((wA 1) * (1 / 2 : ℝ))) := (h15.mul h202).store (by decide) fun _ _ _ => rfl
  have h211 : Rep 1 poly140A (fun r => (((wA 1) * (1 / 2 : ℝ)) * (r 1))) := (h210.mul h9).store (by decide) fun _ _ _ => rfl
  have h212 : Rep 2 poly141A (fun r => (((r 0) ^ 2) + ((r 2) ^ 2))) := (h36.add h42).store (by decide) fun _ _ _ => rfl
  have h213 : Rep 2 poly142A (fun r => ((-1 : ℝ) * ((r 1) ^ 2))) := (h169.mul h39).store (by decide) fun _ _ _ => rfl
  have h214 : Rep 2 poly143A (fun r => ((((r 0) ^ 2) + ((r 2) ^ 2)) + ((-1 : ℝ) * ((r 1) ^ 2)))) := (h212.add h213).store (by decide) fun _ _ _ => rfl
  have h215 : Rep 2 poly143A (fun r => ((((r 0) ^ 2) + ((r 2) ^ 2)) - ((r 1) ^ 2))) := h214.congr fun r => add_neg_one_mul _ _
  have h216 : Rep 3 poly144A (fun r => ((((wA 1) * (1 / 2 : ℝ)) * (r 1)) * ((((r 0) ^ 2) + ((r 2) ^ 2)) - ((r 1) ^ 2)))) := (h211.mul h215).store (by decide) fun _ _ _ => rfl
  have h217 : Rep 0 poly139A (fun r => ((wA 2) * (1 / 2 : ℝ))) := (h16.mul h202).store (by decide) fun _ _ _ => rfl
  have h218 : Rep 1 poly145A (fun r => (((wA 2) * (1 / 2 : ℝ)) * (r 2))) := (h217.mul h11).store (by decide) fun _ _ _ => rfl
  have h219 : Rep 2 poly146A (fun r => (((r 0) ^ 2) + ((r 1) ^ 2))) := (h36.add h39).store (by decide) fun _ _ _ => rfl
  have h220 : Rep 2 poly147A (fun r => ((-1 : ℝ) * ((r 2) ^ 2))) := (h169.mul h42).store (by decide) fun _ _ _ => rfl
  have h221 : Rep 2 poly148A (fun r => ((((r 0) ^ 2) + ((r 1) ^ 2)) + ((-1 : ℝ) * ((r 2) ^ 2)))) := (h219.add h220).store (by decide) fun _ _ _ => rfl
  have h222 : Rep 2 poly148A (fun r => ((((r 0) ^ 2) + ((r 1) ^ 2)) - ((r 2) ^ 2))) := h221.congr fun r => add_neg_one_mul _ _
  have h223 : Rep 3 poly149A (fun r => ((((wA 2) * (1 / 2 : ℝ)) * (r 2)) * ((((r 0) ^ 2) + ((r 1) ^ 2)) - ((r 2) ^ 2)))) := (h218.mul h222).store (by decide) fun _ _ _ => rfl
  have h224 : Rep 0 poly150A (fun r => ((wA 1) + (wA 2))) := (h15.add h16).store (by decide) fun _ _ _ => rfl
  have h225 : Rep 3 poly151A (fun r => (((wA 1) + (wA 2)) * (vol r))) := (h224.mul h33).store (by decide) fun _ _ _ => rfl
  have h226 : Rep 33 poly152A (fun r => ((((wA 1) + (wA 2)) * (vol r)) * (delta 6 12 (P) r 0))) := (h225.mul h173).store (by decide) fun _ _ _ => rfl
  have h227 : Rep 33 poly153A (fun r => (((((wA 1) * (1 / 2 : ℝ)) * (r 1)) * ((((r 0) ^ 2) + ((r 2) ^ 2)) - ((r 1) ^ 2))) * (delta 6 12 (P) r 2))) := (h216.mul h201).store (by decide) fun _ _ _ => rfl
  have h228 : Rep 33 poly154A (fun r => (((((wA 1) + (wA 2)) * (vol r)) * (delta 6 12 (P) r 0)) + (((((wA 1) * (1 / 2 : ℝ)) * (r 1)) * ((((r 0) ^ 2) + ((r 2) ^ 2)) - ((r 1) ^ 2))) * (delta 6 12 (P) r 2)))) := (h226.add h227).store (by decide) fun _ _ _ => rfl
  have h229 : Rep 33 poly155A (fun r => (((((wA 2) * (1 / 2 : ℝ)) * (r 2)) * ((((r 0) ^ 2) + ((r 1) ^ 2)) - ((r 2) ^ 2))) * (delta 6 12 (P) r 1))) := (h223.mul h187).store (by decide) fun _ _ _ => rfl
  have h230 : Rep 33 poly156A (fun r => ((((((wA 1) + (wA 2)) * (vol r)) * (delta 6 12 (P) r 0)) + (((((wA 1) * (1 / 2 : ℝ)) * (r 1)) * ((((r 0) ^ 2) + ((r 2) ^ 2)) - ((r 1) ^ 2))) * (delta 6 12 (P) r 2))) + (((((wA 2) * (1 / 2 : ℝ)) * (r 2)) * ((((r 0) ^ 2) + ((r 1) ^ 2)) - ((r 2) ^ 2))) * (delta 6 12 (P) r 1)))) := (h228.add h229).store (by decide) fun _ _ _ => rfl
  have h231 : Rep 33 poly156A (fun r => (pflux wA 6 12 P 0 r)) := h230.congr fun r => by simp [pflux, kin]; ring
  have h232 : Rep 4 poly97A (fun r => ((pY r) * (pS r))) := h155.congr fun r => mul_comm _ _
  have h233 : Rep 32 poly157A (fun r => (grad (pflux wA 6 12 P 0) r 0)) := (h231.deriv 0 (-1 / 2) (1 / 2) (1 / 2) ⟨rfl, rfl, rfl⟩).store (by decide) fun _ _ _ => rfl
  have h234 : Rep 36 poly158A (fun r => (((pY r) * (pS r)) * (grad (pflux wA 6 12 P 0) r 0))) := (h232.mul h233).store (by decide) fun _ _ _ => rfl
  have h235 : Rep 0 poly159A (fun r => (7 : ℝ)) := (Rep.const (7)).store (by decide) fun _ _ _ => rfl
  have h236 : Rep 1 poly160A (fun r => ((7 : ℝ) * (pS r))) := (h235.mul h29).store (by decide) fun _ _ _ => rfl
  have h237 : Rep 3 poly161A (fun r => (((7 : ℝ) * (pS r)) * (grad (pY) r 0))) := (h236.mul h160).store (by decide) fun _ _ _ => rfl
  have h238 : Rep 0 poly162A (fun r => (13 : ℝ)) := (Rep.const (13)).store (by decide) fun _ _ _ => rfl
  have h239 : Rep 3 poly163A (fun r => ((13 : ℝ) * (pY r))) := (h238.mul h24).store (by decide) fun _ _ _ => rfl
  have h240 : Rep 3 poly164A (fun r => ((grad (pS) r 0) * ((13 : ℝ) * (pY r)))) := (h164.mul h239).store (by decide) fun _ _ _ => rfl
  have h241 : Rep 3 poly164A (fun r => (((13 : ℝ) * (pY r)) * (grad (pS) r 0))) := h240.congr fun r => mul_comm _ _
  have h242 : Rep 3 poly165A (fun r => ((((7 : ℝ) * (pS r)) * (grad (pY) r 0)) + (((13 : ℝ) * (pY r)) * (grad (pS) r 0)))) := (h237.add h241).store (by decide) fun _ _ _ => rfl
  have h243 : Rep 36 poly166A (fun r => (((((7 : ℝ) * (pS r)) * (grad (pY) r 0)) + (((13 : ℝ) * (pY r)) * (grad (pS) r 0))) * (pflux wA 6 12 P 0 r))) := (h242.mul h231).store (by decide) fun _ _ _ => rfl
  have h244 : Rep 36 poly167A (fun r => ((-1 : ℝ) * (((((7 : ℝ) * (pS r)) * (grad (pY) r 0)) + (((13 : ℝ) * (pY r)) * (grad (pS) r 0))) * (pflux wA 6 12 P 0 r)))) := (h169.mul h243).store (by decide) fun _ _ _ => rfl
  have h245 : Rep 36 poly168A (fun r => ((((pY r) * (pS r)) * (grad (pflux wA 6 12 P 0) r 0)) + ((-1 : ℝ) * (((((7 : ℝ) * (pS r)) * (grad (pY) r 0)) + (((13 : ℝ) * (pY r)) * (grad (pS) r 0))) * (pflux wA 6 12 P 0 r))))) := (h234.add h244).store (by decide) fun _ _ _ => rfl
  have h246 : Rep 36 poly168A (fun r => ((((pY r) * (pS r)) * (grad (pflux wA 6 12 P 0) r 0)) - (((((7 : ℝ) * (pS r)) * (grad (pY) r 0)) + (((13 : ℝ) * (pY r)) * (grad (pS) r 0))) * (pflux wA 6 12 P 0 r)))) := h245.congr fun r => add_neg_one_mul _ _
  have h247 : Rep 36 poly168A (fun r => (delta 7 13 (pflux wA 6 12 P 0) r 0)) := h246.congr fun r => by simp only [delta, Nat.cast_ofNat]
  have h248 : Rep 0 poly169A (fun r => ((wA 0) + (wA 2))) := (h13.add h16).store (by decide) fun _ _ _ => rfl
  have h249 : Rep 3 poly170A (fun r => (((wA 0) + (wA 2)) * (vol r))) := (h248.mul h33).store (by decide) fun _ _ _ => rfl
  have h250 : Rep 33 poly171A (fun r => ((((wA 0) + (wA 2)) * (vol r)) * (delta 6 12 (P) r 1))) := (h249.mul h187).store (by decide) fun _ _ _ => rfl
  have h251 : Rep 33 poly172A (fun r => (((((wA 0) * (1 / 2 : ℝ)) * (r 0)) * ((((r 1) ^ 2) + ((r 2) ^ 2)) - ((r 0) ^ 2))) * (delta 6 12 (P) r 2))) := (h209.mul h201).store (by decide) fun _ _ _ => rfl
  have h252 : Rep 33 poly173A (fun r => (((((wA 0) + (wA 2)) * (vol r)) * (delta 6 12 (P) r 1)) + (((((wA 0) * (1 / 2 : ℝ)) * (r 0)) * ((((r 1) ^ 2) + ((r 2) ^ 2)) - ((r 0) ^ 2))) * (delta 6 12 (P) r 2)))) := (h250.add h251).store (by decide) fun _ _ _ => rfl
  have h253 : Rep 33 poly174A (fun r => (((((wA 2) * (1 / 2 : ℝ)) * (r 2)) * ((((r 0) ^ 2) + ((r 1) ^ 2)) - ((r 2) ^ 2))) * (delta 6 12 (P) r 0))) := (h223.mul h173).store (by decide) fun _ _ _ => rfl
  have h254 : Rep 33 poly175A (fun r => ((((((wA 0) + (wA 2)) * (vol r)) * (delta 6 12 (P) r 1)) + (((((wA 0) * (1 / 2 : ℝ)) * (r 0)) * ((((r 1) ^ 2) + ((r 2) ^ 2)) - ((r 0) ^ 2))) * (delta 6 12 (P) r 2))) + (((((wA 2) * (1 / 2 : ℝ)) * (r 2)) * ((((r 0) ^ 2) + ((r 1) ^ 2)) - ((r 2) ^ 2))) * (delta 6 12 (P) r 0)))) := (h252.add h253).store (by decide) fun _ _ _ => rfl
  have h255 : Rep 33 poly175A (fun r => (pflux wA 6 12 P 1 r)) := h254.congr fun r => by simp [pflux, kin]; ring
  have h256 : Rep 4 poly97A (fun r => ((pY r) * (pS r))) := h155.congr fun r => mul_comm _ _
  have h257 : Rep 32 poly176A (fun r => (grad (pflux wA 6 12 P 1) r 1)) := (h255.deriv 1 (1 / 2) (-1 / 2) (1 / 2) ⟨rfl, rfl, rfl⟩).store (by decide) fun _ _ _ => rfl
  have h258 : Rep 36 poly177A (fun r => (((pY r) * (pS r)) * (grad (pflux wA 6 12 P 1) r 1))) := (h256.mul h257).store (by decide) fun _ _ _ => rfl
  have h259 : Rep 3 poly178A (fun r => (((7 : ℝ) * (pS r)) * (grad (pY) r 1))) := (h236.mul h177).store (by decide) fun _ _ _ => rfl
  have h260 : Rep 3 poly179A (fun r => ((grad (pS) r 1) * ((13 : ℝ) * (pY r)))) := (h179.mul h239).store (by decide) fun _ _ _ => rfl
  have h261 : Rep 3 poly179A (fun r => (((13 : ℝ) * (pY r)) * (grad (pS) r 1))) := h260.congr fun r => mul_comm _ _
  have h262 : Rep 3 poly180A (fun r => ((((7 : ℝ) * (pS r)) * (grad (pY) r 1)) + (((13 : ℝ) * (pY r)) * (grad (pS) r 1)))) := (h259.add h261).store (by decide) fun _ _ _ => rfl
  have h263 : Rep 36 poly181A (fun r => (((((7 : ℝ) * (pS r)) * (grad (pY) r 1)) + (((13 : ℝ) * (pY r)) * (grad (pS) r 1))) * (pflux wA 6 12 P 1 r))) := (h262.mul h255).store (by decide) fun _ _ _ => rfl
  have h264 : Rep 36 poly182A (fun r => ((-1 : ℝ) * (((((7 : ℝ) * (pS r)) * (grad (pY) r 1)) + (((13 : ℝ) * (pY r)) * (grad (pS) r 1))) * (pflux wA 6 12 P 1 r)))) := (h169.mul h263).store (by decide) fun _ _ _ => rfl
  have h265 : Rep 36 poly183A (fun r => ((((pY r) * (pS r)) * (grad (pflux wA 6 12 P 1) r 1)) + ((-1 : ℝ) * (((((7 : ℝ) * (pS r)) * (grad (pY) r 1)) + (((13 : ℝ) * (pY r)) * (grad (pS) r 1))) * (pflux wA 6 12 P 1 r))))) := (h258.add h264).store (by decide) fun _ _ _ => rfl
  have h266 : Rep 36 poly183A (fun r => ((((pY r) * (pS r)) * (grad (pflux wA 6 12 P 1) r 1)) - (((((7 : ℝ) * (pS r)) * (grad (pY) r 1)) + (((13 : ℝ) * (pY r)) * (grad (pS) r 1))) * (pflux wA 6 12 P 1 r)))) := h265.congr fun r => add_neg_one_mul _ _
  have h267 : Rep 36 poly183A (fun r => (delta 7 13 (pflux wA 6 12 P 1) r 1)) := h266.congr fun r => by simp only [delta, Nat.cast_ofNat]
  have h268 : Rep 0 poly169A (fun r => ((wA 0) + (wA 1))) := (h13.add h15).store (by decide) fun _ _ _ => rfl
  have h269 : Rep 3 poly170A (fun r => (((wA 0) + (wA 1)) * (vol r))) := (h268.mul h33).store (by decide) fun _ _ _ => rfl
  have h270 : Rep 33 poly184A (fun r => ((((wA 0) + (wA 1)) * (vol r)) * (delta 6 12 (P) r 2))) := (h269.mul h201).store (by decide) fun _ _ _ => rfl
  have h271 : Rep 33 poly185A (fun r => (((((wA 0) * (1 / 2 : ℝ)) * (r 0)) * ((((r 1) ^ 2) + ((r 2) ^ 2)) - ((r 0) ^ 2))) * (delta 6 12 (P) r 1))) := (h209.mul h187).store (by decide) fun _ _ _ => rfl
  have h272 : Rep 33 poly186A (fun r => (((((wA 0) + (wA 1)) * (vol r)) * (delta 6 12 (P) r 2)) + (((((wA 0) * (1 / 2 : ℝ)) * (r 0)) * ((((r 1) ^ 2) + ((r 2) ^ 2)) - ((r 0) ^ 2))) * (delta 6 12 (P) r 1)))) := (h270.add h271).store (by decide) fun _ _ _ => rfl
  have h273 : Rep 33 poly187A (fun r => (((((wA 1) * (1 / 2 : ℝ)) * (r 1)) * ((((r 0) ^ 2) + ((r 2) ^ 2)) - ((r 1) ^ 2))) * (delta 6 12 (P) r 0))) := (h216.mul h173).store (by decide) fun _ _ _ => rfl
  have h274 : Rep 33 poly188A (fun r => ((((((wA 0) + (wA 1)) * (vol r)) * (delta 6 12 (P) r 2)) + (((((wA 0) * (1 / 2 : ℝ)) * (r 0)) * ((((r 1) ^ 2) + ((r 2) ^ 2)) - ((r 0) ^ 2))) * (delta 6 12 (P) r 1))) + (((((wA 1) * (1 / 2 : ℝ)) * (r 1)) * ((((r 0) ^ 2) + ((r 2) ^ 2)) - ((r 1) ^ 2))) * (delta 6 12 (P) r 0)))) := (h272.add h273).store (by decide) fun _ _ _ => rfl
  have h275 : Rep 33 poly188A (fun r => (pflux wA 6 12 P 2 r)) := h274.congr fun r => by simp [pflux, kin]; ring
  have h276 : Rep 4 poly97A (fun r => ((pY r) * (pS r))) := h155.congr fun r => mul_comm _ _
  have h277 : Rep 32 poly189A (fun r => (grad (pflux wA 6 12 P 2) r 2)) := (h275.deriv 2 (1 / 2) (1 / 2) (-1 / 2) ⟨rfl, rfl, rfl⟩).store (by decide) fun _ _ _ => rfl
  have h278 : Rep 36 poly190A (fun r => (((pY r) * (pS r)) * (grad (pflux wA 6 12 P 2) r 2))) := (h276.mul h277).store (by decide) fun _ _ _ => rfl
  have h279 : Rep 3 poly191A (fun r => (((7 : ℝ) * (pS r)) * (grad (pY) r 2))) := (h236.mul h191).store (by decide) fun _ _ _ => rfl
  have h280 : Rep 3 poly192A (fun r => ((grad (pS) r 2) * ((13 : ℝ) * (pY r)))) := (h193.mul h239).store (by decide) fun _ _ _ => rfl
  have h281 : Rep 3 poly192A (fun r => (((13 : ℝ) * (pY r)) * (grad (pS) r 2))) := h280.congr fun r => mul_comm _ _
  have h282 : Rep 3 poly193A (fun r => ((((7 : ℝ) * (pS r)) * (grad (pY) r 2)) + (((13 : ℝ) * (pY r)) * (grad (pS) r 2)))) := (h279.add h281).store (by decide) fun _ _ _ => rfl
  have h283 : Rep 36 poly194A (fun r => (((((7 : ℝ) * (pS r)) * (grad (pY) r 2)) + (((13 : ℝ) * (pY r)) * (grad (pS) r 2))) * (pflux wA 6 12 P 2 r))) := (h282.mul h275).store (by decide) fun _ _ _ => rfl
  have h284 : Rep 36 poly195A (fun r => ((-1 : ℝ) * (((((7 : ℝ) * (pS r)) * (grad (pY) r 2)) + (((13 : ℝ) * (pY r)) * (grad (pS) r 2))) * (pflux wA 6 12 P 2 r)))) := (h169.mul h283).store (by decide) fun _ _ _ => rfl
  have h285 : Rep 36 poly196A (fun r => ((((pY r) * (pS r)) * (grad (pflux wA 6 12 P 2) r 2)) + ((-1 : ℝ) * (((((7 : ℝ) * (pS r)) * (grad (pY) r 2)) + (((13 : ℝ) * (pY r)) * (grad (pS) r 2))) * (pflux wA 6 12 P 2 r))))) := (h278.add h284).store (by decide) fun _ _ _ => rfl
  have h286 : Rep 36 poly196A (fun r => ((((pY r) * (pS r)) * (grad (pflux wA 6 12 P 2) r 2)) - (((((7 : ℝ) * (pS r)) * (grad (pY) r 2)) + (((13 : ℝ) * (pY r)) * (grad (pS) r 2))) * (pflux wA 6 12 P 2 r)))) := h285.congr fun r => add_neg_one_mul _ _
  have h287 : Rep 36 poly196A (fun r => (delta 7 13 (pflux wA 6 12 P 2) r 2)) := h286.congr fun r => by simp only [delta, Nat.cast_ofNat]
  have h288 : Rep 3 poly10A (fun r => ((pY r) ^ 1)) := h24.congr fun r => (pow_one _).symm
  have h289 : Rep 6 poly197A (fun r => ((pY r) * ((pY r) ^ 1))) := (h24.mul h288).store (by decide) fun _ _ _ => rfl
  have h290 : Rep 6 poly197A (fun r => ((pY r) ^ 2)) := h289.congr fun r => (pow_succ' _ _).symm
  have h291 : Rep 9 poly198A (fun r => ((pY r) * ((pY r) ^ 2))) := (h24.mul h290).store (by decide) fun _ _ _ => rfl
  have h292 : Rep 9 poly198A (fun r => ((pY r) ^ 3)) := h291.congr fun r => (pow_succ' _ _).symm
  have h293 : Rep 12 poly199A (fun r => ((pY r) * ((pY r) ^ 3))) := (h24.mul h292).store (by decide) fun _ _ _ => rfl
  have h294 : Rep 12 poly199A (fun r => ((pY r) ^ 4)) := h293.congr fun r => (pow_succ' _ _).symm
  have h295 : Rep 15 poly200A (fun r => ((pY r) * ((pY r) ^ 4))) := (h24.mul h294).store (by decide) fun _ _ _ => rfl
  have h296 : Rep 15 poly200A (fun r => ((pY r) ^ 5)) := h295.congr fun r => (pow_succ' _ _).symm
  have h297 : Rep 18 poly201A (fun r => ((pY r) * ((pY r) ^ 5))) := (h24.mul h296).store (by decide) fun _ _ _ => rfl
  have h298 : Rep 18 poly201A (fun r => ((pY r) ^ 6)) := h297.congr fun r => (pow_succ' _ _).symm
  have h299 : Rep 1 poly13A (fun r => ((pS r) ^ 1)) := h29.congr fun r => (pow_one _).symm
  have h300 : Rep 2 poly93A (fun r => ((pS r) ^ 2)) := h149.congr fun r => (pow_succ' _ _).symm
  have h301 : Rep 3 poly202A (fun r => ((pS r) * ((pS r) ^ 2))) := (h29.mul h300).store (by decide) fun _ _ _ => rfl
  have h302 : Rep 3 poly202A (fun r => ((pS r) ^ 3)) := h301.congr fun r => (pow_succ' _ _).symm
  have h303 : Rep 4 poly203A (fun r => ((pS r) * ((pS r) ^ 3))) := (h29.mul h302).store (by decide) fun _ _ _ => rfl
  have h304 : Rep 4 poly203A (fun r => ((pS r) ^ 4)) := h303.congr fun r => (pow_succ' _ _).symm
  have h305 : Rep 5 poly204A (fun r => ((pS r) * ((pS r) ^ 4))) := (h29.mul h304).store (by decide) fun _ _ _ => rfl
  have h306 : Rep 5 poly204A (fun r => ((pS r) ^ 5)) := h305.congr fun r => (pow_succ' _ _).symm
  … (13 more lines like those above)
  have h320 : Rep 12 poly211A (fun r => ((pS r) ^ 12)) := h319.congr fun r => (pow_succ' _ _).symm
  have h321 : Rep 30 poly212A (fun r => (((pS r) ^ 12) * ((pY r) ^ 6))) := (h320.mul h298).store (by decide) fun _ _ _ => rfl
  have h322 : Rep 30 poly212A (fun r => (((pY r) ^ 6) * ((pS r) ^ 12))) := h321.congr fun r => mul_comm _ _
  have h323 : Rep 0 poly213A (fun r => (1 : ℝ)) := (Rep.const (1)).store (by decide) fun _ _ _ => rfl
  have h324 : Rep 0 poly214A (fun r => (1 / 8 : ℝ)) := (Rep.const (1 / 8)).store (by decide) fun _ _ _ => rfl
  have h325 : Rep 2 poly215A (fun r => ((1 / 8 : ℝ) * ((gaussA : ℝ) * (rho wA r)))) := (h324.mul h50).store (by decide) fun _ _ _ => rfl
  have h326 : Rep 2 poly215A (fun r => (((gaussA : ℝ) * (rho wA r)) / 8)) := h325.congr fun r => by ring
  have h327 : Rep 2 poly216A (fun r => ((1 : ℝ) + (((gaussA : ℝ) * (rho wA r)) / 8))) := (h323.add h326).store (by decide) fun _ _ _ => rfl
  have h328 : Rep 2 poly216A (fun r => (((1 : ℝ) + (((gaussA : ℝ) * (rho wA r)) / 8)) ^ 1)) := h327.congr fun r => (pow_one _).symm
  have h329 : Rep 4 poly217A (fun r => (((1 : ℝ) + (((gaussA : ℝ) * (rho wA r)) / 8)) * (((1 : ℝ) + (((gaussA : ℝ) * (rho wA r)) / 8)) ^ 1))) := (h327.mul h328).store (by decide) fun _ _ _ => rfl
  have h330 : Rep 4 poly217A (fun r => (((1 : ℝ) + (((gaussA : ℝ) * (rho wA r)) / 8)) ^ 2)) := h329.congr fun r => (pow_succ' _ _).symm
  have h331 : Rep 6 poly218A (fun r => (((1 : ℝ) + (((gaussA : ℝ) * (rho wA r)) / 8)) * (((1 : ℝ) + (((gaussA : ℝ) * (rho wA r)) / 8)) ^ 2))) := (h327.mul h330).store (by decide) fun _ _ _ => rfl
  have h332 : Rep 6 poly218A (fun r => (((1 : ℝ) + (((gaussA : ℝ) * (rho wA r)) / 8)) ^ 3)) := h331.congr fun r => (pow_succ' _ _).symm
  have h333 : Rep 8 poly219A (fun r => (((1 : ℝ) + (((gaussA : ℝ) * (rho wA r)) / 8)) * (((1 : ℝ) + (((gaussA : ℝ) * (rho wA r)) / 8)) ^ 3))) := (h327.mul h332).store (by decide) fun _ _ _ => rfl
  have h334 : Rep 8 poly219A (fun r => (((1 : ℝ) + (((gaussA : ℝ) * (rho wA r)) / 8)) ^ 4)) := h333.congr fun r => (pow_succ' _ _).symm
  have h335 : Rep 10 poly220A (fun r => (((1 : ℝ) + (((gaussA : ℝ) * (rho wA r)) / 8)) * (((1 : ℝ) + (((gaussA : ℝ) * (rho wA r)) / 8)) ^ 4))) := (h327.mul h334).store (by decide) fun _ _ _ => rfl
  have h336 : Rep 10 poly220A (fun r => (((1 : ℝ) + (((gaussA : ℝ) * (rho wA r)) / 8)) ^ 5)) := h335.congr fun r => (pow_succ' _ _).symm
  have h337 : Rep 12 poly221A (fun r => (((1 : ℝ) + (((gaussA : ℝ) * (rho wA r)) / 8)) * (((1 : ℝ) + (((gaussA : ℝ) * (rho wA r)) / 8)) ^ 5))) := (h327.mul h336).store (by decide) fun _ _ _ => rfl
  have h338 : Rep 12 poly221A (fun r => (((1 : ℝ) + (((gaussA : ℝ) * (rho wA r)) / 8)) ^ 6)) := h337.congr fun r => (pow_succ' _ _).symm
  have h339 : Rep 14 poly222A (fun r => (((1 : ℝ) + (((gaussA : ℝ) * (rho wA r)) / 8)) * (((1 : ℝ) + (((gaussA : ℝ) * (rho wA r)) / 8)) ^ 6))) := (h327.mul h338).store (by decide) fun _ _ _ => rfl
  have h340 : Rep 14 poly222A (fun r => (((1 : ℝ) + (((gaussA : ℝ) * (rho wA r)) / 8)) ^ 7)) := h339.congr fun r => (pow_succ' _ _).symm
  have h341 : Rep 16 poly223A (fun r => (((1 : ℝ) + (((gaussA : ℝ) * (rho wA r)) / 8)) * (((1 : ℝ) + (((gaussA : ℝ) * (rho wA r)) / 8)) ^ 7))) := (h327.mul h340).store (by decide) fun _ _ _ => rfl
  have h342 : Rep 16 poly223A (fun r => (((1 : ℝ) + (((gaussA : ℝ) * (rho wA r)) / 8)) ^ 8)) := h341.congr fun r => (pow_succ' _ _).symm
  have h343 : Rep 43 poly224A (fun r => ((((1 : ℝ) + (((gaussA : ℝ) * (rho wA r)) / 8)) ^ 8) * (P r))) := (h342.mul h1).store (by decide) fun _ _ _ => rfl
  have h344 : Rep 43 poly224A (fun r => ((P r) * (((1 : ℝ) + (((gaussA : ℝ) * (rho wA r)) / 8)) ^ 8))) := h343.congr fun r => mul_comm _ _
  have h345 : Rep 30 poly225A (fun r => ((-1 : ℝ) * (((pY r) ^ 6) * ((pS r) ^ 12)))) := (h169.mul h322).store (by decide) fun _ _ _ => rfl
  have h346 : Rep 43 poly226A (fun r => (((P r) * (((1 : ℝ) + (((gaussA : ℝ) * (rho wA r)) / 8)) ^ 8)) + ((-1 : ℝ) * (((pY r) ^ 6) * ((pS r) ^ 12))))) := (h344.add h345).store (by decide) fun _ _ _ => rfl
  have h347 : Rep 43 poly226A (fun r => (((P r) * (((1 : ℝ) + (((gaussA : ℝ) * (rho wA r)) / 8)) ^ 8)) - (((pY r) ^ 6) * ((pS r) ^ 12)))) := h346.congr fun r => add_neg_one_mul _ _
  have h348 : Rep 0 poly227A (fun r => (24 : ℝ)) := (Rep.const (24)).store (by decide) fun _ _ _ => rfl
  have h349 : Rep 2 poly228A (fun r => ((6 : ℝ) * ((gaussA : ℝ) * (rho wA r)))) := (h25.mul h50).store (by decide) fun _ _ _ => rfl
  have h350 : Rep 2 poly229A (fun r => ((-1 : ℝ) * ((6 : ℝ) * ((gaussA : ℝ) * (rho wA r))))) := (h169.mul h349).store (by decide) fun _ _ _ => rfl
  have h351 : Rep 2 poly230A (fun r => ((24 : ℝ) + ((-1 : ℝ) * ((6 : ℝ) * ((gaussA : ℝ) * (rho wA r)))))) := (h348.add h350).store (by decide) fun _ _ _ => rfl
  have h352 : Rep 2 poly230A (fun r => ((24 : ℝ) - ((6 : ℝ) * ((gaussA : ℝ) * (rho wA r))))) := h351.congr fun r => add_neg_one_mul _ _
  have h353 : Rep 32 poly231A (fun r => (((24 : ℝ) - ((6 : ℝ) * ((gaussA : ℝ) * (rho wA r)))) * (((pY r) ^ 6) * ((pS r) ^ 12)))) := (h352.mul h322).store (by decide) fun _ _ _ => rfl
  have h354 : Rep 32 poly231A (fun r => ((((pY r) ^ 6) * ((pS r) ^ 12)) * ((24 : ℝ) - ((6 : ℝ) * ((gaussA : ℝ) * (rho wA r)))))) := h353.congr fun r => mul_comm _ _
  have h355 : Rep 0 poly232A (fun r => (18 : ℝ)) := (Rep.const (18)).store (by decide) fun _ _ _ => rfl
  have h356 : Rep 2 poly233A (fun r => ((6 : ℝ) + ((gaussA : ℝ) * (rho wA r)))) := (h25.add h50).store (by decide) fun _ _ _ => rfl
  have h357 : Rep 4 poly234A (fun r => (((gaussA : ℝ) * (rho wA r)) * ((6 : ℝ) + ((gaussA : ℝ) * (rho wA r))))) := (h50.mul h356).store (by decide) fun _ _ _ => rfl
  have h358 : Rep 4 poly235A (fun r => ((18 : ℝ) + (((gaussA : ℝ) * (rho wA r)) * ((6 : ℝ) + ((gaussA : ℝ) * (rho wA r)))))) := (h355.add h357).store (by decide) fun _ _ _ => rfl
  have h359 : Rep 6 poly236A (fun r => (((gaussA : ℝ) * (rho wA r)) * ((18 : ℝ) + (((gaussA : ℝ) * (rho wA r)) * ((6 : ℝ) + ((gaussA : ℝ) * (rho wA r))))))) := (h50.mul h358).store (by decide) fun _ _ _ => rfl
  have h360 : Rep 6 poly237A (fun r => ((24 : ℝ) + (((gaussA : ℝ) * (rho wA r)) * ((18 : ℝ) + (((gaussA : ℝ) * (rho wA r)) * ((6 : ℝ) + ((gaussA : ℝ) * (rho wA r)))))))) := (h348.add h359).store (by decide) fun _ _ _ => rfl
  have h361 : Rep 33 poly238A (fun r => (((24 : ℝ) + (((gaussA : ℝ) * (rho wA r)) * ((18 : ℝ) + (((gaussA : ℝ) * (rho wA r)) * ((6 : ℝ) + ((gaussA : ℝ) * (rho wA r))))))) * (G r))) := (h360.mul h3).store (by decide) fun _ _ _ => rfl
  have h362 : Rep 33 poly238A (fun r => ((G r) * ((24 : ℝ) + (((gaussA : ℝ) * (rho wA r)) * ((18 : ℝ) + (((gaussA : ℝ) * (rho wA r)) * ((6 : ℝ) + ((gaussA : ℝ) * (rho wA r))))))))) := h361.congr fun r => mul_comm _ _
  have h363 : Rep 33 poly239A (fun r => ((-1 : ℝ) * ((G r) * ((24 : ℝ) + (((gaussA : ℝ) * (rho wA r)) * ((18 : ℝ) + (((gaussA : ℝ) * (rho wA r)) * ((6 : ℝ) + ((gaussA : ℝ) * (rho wA r)))))))))) := (h169.mul h362).store (by decide) fun _ _ _ => rfl
  have h364 : Rep 33 poly240A (fun r => (((((pY r) ^ 6) * ((pS r) ^ 12)) * ((24 : ℝ) - ((6 : ℝ) * ((gaussA : ℝ) * (rho wA r))))) + ((-1 : ℝ) * ((G r) * ((24 : ℝ) + (((gaussA : ℝ) * (rho wA r)) * ((18 : ℝ) + (((gaussA : ℝ) * (rho wA r)) * ((6 : ℝ) + ((gaussA : ℝ) * (rho wA r))))))))))) := (h354.add h363).store (by decide) fun _ _ _ => rfl
  have h365 : Rep 33 poly240A (fun r => (((((pY r) ^ 6) * ((pS r) ^ 12)) * ((24 : ℝ) - ((6 : ℝ) * ((gaussA : ℝ) * (rho wA r))))) - ((G r) * ((24 : ℝ) + (((gaussA : ℝ) * (rho wA r)) * ((18 : ℝ) + (((gaussA : ℝ) * (rho wA r)) * ((6 : ℝ) + ((gaussA : ℝ) * (rho wA r)))))))))) := h364.congr fun r => add_neg_one_mul _ _
  have h366 : Rep 0 poly241A (fun r => (helpA : ℝ)) := (Rep.const (helpA)).store (by decide) fun _ _ _ => rfl
  have h367 : Rep 3 poly242A (fun r => ((helpA : ℝ) * (vol r))) := (h366.mul h33).store (by decide) fun _ _ _ => rfl
  have h368 : Rep 11 poly243A (fun r => (((helpA : ℝ) * (vol r)) * (M r))) := (h367.mul h5).store (by decide) fun _ _ _ => rfl
  have h369 : Rep 0 poly244A (fun r => (2 : ℝ)) := (Rep.const (2)).store (by decide) fun _ _ _ => rfl
  have h370 : Rep 27 poly245A (fun r => ((2 : ℝ) * (G r))) := (h369.mul h3).store (by decide) fun _ _ _ => rfl
  have h371 : Rep 3 poly10A (fun r => ((pY r) ^ 1)) := h24.congr fun r => (pow_one _).symm
  have h372 : Rep 6 poly197A (fun r => ((pY r) ^ 2)) := h289.congr fun r => (pow_succ' _ _).symm
  have h373 : Rep 9 poly198A (fun r => ((pY r) ^ 3)) := h291.congr fun r => (pow_succ' _ _).symm
  have h374 : Rep 12 poly199A (fun r => ((pY r) ^ 4)) := h293.congr fun r => (pow_succ' _ _).symm
  have h375 : Rep 39 poly246A (fun r => (((pY r) ^ 4) * ((2 : ℝ) * (G r)))) := (h374.mul h370).store (by decide) fun _ _ _ => rfl
  have h376 : Rep 39 poly246A (fun r => (((2 : ℝ) * (G r)) * ((pY r) ^ 4))) := h375.congr fun r => mul_comm _ _
  have h377 : Rep 40 poly247A (fun r => ((pS r) * (((2 : ℝ) * (G r)) * ((pY r) ^ 4)))) := (h29.mul h376).store (by decide) fun _ _ _ => rfl
  have h378 : Rep 40 poly247A (fun r => ((((2 : ℝ) * (G r)) * ((pY r) ^ 4)) * (pS r))) := h377.congr fun r => mul_comm _ _
  have h379 : Rep 35 poly248A (fun r => ((M r) * (P r))) := (h5.mul h1).store (by decide) fun _ _ _ => rfl
  have h380 : Rep 35 poly249A (fun r => ((-1 : ℝ) * ((M r) * (P r)))) := (h169.mul h379).store (by decide) fun _ _ _ => rfl
  have h381 : Rep 40 poly250A (fun r => (((((2 : ℝ) * (G r)) * ((pY r) ^ 4)) * (pS r)) + ((-1 : ℝ) * ((M r) * (P r))))) := (h378.add h380).store (by decide) fun _ _ _ => rfl
  have h382 : Rep 40 poly250A (fun r => (((((2 : ℝ) * (G r)) * ((pY r) ^ 4)) * (pS r)) - ((M r) * (P r)))) := h381.congr fun r => add_neg_one_mul _ _
  have h383 : Rep 51 poly251A (fun r => ((((helpA : ℝ) * (vol r)) * (M r)) * (((((2 : ℝ) * (G r)) * ((pY r) ^ 4)) * (pS r)) - ((M r) * (P r))))) := (h368.mul h382).store (by decide) fun _ _ _ => rfl
  have h384 : Rep 0 poly252A (fun r => (secondA : ℝ)) := (Rep.const (secondA)).store (by decide) fun _ _ _ => rfl
  have h385 : Rep 25 poly253A (fun r => ((secondA : ℝ) * (pV r))) := (h384.mul h154).store (by decide) fun _ _ _ => rfl
  have h386 : Rep 52 poly254A (fun r => (((secondA : ℝ) * (pV r)) * (P r))) := (h385.mul h1).store (by decide) fun _ _ _ => rfl
  have h387 : Rep 52 poly255A (fun r => ((-1 : ℝ) * (((secondA : ℝ) * (pV r)) * (P r)))) := (h169.mul h386).store (by decide) fun _ _ _ => rfl
  have h388 : Rep 52 poly256A (fun r => (((((helpA : ℝ) * (vol r)) * (M r)) * (((((2 : ℝ) * (G r)) * ((pY r) ^ 4)) * (pS r)) - ((M r) * (P r)))) + ((-1 : ℝ) * (((secondA : ℝ) * (pV r)) * (P r))))) := (h383.add h387).store (by decide) fun _ _ _ => rfl
  have h389 : Rep 52 poly256A (fun r => (((((helpA : ℝ) * (vol r)) * (M r)) * (((((2 : ℝ) * (G r)) * ((pY r) ^ 4)) * (pS r)) - ((M r) * (P r)))) - (((secondA : ℝ) * (pV r)) * (P r)))) := h388.congr fun r => add_neg_one_mul _ _
  have h390 : Rep 3 poly10A (fun r => ((pY r) ^ 1)) := h24.congr fun r => (pow_one _).symm
  have h391 : Rep 6 poly197A (fun r => ((pY r) ^ 2)) := h289.congr fun r => (pow_succ' _ _).symm
  have h392 : Rep 9 poly198A (fun r => ((pY r) ^ 3)) := h291.congr fun r => (pow_succ' _ _).symm
  have h393 : Rep 12 poly199A (fun r => ((pY r) ^ 4)) := h293.congr fun r => (pow_succ' _ _).symm
  have h394 : Rep 15 poly200A (fun r => ((pY r) ^ 5)) := h295.congr fun r => (pow_succ' _ _).symm
  have h395 : Rep 18 poly201A (fun r => ((pY r) ^ 6)) := h297.congr fun r => (pow_succ' _ _).symm
  have h396 : Rep 36 poly257A (fun r => ((delta 7 13 (pflux wA 6 12 P 0) r 0) + (delta 7 13 (pflux wA 6 12 P 1) r 1))) := (h247.add h267).store (by decide) fun _ _ _ => rfl
  have h397 : Rep 36 poly258A (fun r => (((delta 7 13 (pflux wA 6 12 P 0) r 0) + (delta 7 13 (pflux wA 6 12 P 1) r 1)) + (delta 7 13 (pflux wA 6 12 P 2) r 2))) := (h396.add h287).store (by decide) fun _ _ _ => rfl
  have h398 : Rep 54 poly259A (fun r => (((pY r) ^ 6) * (((delta 7 13 (pflux wA 6 12 P 0) r 0) + (delta 7 13 (pflux wA 6 12 P 1) r 1)) + (delta 7 13 (pflux wA 6 12 P 2) r 2)))) := (h395.mul h397).store (by decide) fun _ _ _ => rfl
  have h399 : Rep 54 poly260A (fun r => ((-1 : ℝ) * (((pY r) ^ 6) * (((delta 7 13 (pflux wA 6 12 P 0) r 0) + (delta 7 13 (pflux wA 6 12 P 1) r 1)) + (delta 7 13 (pflux wA 6 12 P 2) r 2))))) := (h169.mul h398).store (by decide) fun _ _ _ => rfl
  have h400 : Rep 54 poly261A (fun r => ((((((helpA : ℝ) * (vol r)) * (M r)) * (((((2 : ℝ) * (G r)) * ((pY r) ^ 4)) * (pS r)) - ((M r) * (P r)))) - (((secondA : ℝ) * (pV r)) * (P r))) + ((-1 : ℝ) * (((pY r) ^ 6) * (((delta 7 13 (pflux wA 6 12 P 0) r 0) + (delta 7 13 (pflux wA 6 12 P 1) r 1)) + (delta 7 13 (pflux wA 6 12 P 2) r 2)))))) := (h389.add h399).store (by decide) fun _ _ _ => rfl
  have h401 : Rep 54 poly261A (fun r => ((((((helpA : ℝ) * (vol r)) * (M r)) * (((((2 : ℝ) * (G r)) * ((pY r) ^ 4)) * (pS r)) - ((M r) * (P r)))) - (((secondA : ℝ) * (pV r)) * (P r))) - (((pY r) ^ 6) * (((delta 7 13 (pflux wA 6 12 P 0) r 0) + (delta 7 13 (pflux wA 6 12 P 1) r 1)) + (delta 7 13 (pflux wA 6 12 P 2) r 2))))) := h400.congr fun r => add_neg_one_mul _ _
  have h402 : Rep 3 poly10A (fun r => ((pY r) ^ 1)) := h24.congr fun r => (pow_one _).symm
  have h403 : Rep 6 poly197A (fun r => ((pY r) ^ 2)) := h289.congr fun r => (pow_succ' _ _).symm
  have h404 : Rep 9 poly198A (fun r => ((pY r) ^ 3)) := h291.congr fun r => (pow_succ' _ _).symm
  have h405 : Rep 1 poly13A (fun r => ((pS r) ^ 1)) := h29.congr fun r => (pow_one _).symm
  have h406 : Rep 2 poly93A (fun r => ((pS r) ^ 2)) := h149.congr fun r => (pow_succ' _ _).symm
  have h407 : Rep 3 poly202A (fun r => ((pS r) ^ 3)) := h301.congr fun r => (pow_succ' _ _).symm
  have h408 : Rep 4 poly203A (fun r => ((pS r) ^ 4)) := h303.congr fun r => (pow_succ' _ _).symm
  have h409 : Rep 13 poly262A (fun r => (((pS r) ^ 4) * ((pY r) ^ 3))) := (h408.mul h404).store (by decide) fun _ _ _ => rfl
  have h410 : Rep 13 poly262A (fun r => (((pY r) ^ 3) * ((pS r) ^ 4))) := h409.congr fun r => mul_comm _ _
  have h411 : Rep 56 poly263A (fun r => ((((pY r) ^ 3) * ((pS r) ^ 4)) * (((P r) * (((1 : ℝ) + (((gaussA : ℝ) * (rho wA r)) / 8)) ^ 8)) - (((pY r) ^ 6) * ((pS r) ^ 12))))) := (h410.mul h347).store (by decide) fun _ _ _ => rfl
  have h412 : Rep 3 poly10A (fun r => ((pY r) ^ 1)) := h24.congr fun r => (pow_one _).symm
  have h413 : Rep 6 poly197A (fun r => ((pY r) ^ 2)) := h289.congr fun r => (pow_succ' _ _).symm
  have h414 : Rep 9 poly198A (fun r => ((pY r) ^ 3)) := h291.congr fun r => (pow_succ' _ _).symm
  have h415 : Rep 1 poly13A (fun r => ((pS r) ^ 1)) := h29.congr fun r => (pow_one _).symm
  have h416 : Rep 2 poly93A (fun r => ((pS r) ^ 2)) := h149.congr fun r => (pow_succ' _ _).symm
  have h417 : Rep 3 poly202A (fun r => ((pS r) ^ 3)) := h301.congr fun r => (pow_succ' _ _).symm
  have h418 : Rep 4 poly203A (fun r => ((pS r) ^ 4)) := h303.congr fun r => (pow_succ' _ _).symm
  have h419 : Rep 13 poly262A (fun r => (((pY r) ^ 3) * ((pS r) ^ 4))) := h409.congr fun r => mul_comm _ _
  have h420 : Rep 46 poly264A (fun r => ((((pY r) ^ 3) * ((pS r) ^ 4)) * (((((pY r) ^ 6) * ((pS r) ^ 12)) * ((24 : ℝ) - ((6 : ℝ) * ((gaussA : ℝ) * (rho wA r))))) - ((G r) * ((24 : ℝ) + (((gaussA : ℝ) * (rho wA r)) * ((18 : ℝ) + (((gaussA : ℝ) * (rho wA r)) * ((6 : ℝ) + ((gaussA : ℝ) * (rho wA r))))))))))) := (h419.mul h365).store (by decide) fun _ _ _ => rfl
  have hm : ∀ i, wminA ≤ wA i := all3.2 ⟨m1, m2, m2⟩
  exact ⟨m0, hm, gap_of_polys (fun i => m0.trans_le (hm i)) repP.smooth 6 12 b0 g0 l0 l1 (h5.nonneg f0) (unlift <| h411.nonneg f1) (unlift <| h420.nonneg f2) (by simp only [Fin.sum_univ_three]; exact h401.nonneg f3)⟩
end Y
end
/-! # What the tables of numerics.py mean -/
noncomputable section
namespace Y
open MeasureTheory Real Numerics Finset

lemma cheb_derA (ax row d k : ℕ) : chebA ax row d k = der (baseA ax row) d k := by
  induction d, k using der.induct <;> rw [chebA.eq_def] <;> simp [der, *]
  --> ih1✝ : chebA ax row d✝ 0 = der (baseA ax row) d✝ 0  ⊢ chebA ax row d✝ 0 = der (baseA ax row) d✝ 0
  exacts [by assumption, .inl (by ring)]
lemma node_mirrorA (ax k : ℕ) : nodeA ax (2 * k + 1) = 1 - nodeA ax (2 * k) := by
  simp [nodeA, show (2 * k + 1) / 2 = k by omega]; /-> ⊢ (1 + -cos (angleA ax k)) / 2 = 1 - (1 + cos (angleA ax k)) / 2 -/ ring
lemma wave_eqA (ax m k : ℕ) : waveA ax m k = tch k (nodeA ax m) := by
  rcases m.mod_two_eq_zero_or_one with h | h <;> simp [waveA, nodeA, h, tch_cos]
  --> h : m % 2 = 1
  --> ⊢ (-1) ^ k * cos (↑k * angleA ax (m / 2)) = tch (↑k) ((1 + -cos (angleA ax (m / 2))) / 2)
  rw [← cos_add_pi, tch_cos, mul_add]; /-> ⊢ (-1) ^ k * cos (↑k * angleA ax (m / 2)) = cos (↑↑k * angleA ax (m / 2) + ↑↑k * π) -/ simp [cos_add_nat_mul_pi]
lemma cheb_nodeA (ax m d k : ℕ) : chebA ax (m + 2) d k = ch d k (nodeA ax m) := by
  rw [cheb_derA, ch]; congr; ext; /-> ⊢ baseA ax (m + 2) x✝ = tch (↑x✝) (nodeA ax m) -/ simp [baseA, wave_eqA]
lemma cheb_oneA (ax d k : ℕ) : chebA ax 0 d k = ch d k 1 := by rw [cheb_derA, ch_one]; /-> ⊢ der (baseA ax 0) d k = der (fun x => 1) d k -/ rfl
def ruleA (ax : ℕ) : Rule := ⟨2 * halfA ax, nodeA ax, weightA ax, ellipseA ax⟩
def jetA (q : ℕ) : JetMap := jet (fun μ => sizeA (axis (q % 3) μ)) (coefA q)
def massesA (q : ℕ) : V := fun k => massA q k
def sheetA (p : Fin 3) (f : V → ℝ) (a : ℝ) : ℝ := (ruleA (axis p 1)).sum fun b => (ruleA 4).sum fun c => omega p ![a, b, c] * f ![a, b, c]

lemma slab_eqA (q : ℕ) (P : Fin 3) (hp : q % 3 = P) (even : sizeA 4 % 2 = 0) (shape : ∀ k < sizeA 4, 2 * rowsA q k ≤ sizeA (axis (q % 3) 1) ∧
      ∀ j < sizeA (axis (q % 3) 1), 2 * lenA q k j ≤ sizeA (axis (q % 3) 0) ∧ (j < 2 * rowsA q k ∨ lenA q k j = 0)) :
    ∑ pair ∈ range (halfA (axis P 0)), slabA q pair = ∑ m ∈ range (2 * halfA (axis P 0)), weightA (axis P 0) m *
      (|sheetA P (ener (massesA q) P (jetA q)) (nodeA (axis P 0) m) - claimA 0 q m| +
       |sheetA P (fun t => cubePot reachA P t * jetA q 0 0 0 t * jetA q 0 0 0 t) (nodeA (axis P 0) m) - claimA 1 q m| +
       3 / 2 * sheetA P (fun t => resid reachA guessA (massesA q) P (jetA q) t ^ 2) (nodeA (axis P 0) m)) := by
  obtain ⟨_, lt⟩ := P
  --> lt : val✝ < 3;  hp : q % 3 = ↑⟨val✝, lt⟩  ⊢ (long)
  subst hp
  --> lt : q % 3 < 3  ⊢ (long)
  rw [sum_pairs]
  refine sum_congr rfl fun pair _ => ?_
  --> pair : ℕ;  x✝ : pair ∈ range (halfA (axis (↑⟨q % 3, lt⟩) 0))  ⊢ (long)
  unfold slabA
  extract_lets -underBinder p x0 x1 w0 w1 w2 one sheet
  --> p x0 x1 : ℕ;  w0 w1 w2 : ℝ;  one : ℕ → ℕ → ℕ → ℕ → ℝ;  sheet : ℕ → ℝ  ⊢ (long)
  suffices ∀ m, m / 2 = pair → sheet m = weightA x0 m *
      (|sheetA ⟨_, lt⟩ (ener (massesA q) ⟨_, lt⟩ (jetA q)) (nodeA x0 m) - claimA 0 q m| +
       |sheetA ⟨_, lt⟩ (fun t => cubePot reachA ⟨_, lt⟩ t * jetA q 0 0 0 t * jetA q 0 0 0 t) (nodeA x0 m) - claimA 1 q m| +
       3 / 2 * sheetA ⟨_, lt⟩ (fun t => resid reachA guessA (massesA q) ⟨_, lt⟩ (jetA q) t ^ 2) (nodeA x0 m)) from
    congrArg₂ (· + ·) (this _ (by omega)) (this _ (by omega))
  --> ⊢ ∀ (m : ℕ), m / 2 = pair → sheet m = weightA x0 m * (|sheetA ⟨q % 3, lt⟩ (ener (massesA q) ⟨q % 3, lt⟩ (jetA q)) (nodeA x0 m) - claimA 0 q m| + |sheetA ⟨q % 3, lt⟩ (fun t => cubePot reachA ⟨q % 3, lt⟩ t * jetA q 0 0 0 t * jetA q 0 0 0 t) (nodeA x0 m) - claimA 1 q m| + 3 / 2 * sheetA ⟨q % 3, lt⟩ (fun t => resid reachA guessA (massesA q) ⟨q % 3, lt⟩ (jetA q) t ^ 2) (nodeA x0 m))
  intro m hm
  --> m : ℕ;  hm : m / 2 = pair
  unfold sheet
  extract_lets -underBinder a r2 e2 u1 two u2 three u3 x r1 e1 source point integral
  --> a r2 e2 : ℝ;  u1 : ℕ → ℕ → ℕ → ℝ;  two : ℕ → ℕ → ℕ → ℕ → ℕ → ℝ;  u2 : ℕ → ℕ → ℕ → ℕ → ℝ
  --> three : ℕ → ℕ → ℕ → ℕ → ℕ → ℕ → ℝ;  u3 : ℕ → ℕ → ℕ → ℕ → ℕ → ℝ;  x r1 e1 : ℕ → ℝ;  source : ℕ → ℕ → ℝ
  --> point : ℕ → ℕ → ℕ → ℝ;  integral : ℕ → ℝ
  --> ⊢ weightA x0 m * (|integral 0 - claimA 0 q m| + |integral 1 - claimA 1 q m| + 3 / 2 * integral 2) = …
  have h1 (k d j : ℕ) : u1 k d j = ∑ i ∈ range (2 * lenA q k j), flatA (firstA q k j + i) * ch d i a := by
    simp only [u1, one, cheb_nodeA, ← hm]; /-> ⊢ Numerics.fold d m (∑ x ∈ range (lenA q k j), flatA (firstA q k j + (2 * x + 0)) * ch d (2 * x + 0) (nodeA x0 (2 * (m / 2)))) (∑ x ∈ range (lenA q k j), flatA (firstA q k j + (2 * x + 1)) * ch d (2 * x + 1) (nodeA x0 (2 * (m / 2)))) = … -/ exact fold_sum d m _ (fun i => flatA (firstA q k j + i)) _ (node_mirrorA x0)
  have h2 (n d0 d1 k : ℕ) (h : d0 + d1 < 3) : u2 n d0 d1 k = ∑ j ∈ range (2 * rowsA q k), u1 k d0 j * ch d1 j (nodeA x1 n) := by
    simp only [u2, two, cheb_nodeA, if_pos h]; /-> ⊢ Numerics.fold d1 n (∑ x ∈ range (rowsA q k), u1 k d0 (2 * x + 0) * ch d1 (2 * x + 0) (nodeA x1 (2 * (n / 2)))) (∑ x ∈ range (rowsA q k), u1 k d0 (2 * x + 1) * ch d1 (2 * x + 1) (nodeA x1 (2 * (n / 2)))) = … -/ exact fold_sum d1 n _ (u1 k d0) _ (node_mirrorA x1)
  have h3 (n l d0 d1 d2 : ℕ) (h : d0 + d1 + d2 < 3) : u3 n l d0 d1 d2 = jetA q d0 d1 d2 ![a, nodeA x1 n, nodeA 4 l] := by
    simp only [u3, three, cheb_nodeA, if_pos h]
    --> ⊢ Numerics.fold d2 l (∑ x ∈ range (sizeA 4 / 2), u2 n d0 d1 (2 * x + 0) * ch d2 (2 * x + 0) (nodeA 4 (2 * (l / 2)))) (∑ x ∈ range (sizeA 4 / 2), u2 n d0 d1 (2 * x + 1) * ch d2 (2 * x + 1) (nodeA 4 (2 * (l / 2)))) = …
    refine (fold_sum d2 l _ (u2 n d0 d1) _ (node_mirrorA 4)).trans (sum_congr (s₂ := range (sizeA 4)) (by congr 1; omega) fun k hk => ?_)
    --> k : ℕ;  hk : k ∈ range (sizeA 4)
    --> ⊢ u2 n d0 d1 k * ch d2 k (nodeA 4 l) = (∑ j ∈ range ((fun μ => sizeA (axis (q % 3) ↑μ)) 1), (∑ i ∈ range ((fun μ => sizeA (axis (q % 3) ↑μ)) 0), coefA q i j k * ch d0 i (![a, nodeA x1 n, nodeA 4 l] 0)) * ch d1 j (![a, nodeA x1 n, nodeA 4 l] 1)) * ch d2 k (![a, nodeA x1 n, nodeA 4 l] 2)
    obtain ⟨s1, s2⟩ := shape k (mem_range.1 hk)
    --> s1 : 2 * rowsA q k ≤ sizeA (axis (q % 3) 1)
    --> s2 : ∀ j < sizeA (axis (q % 3) 1), 2 * lenA q k j ≤ sizeA (axis (q % 3) 0) ∧ (j < 2 * rowsA q k ∨ lenA q k j = 0)
    rw [h2 _ _ _ _ (by omega)]
    --> ⊢ (∑ j ∈ range (2 * rowsA q k), u1 k d0 j * ch d1 j (nodeA x1 n)) * ch d2 k (nodeA 4 l) = …
    refine congrArg (· * _) (sum_subset_zero_on_sdiff (range_mono s1) (fun j hj => ?_) fun j hj => ?_)
    --> j : ℕ;  hj : j ∈ range ((fun μ => sizeA (axis (q % 3) ↑μ)) 1) \ range (2 * rowsA q k)
    --> ⊢ (∑ i ∈ range ((fun μ => sizeA (axis (q % 3) ↑μ)) 0), coefA q i j k * ch d0 i (![a, nodeA x1 n, nodeA 4 l] 0)) * ch d1 j (![a, nodeA x1 n, nodeA 4 l] 1) = 0
    · simp only [mem_sdiff, mem_range] at hj
      --> hj : j < sizeA (axis (q % 3) ↑1) ∧ ¬j < 2 * rowsA q k
      simp [coefA, (s2 j hj.1).2.resolve_left hj.2]
    --> j : ℕ;  hj : j ∈ range (2 * rowsA q k)  ⊢ u1 k d0 j * ch d1 j (nodeA x1 n) = …
    · rw [h1, sum_short (s2 j ((mem_range.1 hj).trans_le s1)).1]; /-> ⊢ (∑ i ∈ range (sizeA (axis (q % 3) 0)), (if i < 2 * lenA q k j then flatA (firstA q k j + i) else 0) * ch d0 i a) * ch d1 j (nodeA x1 n) = … -/ rfl
  have int (kind : ℕ) (f : V → ℝ) (h : ∀ n l, point kind n l = f ![a, nodeA x1 n, nodeA 4 l]) : sheetA ⟨_, lt⟩ f (nodeA x0 m) = integral kind := by
    simp only [integral, h, sheetA, Rule.sum, ruleA]
    --> ⊢ ∑ m_1 ∈ range (2 * halfA (axis (q % 3) 1)), weightA (axis (q % 3) 1) m_1 * ∑ m_2 ∈ range (2 * halfA 4), weightA 4 m_2 * (omega ⟨q % 3, lt⟩ ![nodeA x0 m, nodeA (axis (q % 3) 1) m_1, nodeA 4 m_2] * f ![nodeA x0 m, nodeA (axis (q % 3) 1) m_1, nodeA 4 m_2]) = ∑ x ∈ range (2 * halfA x1), weightA x1 x * (stretch p * density p a (nodeA x1 x) * ∑ x_1 ∈ range (2 * halfA 4), weightA 4 x_1 * f ![a, nodeA x1 x, nodeA 4 x_1])
    refine sum_congr rfl fun n _ => congrArg (weightA x1 n * ·) ?_
    --> n : ℕ;  x✝ : n ∈ range (2 * halfA x1)
    --> ⊢ ∑ m_1 ∈ range (2 * halfA 4), weightA 4 m_1 * (omega ⟨q % 3, lt⟩ ![nodeA x0 m, nodeA (axis (q % 3) 1) n, nodeA 4 m_1] * f ![nodeA x0 m, nodeA (axis (q % 3) 1) n, nodeA 4 m_1]) = stretch p * density p a (nodeA x1 n) * ∑ x ∈ range (2 * halfA 4), weightA 4 x * f ![a, nodeA x1 n, nodeA 4 x]
    rw [mul_sum]; /-> ⊢ … = ∑ i ∈ range (2 * halfA 4), … * (weightA 4 i * f ![a, nodeA x1 n, nodeA 4 i]) -/ exact sum_congr rfl fun l _ => mul_left_comm _ _ _
  --> int : ∀ (kind : ℕ) (f : V → ℝ), (∀ (n l : ℕ), point kind n l = f ![a, nodeA x1 n, nodeA 4 l]) → sheetA ⟨q % 3, lt⟩ f (nodeA x0 m) = integral kind
  rw [int 0, int 1, int 2] <;> intro n l <;> simp (disch := decide) only [point, source, h3] <;> rfl

lemma rim_eqA (q : ℕ) (μ : Fin 3) : rim (fun μ => sizeA (axis (q % 3) μ)) (coefA q) μ = rimA q μ := by
  ext; /-> ⊢ rim (fun μ => sizeA (axis (q % 3) ↑μ)) (coefA q) μ x✝² x✝¹ x✝ = rimA q (↑μ) x✝² x✝¹ x✝ -/ simp only [rim, rimA, cheb_oneA]
lemma jet_faceA (q : ℕ) (μ : Fin 3) (d0 d1 d2 : ℕ) {t : V} (h : t μ = 1) : jetA q d0 d1 d2 t =
    ∑ j ∈ range (sizeA (axis (q % 3) (tangent2 μ))), (∑ i ∈ range (sizeA (axis (q % 3) (tangent1 μ))), rimA q μ (![d0, d1, d2] μ) i j *
      ch (![d0, d1, d2] (μ.succAbove 0)) i (t (μ.succAbove 0))) * ch (![d0, d1, d2] (μ.succAbove 1)) j (t (μ.succAbove 1)) := by
  rw [jetA, jet_face _ _ μ _ _ _ h, rim_eqA]; /-> ⊢ ∑ j ∈ range (sizeA (axis (q % 3) ↑(μ.succAbove 1))), (∑ i ∈ range (sizeA (axis (q % 3) ↑(μ.succAbove 0))), …) * … = ∑ j ∈ range (sizeA (axis (q % 3) (tangent2 ↑μ))), (∑ i ∈ range (sizeA (axis (q % 3) (tangent1 ↑μ))), rimA q (↑μ) (![d0, d1, d2] μ) i j * ch (![d0, d1, d2] (μ.succAbove 0)) i (t (μ.succAbove 0))) * ch (![d0, d1, d2] (μ.succAbove 1)) j (t (μ.succAbove 1)) -/ fin_cases μ <;> rfl
lemma next_axisA (q : ℕ) (μ : Fin 3) : axis (nextA q μ % 3) (tangent1 μ) = axis (q % 3) (tangent1 μ) ∧ axis (nextA q μ % 3) (tangent2 μ) = axis (q % 3) (tangent2 μ) := by
  have := Nat.mod_lt q three_pos
  --> this : q % 3 < 3
  rw [nextA, Nat.mul_add_mod]; generalize q % 3 = p at this; revert μ; revert p; /-> ⊢ ∀ p < 3, ∀ (μ : Fin 3), axis (nextCube p ↑μ % 3) (tangent1 ↑μ) = axis p (tangent1 ↑μ) ∧ axis (nextCube p ↑μ % 3) (tangent2 ↑μ) = axis p (tangent2 ↑μ) -/ decide
lemma face_eqA (q : ℕ) (μ P P' : Fin 3) (hp : q % 3 = P) (hp' : nextA q μ % 3 = P') :
    faceA q μ = (ruleA (axis P (μ.succAbove 0))).sum fun a => (ruleA (axis P (μ.succAbove 1))).sum fun b => dns P (μ.insertNth 1 ![a, b]) *
      (out (massesA q) P μ (jetA q) (μ.insertNth 1 ![a, b]) + out (massesA (nextA q μ)) P' μ (jetA (nextA q μ)) (μ.insertNth 1 ![a, b])) ^ 2 := by
  obtain ⟨t1, t2⟩ := (by decide : ∀ μ : Fin 3, μ.succAbove 0 = tangent1 μ ∧ μ.succAbove 1 = tangent2 μ) μ
  --> t1 : ↑(μ.succAbove 0) = tangent1 ↑μ;  t2 : ↑(μ.succAbove 1) = tangent2 ↑μ
  rw [t1, t2, ← hp]
  --> ⊢ faceA q ↑μ = (ruleA (axis (q % 3) (tangent1 ↑μ))).sum fun a => (ruleA (axis (q % 3) (tangent2 ↑μ))).sum …
  unfold faceA
  extract_lets -underBinder x1 x2 f0 f1 f2 jump
  --> x1 x2 : ℕ;  f0 : ℕ → ℕ → ℕ → ℕ → ℝ;  f1 : ℕ → ℕ → ℕ → ℕ → ℕ → ℝ;  f2 : ℕ → ℕ → ℕ → ℕ → ℕ → ℕ → ℝ
  --> jump : ℕ → ℕ → ℝ
  --> ⊢ ∑ m ∈ range (2 * halfA x1), weightA x1 m * ∑ n ∈ range (2 * halfA x2), weightA x2 n * jump m n = …
  refine sum_congr rfl fun m _ => congrArg (_ * ·) (sum_congr rfl fun n _ => congrArg (_ * ·) ?_)
  --> m : ℕ;  x✝¹ : m ∈ range (ruleA (axis (q % 3) (tangent1 ↑μ))).n;  n : ℕ
  --> x✝ : n ∈ range (ruleA (axis (q % 3) (tangent2 ↑μ))).n
  --> ⊢ jump m n = (fun b => dns P (μ.insertNth 1 ![….x m, b]) * (out (massesA q) P μ (jetA q) (μ.insertNth 1 ![(ruleA (axis (q % 3) (tangent1 ↑μ))).x m, b]) + out (massesA (nextA q ↑μ)) P' μ (jetA (nextA q ↑μ)) (μ.insertNth 1 ![(ruleA (axis (q % 3) (tangent1 ↑μ))).x m, b])) ^ 2) (….x n)
  unfold jump
  extract_lets -underBinder a b c jet out
  --> a b c : ℝ;  jet : ℕ → ℕ → ℕ → ℕ → ℝ;  out : ℕ → ℕ → ℝ
  --> ⊢ density (q % 3) a b * (if nextA q ↑μ = q then 2 * out 0 q else out 0 q + out 1 (nextA q ↑μ)) ^ 2 = (fun b => … * (Y.out (massesA q) P μ (jetA q) … + Y.out (massesA (nextA q ↑μ)) P' μ (jetA (nextA q ↑μ)) …) ^ 2) …
  have e : μ.insertNth 1 ![nodeA x1 m, nodeA x2 n] = ![a, b, c] := by fin_cases μ <;> apply ext3 <;> rfl
  have h (side d0 d1 d2 : ℕ) (h : d0 + d1 + d2 < 2) : jet side d0 d1 d2 = jetA (if side = 0 then q else nextA q μ) d0 d1 d2 ![a, b, c] := by
    have : axis ((if side = 0 then q else nextA q μ) % 3) (tangent1 μ) = x1 ∧ axis ((if side = 0 then q else nextA q μ) % 3) (tangent2 μ) = x2 := by
      split_ifs; /-> h✝ : side = 0  ⊢ axis (q % 3) (tangent1 ↑μ) = x1 ∧ axis (q % 3) (tangent2 ↑μ) = x2 -/ exacts [⟨rfl, rfl⟩, next_axisA q μ]
    rw [← e, jet_faceA _ μ _ _ _ (by simp), this.1, this.2]
    --> ⊢ jet side d0 d1 d2 = ∑ j ∈ range (sizeA x2), (∑ i ∈ range (sizeA x1), rimA … (↑μ) (![d0, d1, d2] μ) i j * ch (![d0, d1, d2] (μ.succAbove 0)) i (μ.insertNth 1 ![nodeA x1 m, nodeA x2 n] (μ.succAbove 0))) * ch (![d0, d1, d2] (μ.succAbove 1)) j (μ.insertNth 1 ![nodeA x1 m, nodeA x2 n] (μ.succAbove 1))
    simp only [jet, f2, f1, f0, cheb_nodeA, if_pos (show d0 + d1 < 2 by omega), if_pos (show d1 + d0 < 2 by omega), if_pos (show d2 + d0 < 2 by omega)]
    fin_cases μ <;> rfl
  change _ = dns P (μ.insertNth 1 ![nodeA x1 m, nodeA x2 n]) * (Y.out _ _ _ _ (μ.insertNth 1 ![nodeA x1 m, nodeA x2 n]) + Y.out _ _ _ _ (μ.insertNth 1 ![nodeA x1 m, nodeA x2 n])) ^ 2
  --> ⊢ … = dns P (μ.insertNth 1 ![nodeA x1 m, nodeA x2 n]) * (Y.out (massesA q) P μ (jetA q) (μ.insertNth 1 ![nodeA x1 m, nodeA x2 n]) + Y.out (massesA (nextA q ↑μ)) P' μ (jetA (nextA q ↑μ)) (μ.insertNth 1 ![nodeA x1 m, nodeA x2 n])) ^ 2
  have same (k : nextA q μ = q) : 2 * out 0 q = out 0 q + out 1 (nextA q μ) := by simp (disch := decide) only [out, h, k, ite_self, two_mul]
  rw [ite_eq_right_iff.2 same]
  --> ⊢ density (q % 3) a b * (out 0 q + out 1 (nextA q ↑μ)) ^ 2 = …
  simp (disch := decide) only [e, out, h, hp, hp']; rfl

theorem trialA (gapFacts : GapFactsA) (facts : TrialFactsA) : Claim6 wA lowerA ∧ ¬Claim6 wA upperA := by
  obtain ⟨m0, hm, C, gap⟩ := gapA gapFacts
  --> m0 : 0 < wminA;  hm : ∀ (i : Fin 3), wminA ≤ wA i;  C : ℝ;  gap : Gap wA secondA (helpA * C)
  obtain ⟨shape, ⟨d0, d1, rules⟩, ceil, cont, ⟨nz, w0, w1, M0, e0⟩, ⟨even, R0, R1, g0, g1⟩, upper, lower⟩ := facts
  --> shape : ∀ q < 3 * nzA, ∀ k < sizeA 4, 2 * rowsA q k ≤ sizeA (axis (q % 3) 1) ∧ ∀ j < sizeA (axis (q % 3) 1), 2 * lenA q k j ≤ sizeA (axis (q % 3) 0) ∧ (j < 2 * rowsA q k ∨ lenA q k j = 0)
  --> d0 : 0 ≤ inexactA;  d1 : inexactA ≤ 1
  --> rules : ∀ ax < 5, 0 < halfA ax ∧ 0 < ellipseA ax ∧ ellipseA ax ≤ widest ax ∧ (∀ m < 2 * halfA ax, 0 ≤ weightA ax m) ∧ (∀ k < 4 * halfA ax, |∑ m ∈ range (2 * halfA ax), weightA ax m * waveA ax m k - if k % 2 = 0 then 1 / (1 - ↑k ^ 2) else 0| ≤ inexactA) ∧ 2 * (inexactA + 3 * rexp (-ellipseA ax) ^ (4 * halfA ax)) / (1 - rexp (-ellipseA ax)) ≤ ruleErrorA
  --> ceil : ∀ q < 3 * nzA, ∀ d < 3, ∀ d0 < 3, ∀ d1 < 3, ∀ d2 < 3, 2 < d0 + d1 + d2 ∨ ∑ k ∈ range (sizeA 4), (∑ j ∈ range (sizeA (axis (q % 3) 1)), (∑ i ∈ range (2 * lenA q k j), |flatA (firstA q k j + i)| * chebA (axis (q % 3) 0) (if d = 0 then 1 else 0) d0 i) * chebA (axis (q % 3) 1) (if d = 1 then 1 else 0) d1 j) * chebA 4 (if d = 2 then 1 else 0) d2 k ≤ ceilingA / 100 ^ (2 - (d0 + d1 + d2))
  --> cont : ∀ q < 3 * nzA, ∀ d < 3, nextA q d = q ∨ ∀ i < sizeA (axis (q % 3) (tangent1 d)), ∀ j < sizeA (axis (q % 3) (tangent2 d)), rimA q d 0 i j = rimA (nextA q d) d 0 i j
  --> nz : nzA = 3 ∨ nzA = 1 ∧ w0A = w1A;  w0 : w0A ≤ 2;  w1 : w1A ≤ 2;  M0 : 0 ≤ ceilingA
  --> e0 : 0 ≤ ruleErrorA;  even : sizeA 4 % 2 = 0;  R0 : 1 ≤ reachA;  R1 : reachA ≤ 280;  g0 : 0 < guessA
  --> g1 : guessA ≤ 2;  upper : 0 < upperA ∧ kinA + errA < upperA * (potA - errA)
  --> lower : 0 < lowerA ∧ 0 < innerA ∧ 0 < marginA ∧ upperA ≤ secondA ∧ 1.01 * marginA ≤ 1 - innerA / secondA ∧ (innerA / guessA) ^ 2 * (5 / 2 / wminA) * errA + 100 * (1 - innerA / guessA) ^ 2 * (kinA + errA) ≤ marginA * (kinA - errA - innerA * (potA + errA)) ∧ lowerA * (1 / innerA + 3 * reachA * rexp (-reachA) * (2 / wminA)) ≤ 1
  let q (i : Idx) : ℕ := 3 * ((i.1⁻¹ 0 : Fin 3) % nzA) + i.2
  have qp (i : Idx) : q i % 3 = i.2 := by simp only [q]; /-> ⊢ (3 * (↑(i.1⁻¹ 0) % nzA) + ↑i.2) % 3 = ↑i.2 -/ omega
  have qz (i : Idx) : q i / 3 = (i.1⁻¹ 0 : Fin 3) % nzA := by simp only [q]; /-> ⊢ (3 * (↑(i.1⁻¹ 0) % nzA) + ↑i.2) / 3 = ↑(i.1⁻¹ 0) % nzA -/ omega
  have ql (i : Idx) : q i < 3 * nzA := by rcases nz with h | ⟨h, _⟩ <;> simp only [q, h] <;> omega
  have qn (μ : Fin 3) (i : Idx) : nextA (q i) μ = q (nb μ i) := by
    rw [nextA, qp, qz]; /-> ⊢ 3 * (nextSector (↑(i.1⁻¹ 0) % nzA) ↑i.2 ↑μ % nzA) + nextCube ↑i.2 ↑μ = q (nb μ i) -/ rcases nz with h | ⟨h, _⟩ <;> simp only [q, h] <;> revert μ i <;> decide +kernel
  have qw (i : Idx) : massesA (q i) = wA ∘ i.1 := by
    have (k : Fin 3) : wA k = if k = 0 then w0A else w1A := by fin_cases k <;> rfl
    ext k; simp only [massesA, massA, qz, Function.comp, this]
    --> k : Fin 3  ⊢ (if ↑(i.1⁻¹ 0) % nzA = ↑k then w0A else w1A) = if i.1 k = 0 then w0A else w1A
    rcases nz with h | ⟨_, h⟩
    --> h : nzA = 3
    · rw [h]; /-> ⊢ (if ↑(i.1⁻¹ 0) % 3 = ↑k then w0A else w1A) = if i.1 k = 0 then w0A else w1A -/ exact if_congr (by revert i k; decide +kernel) rfl rfl
    --> left✝ : nzA = 1;  h : w0A = w1A
    · simp [h]
  refine both (J := fun i => jetA (q i)) R0 g0 m0 hm gap (fun i => jets_jet _ _) (fun μ i t ht => ?_) (fun i => ?_)
    (sum_sectors fun z p => claimedA 0 (3 * (z % nzA) + p)) (sum_sectors fun z p => claimedA 1 (3 * (z % nzA) + p))
    (sum_sectors fun z p => errorA (3 * (z % nzA) + p)) upper lower
  --> μ : Fin 3;  i : Idx;  t : V;  ht : t μ = 1
  --> ⊢ (fun i => jetA (q i) 0 0 0) (nb μ i) t = (fun i => jetA (q i) 0 0 0) i t
  · simp only [← qn]
    --> ⊢ jetA (nextA (q i) ↑μ) 0 0 0 t = jetA (q i) 0 0 0 t
    rcases cont _ (ql i) μ μ.2 with h | h; /-> h : nextA (q i) ↑μ = q i -/ · rw [h]
    --> h : ∀ i_1 < sizeA (axis (q i % 3) (tangent1 ↑μ)), ∀ j < sizeA (axis (q i % 3) (tangent2 ↑μ)), rimA (q i) (↑μ) 0 i_1 j = rimA (nextA (q i) ↑μ) (↑μ) 0 i_1 j
    rw [jet_faceA _ μ _ _ _ ht, jet_faceA _ μ _ _ _ ht, (next_axisA _ μ).1, (next_axisA _ μ).2, show ![0, 0, 0] μ = 0 by fin_cases μ <;> rfl]
    exact sum_congr rfl fun j hj => congrArg (· * _) (sum_congr rfl fun k hk => by rw [h k (mem_range.1 hk) j (mem_range.1 hj)])
  --> i : Idx
  --> ⊢ |(∫ (t : V) in Cube, omega i.2 t * ener (wA ∘ ⇑i.1) i.2 (jetA (q i)) t) - claimedA 0 (3 * (↑(i.1⁻¹ 0) % nzA) + ↑i.2)| + |(∫ (t : V) in Cube, omega i.2 t * (cubePot reachA i.2 t * jetA (q i) 0 0 0 t * jetA (q i) 0 0 0 t)) - claimedA 1 (3 * (↑(i.1⁻¹ 0) % nzA) + ↑i.2)| + cubeErr reachA guessA wA (fun i => jetA (q i)) i ≤ errorA (3 * (↑(i.1⁻¹ 0) % nzA) + ↑i.2)
  refine (cube_sums (zero_le_one.trans R0) R1 g0.le g1 M0 e0 (w := wA) (fun k => ⟨m0.le.trans (hm k), by revert k; exact all3.2 ⟨w0, w1, w1⟩⟩) ruleA (fun ax h => ?_)
    (fun i => jetA (q i)) (fun i a b c h => ?_) i (fun f => (ruleA (axis i.2 0)).sum (sheetA i.2 f)) (fun μ => faceA (q i) μ) (claimedA 0 (q i)) (claimedA 1 (q i))
    (fun _ => rfl) fun μ => ?_).trans ?_
  --> ax : ℕ;  h : ax < 5  ⊢ 0 < (ruleA ax).t ∧ (ruleA ax).t ≤ widest ax ∧ (ruleA ax).Within ruleErrorA
  · obtain ⟨n0, t0, t1, pos, exact, err⟩ := rules ax h
    --> n0 : 0 < halfA ax;  t0 : 0 < ellipseA ax;  t1 : ellipseA ax ≤ widest ax
    --> pos : ∀ m < 2 * halfA ax, 0 ≤ weightA ax m
    --> exact : ∀ k < 4 * halfA ax, |∑ m ∈ range (2 * halfA ax), weightA ax m * waveA ax m k - if k % 2 = 0 then 1 / (1 - ↑k ^ 2) else 0| ≤ inexactA
    --> err : 2 * (inexactA + 3 * rexp (-ellipseA ax) ^ (4 * halfA ax)) / (1 - rexp (-ellipseA ax)) ≤ ruleErrorA
    refine ⟨t0, t1, Rule.within _ d0 d1 t0 (fun m => ?_) pos (4 * halfA ax) (by omega) (by simp only [wave_eqA] at exact; exact exact) err⟩
    --> m : ℕ  ⊢ (ruleA ax).x m ∈ Set.Icc 0 1
    have := abs_le.1 (show |(-1) ^ (m % 2) * cos (angleA ax (m / 2))| ≤ 1 by simp [abs_cos_le_one])
    --> this : -1 ≤ (-1) ^ (m % 2) * cos (angleA ax (m / 2)) ∧ (-1) ^ (m % 2) * cos (angleA ax (m / 2)) ≤ 1
    constructor <;> simp only [ruleA, nodeA] <;> linarith
  --> a b c : ℕ;  h : a + b + c ≤ 2
  --> ⊢ An (fun μ => (ruleA (axis ↑i.2 ↑μ)).t) (fun t => jetA (q i) a b c t) (ceilingA / 100 ^ (2 - (a + b + c)))
  · refine an_jet _ _ _ a b c (fun μ ν d k => chebA (axis (q i % 3) ν) (if (μ : ℕ) = ν then 1 else 0) d k) (fun μ ν d k => ?_) fun μ => ?_
    --> μ ν : Fin 3;  d k : ℕ
    --> ⊢ chebA (axis (q i % 3) ↑ν) (if ↑μ = ↑ν then 1 else 0) d k = if μ = ν then der (fun k => rexp (↑k * (ruleA (axis ↑i.2 ↑ν)).t)) d k else der (fun x => 1) d k
    · simp only [cheb_derA, Fin.val_inj, qp]; /-> ⊢ der (baseA (axis ↑i.2 ↑ν) (if μ = ν then 1 else 0)) d k = … -/ split_ifs <;> rfl
    --> μ : Fin 3
    --> ⊢ ∑ k ∈ range (sizeA (axis (q i % 3) ↑2)), (∑ j ∈ range (sizeA (axis (q i % 3) ↑1)), (∑ i_1 ∈ range (sizeA (axis (q i % 3) ↑0)), |coefA (q i) i_1 j k| * chebA (axis (q i % 3) ↑0) (if ↑μ = ↑0 then 1 else 0) a i_1) * chebA (axis (q i % 3) ↑1) (if ↑μ = ↑1 then 1 else 0) b j) * chebA (axis (q i % 3) ↑2) (if ↑μ = ↑2 then 1 else 0) c k ≤ ceilingA / 100 ^ (2 - (a + b + c))
    refine le_of_eq_of_le ?_ ((ceil _ (ql i) μ μ.2 a (by omega) b (by omega) c (by omega)).resolve_left (by omega))
    --> ⊢ … = ∑ k ∈ range (sizeA 4), (∑ j ∈ range (sizeA (axis (q i % 3) 1)), (∑ i_1 ∈ range (2 * lenA (q i) k j), |flatA (firstA (q i) k j + i_1)| * chebA (axis (q i % 3) 0) (if ↑μ = 0 then 1 else 0) a i_1) * chebA (axis (q i % 3) 1) (if ↑μ = 1 then 1 else 0) b j) * chebA 4 (if ↑μ = 2 then 1 else 0) c k
    refine sum_congr rfl fun k hk => congrArg (· * _) (sum_congr rfl fun j hj => congrArg (· * _) ?_)
    --> k : ℕ;  hk : k ∈ range (sizeA 4);  j : ℕ;  hj : j ∈ range (sizeA (axis (q i % 3) 1))
    --> ⊢ ∑ i_1 ∈ range (sizeA (axis (q i % 3) ↑0)), … = ∑ i_1 ∈ range (2 * lenA (q i) k j), …
    rw [sum_short ((shape _ (ql i) k (mem_range.1 hk)).2 j (mem_range.1 hj)).1]
    --> ⊢ … = ∑ i_1 ∈ range (sizeA (axis (q i % 3) 0)), (if i_1 < 2 * lenA (q i) k j then |flatA (firstA (q i) k j + i_1)| else 0) * …
    simp only [coefA, apply_ite abs, abs_zero]; /-> ⊢ ∑ x ∈ range (sizeA (axis (q i % 3) ↑0)), (if x < 2 * lenA (q i) k j then |flatA (firstA (q i) k j + x)| else 0) * chebA (axis (q i % 3) ↑0) (if ↑μ = ↑0 then 1 else 0) a x = … -/ rfl
  --> μ : Fin 3
  --> ⊢ faceA (q i) ↑μ = (ruleA (axis ↑i.2 ↑(μ.succAbove 0))).sum fun a => (ruleA (axis ↑i.2 ↑(μ.succAbove 1))).sum fun b => dns i.2 (μ.insertNth 1 ![a, b]) * jump wA (fun i => jetA (q i)) μ i (μ.insertNth 1 ![a, b]) ^ 2
  · rw [face_eqA (q i) μ i.2 (nb μ i).2 (qp i) (by rw [qn, qp]), qn, qw, qw]; /-> ⊢ (… fun a => … fun b => dns i.2 (μ.insertNth 1 ![a, b]) * (out (wA ∘ ⇑i.1) i.2 μ (jetA (q i)) (μ.insertNth 1 ![a, b]) + out (wA ∘ ⇑(nb μ i).1) (nb μ i).2 μ (jetA (q (nb μ i))) (μ.insertNth 1 ![a, b])) ^ 2) = (ruleA (axis ↑i.2 ↑(μ.succAbove 0))).sum fun a => (ruleA (axis ↑i.2 ↑(μ.succAbove 1))).sum … -/ rfl
  --> ⊢ |(ruleA (axis (↑i.2) 0)).sum (sheetA i.2 (ener (wA ∘ ⇑i.1) i.2 (jetA (q i)))) - claimedA 0 (q i)| + |(ruleA (axis (↑i.2) 0)).sum (sheetA i.2 fun t => … * jetA (q i) 0 0 0 t) - claimedA 1 (q i)| + 3 / 2 * (ruleA (axis (↑i.2) 0)).sum (sheetA i.2 fun t => resid reachA guessA (wA ∘ ⇑i.1) i.2 (jetA (q i)) t ^ 2) + ∑ μ, 16 * faceA (q i) ↑μ + 500000000000 * ceilingA ^ 2 * ruleErrorA ≤ …
  change _ ≤ errorA (q i)
  --> ⊢ … ≤ errorA (q i)
  rw [errorA, qp, slab_eqA _ _ (qp i) even (shape _ (ql i)), sum_range (n := 3), qw]
  gcongr ?_ + _ + _
  --> ⊢ … ≤ ∑ m ∈ range (2 * halfA (axis (↑i.2) 0)), weightA (axis (↑i.2) 0) m * (|sheetA i.2 (ener (wA ∘ ⇑i.1) i.2 (jetA (q i))) (nodeA (axis (↑i.2) 0) m) - claimA 0 (q i) m| + |sheetA i.2 (fun t => cubePot reachA i.2 t * jetA (q i) 0 0 0 t * jetA (q i) 0 0 0 t) (nodeA (axis (↑i.2) 0) m) - claimA 1 (q i) m| + 3 / 2 * sheetA i.2 (fun t => resid reachA guessA (wA ∘ ⇑i.1) i.2 (jetA (q i)) t ^ 2) (nodeA (axis (↑i.2) 0) m))
  have pos := (rules (axis i.2 0) (by generalize i.2 = p; revert p; decide)).2.2.2.1
  --> pos : ∀ m < 2 * halfA (axis (↑i.2) 0), 0 ≤ weightA (axis (↑i.2) 0) m
  simp only [mul_add, sum_add_distrib, claimedA, qp, Rule.sum, ruleA, ← sum_sub_distrib, ← mul_sub, mul_sum, mul_left_comm (3 / 2 : ℝ)]
  gcongr ?_ + ?_ + _ <;> exact (abs_sum_le_sum_abs _ _).trans_eq (sum_congr rfl fun m hm => by rw [abs_mul, abs_of_nonneg (pos m (mem_range.1 hm))])
end Y
end
lemma claim_of {g : ℝ} (h : ∀ ψ : (Fin 3 → Space) → ℝ, ContDiff ℝ (⊤ : ℕ∞) ψ → HasCompactSupport ψ →
    g * (Y.Pot ψ 1 0 + Y.Pot ψ 2 0 + Y.Pot ψ 2 1) ≤ 1 / (2 * firstMass) * Y.Kin ψ 0 + (Y.Kin ψ 1 + Y.Kin ψ 2) / 2) : Claim g := by
  change EnergyAtLeast 3 (fun i : Fin 3 => if i.val = 0 then firstMass else 1) _ _
  --> ⊢ EnergyAtLeast 3 (fun i => if ↑i = 0 then firstMass else 1) (pairSum fun r => -g * Real.exp (-r) / r) 0
  intro ψ s hc
  --> ψ : (Fin 3 → Space) → ℝ;  s : ContDiff ℝ (↑⊤) ψ;  hc : HasCompactSupport ψ
  --> ⊢ 0 * ∫ (x : Fin 3 → Space), ψ x ^ 2 ≤ ∫ (x : Fin 3 → Space), kinetic … ψ x + pairSum (fun r => -g * Real.exp (-r) / r) x * ψ x ^ 2
  rw [zero_mul]
  --> ⊢ 0 ≤ ∫ (x : Fin 3 → Space), kinetic (fun i => if ↑i = 0 then firstMass else 1) ψ x + pairSum (fun r => -g * Real.exp (-r) / r) x * ψ x ^ 2
  refine le_of_le_of_eq ?_ (Y.energy_eq s hc _ g).symm
  --> ⊢ 0 ≤ ∑ i, (Y.Kin ψ i / (2 * if ↑i = 0 then firstMass else 1) - g * ∑ j, if j < i then Y.Pot ψ i j else 0)
  simp only [Fin.val_eq_zero_iff, Fin.sum_univ_three, Fin.reduceLT, Fin.reduceEq, ↓reduceIte]
  --> ⊢ 0 ≤ Y.Kin ψ 0 / (2 * firstMass) - g * (0 + 0 + 0) + (Y.Kin ψ 1 / (2 * 1) - g * (Y.Pot ψ 1 0 + 0 + 0)) + (Y.Kin ψ 2 / (2 * 1) - g * (Y.Pot ψ 2 0 + Y.Pot ψ 2 1 + 0))
  linear_combination h ψ s hc

theorem main : Facts → Claim (1.3599194752634511423059400310653502508462525128236226223741956436666453667738276732479982603843625699218771833051495) ∧ ¬Claim (1.359919475263451142305940031065350250846252512823622622374195643666645366773827673247998260384362569921877183305663) := by
  rintro ⟨f0, f1, f2, f3, f4, f5, f6, f7, f8, f9, f10, f11, f12, -⟩
  --> f0 : 0 < Numerics.wminA ∧ Numerics.wminA ≤ Numerics.w0A ∧ Numerics.wminA ≤ Numerics.w1A ∧ 0 < Numerics.gaussA ∧ 0 ≤ Numerics.secondA ∧ 0 ≤ Numerics.helpA ∧ Numerics.helpA ≤ 3.2 * Numerics.gaussA * (Numerics.w0A * Numerics.w1A + Numerics.w0A * Numerics.w1A + Numerics.w1A * Numerics.w1A)
  --> f1 : ∀ i < 8 + 1, ∀ j < 8 + 1, ∀ k < 8 + 1, 0 ≤ Numerics.polyMA i j k
  --> f2 : ∀ i < 56 + 1, ∀ j < 56 + 1, ∀ k < 56 + 1, 0 ≤ Numerics.poly263A i j k
  --> f3 : ∀ i < 46 + 1, ∀ j < 46 + 1, ∀ k < 46 + 1, 0 ≤ Numerics.poly264A i j k
  --> f4 : ∀ i < 54 + 1, ∀ j < 54 + 1, ∀ k < 54 + 1, 0 ≤ Numerics.poly261A i j k
  --> f5 : ∀ q < 3 * Numerics.nzA, ∀ k < Numerics.sizeA 4, 2 * Numerics.rowsA q k ≤ Numerics.sizeA (Numerics.axis (q % 3) 1) ∧ ∀ j < Numerics.sizeA (Numerics.axis (q % 3) 1), 2 * Numerics.lenA q k j ≤ Numerics.sizeA (Numerics.axis (q % 3) 0) ∧ (j < 2 * Numerics.rowsA q k ∨ Numerics.lenA q k j = 0)
  --> f8 : ∀ q < 3 * Numerics.nzA, ∀ d < 3, Numerics.nextA q d = q ∨ ∀ i < Numerics.sizeA (Numerics.axis (q % 3) (Numerics.tangent1 d)), ∀ j < Numerics.sizeA (Numerics.axis (q % 3) (Numerics.tangent2 d)), Numerics.rimA q d 0 i j = Numerics.rimA (Numerics.nextA q d) d 0 i j
  --> f9 : (Numerics.nzA = 3 ∨ Numerics.nzA = 1 ∧ Numerics.w0A = Numerics.w1A) ∧ Numerics.w0A ≤ 2 ∧ Numerics.w1A ≤ 2 ∧ 0 ≤ Numerics.ceilingA ∧ 0 ≤ Numerics.ruleErrorA
  --> f10 : Numerics.sizeA 4 % 2 = 0 ∧ 1 ≤ Numerics.reachA ∧ Numerics.reachA ≤ 280 ∧ 0 < Numerics.guessA ∧ Numerics.guessA ≤ 2
  --> f11 : 0 < Numerics.upperA ∧ Numerics.kinA + Numerics.errA < Numerics.upperA * (Numerics.potA - Numerics.errA)
  have hGapFactsA : GapFactsA := ⟨f0, f1, f2, f3, f4⟩
  have hTrialFactsA : TrialFactsA := ⟨f5, f6, f7, f8, f9, f10, f11, f12⟩
  clear f0 f1 f2 f3 f4 f5 f6 f7 f8 f9 f10 f11 f12
  obtain ⟨tripleA, bindsA⟩ : Y.Claim6 ![1 / 2, 1 / 2, 1 / 2] 1.35991947526345114230594003106535025084625251282362262237419564366664536677382767324799826038436256992187718330514951 ∧ ¬Y.Claim6 ![1 / 2, 1 / 2, 1 / 2] 1.35991947526345114230594003106535025084625251282362262237419564366664536677382767324799826038436256992187718330566296 := Y.trialA hGapFactsA hTrialFactsA
  have mass : firstMass = 1 / 1 := by norm_num [firstMass]
  refine ⟨?_, fun H => bindsA ((Y.claim6_of (by norm_num [mass]) H).scale (1 / 1) (by norm_num [mass]))⟩
  refine claim_of fun ψ s hc => ?_
  --> ψ : (Fin 3 → Space) → ℝ;  s : ContDiff ℝ (↑⊤) ψ;  hc : HasCompactSupport ψ
  --> ⊢ … * (Y.Pot ψ 1 0 + Y.Pot ψ 2 0 + Y.Pot ψ 2 1) ≤ 1 / (2 * firstMass) * Y.Kin ψ 0 + (Y.Kin ψ 1 + Y.Kin ψ 2) / 2
  rw [show 1 / (2 * firstMass) = 1 / 2 by norm_num [mass]]
  --> ⊢ … ≤ 1 / 2 * Y.Kin ψ 0 + (Y.Kin ψ 1 + Y.Kin ψ 2) / 2
  linarith only [Y.triple tripleA (by norm_num) (by norm_num) s hc 0 1 2 (by decide),
    Y.Kin_nonneg ψ 0,
    Y.Kin_nonneg ψ 1,
    Y.Kin_nonneg ψ 2,
    Y.Pot_nonneg ψ 1 0,
    Y.Pot_nonneg ψ 2 0,
    Y.Pot_nonneg ψ 2 1]
```
